# Energy of the cluster Li₄H₂²⁺: bounds proved in Lean

## Problem

I want rigorous lower and upper bounds on the ground-state energy of the cluster Li₄H₂²⁺, in hartree. It has 12 electrons, whose total spin is free. The Hamiltonian is the nonrelativistic Coulomb one, with fixed point nuclei, and the energy includes their repulsion. The Lean file below gives their positions in bohr.

## Result

The exact value is between -31.151883 and -30.773874. The bounds differ by 1.2% of the size of the lower one.

## The claim in Lean 4

```lean
import Mathlib

open MeasureTheory

abbrev Space := EuclideanSpace ℝ (Fin 3)

/-- `N` quantum particles: their masses, their potential energy, and a condition on their wave function. -/
structure Particles (N : ℕ) where
  mass : Fin N → ℝ
  potential : (Fin N → Space) → ℝ
  Allowed : ((Fin N → Space) → ℝ) → Prop

def Particles.IsState {N : ℕ} (S : Particles N) (ψ : (Fin N → Space) → ℝ) : Prop :=
  ContDiff ℝ (⊤ : ℕ∞) ψ ∧ HasCompactSupport ψ ∧ S.Allowed ψ ∧ ∫ x, ψ x ^ 2 = 1

noncomputable def kinetic {N : ℕ} (mass : Fin N → ℝ) (ψ : (Fin N → Space) → ℝ)
    (x : Fin N → Space) : ℝ :=
  ∑ i, ∑ k, fderiv ℝ ψ x (Pi.single i (EuclideanSpace.single k 1)) ^ 2 / (2 * mass i)

noncomputable def Particles.energy {N : ℕ} (S : Particles N) (ψ : (Fin N → Space) → ℝ) : ℝ :=
  ∫ x, (kinetic S.mass ψ x + S.potential x * ψ x ^ 2)

noncomputable def Particles.groundEnergy {N : ℕ} (S : Particles N) : ℝ :=
  sInf (S.energy '' {ψ | S.IsState ψ})

/-- The Pauli principle for electrons, of which the first `up` have spin up and the rest spin down. -/
def Pauli {N : ℕ} (up : ℕ) (ψ : (Fin N → Space) → ℝ) : Prop :=
  ∀ i j : Fin N, i ≠ j → (i.val < up ↔ j.val < up) → ∀ x, ψ (x ∘ Equiv.swap i j) = -ψ x

/-- The Coulomb energy of electrons at `x`, among nuclei given as (charge, position). -/
noncomputable def coulomb {N : ℕ} (nuclei : List (ℝ × Space)) (x : Fin N → Space) : ℝ :=
  ∑ i, ((∑ j ∈ Finset.Iio i, 1 / ‖x i - x j‖) - (nuclei.map fun n => n.1 / ‖x i - n.2‖).sum)

/-- The Coulomb repulsion of the nuclei, with each pair counted once. -/
noncomputable def nuclearRepulsion : List (ℝ × Space) → ℝ
  | [] => 0
  | n :: rest => (rest.map fun m => n.1 * m.1 / ‖n.2 - m.2‖).sum + nuclearRepulsion rest

/-- `N` electrons, `up` of them with spin up, among fixed nuclei. -/
noncomputable def molecule (N up : ℕ) (nuclei : List (ℝ × Space)) : Particles N where
  mass _ := 1
  potential x := coulomb nuclei x + nuclearRepulsion nuclei
  Allowed := Pauli up

/-- The same particles, with a further condition on their wave function. -/
def Particles.restrict {N : ℕ} (S : Particles N) (P : ((Fin N → Space) → ℝ) → Prop) : Particles N :=
  { S with Allowed := fun ψ => S.Allowed ψ ∧ P ψ }

/-- The same particles, with `V` added to their potential energy. -/
def Particles.perturb {N : ℕ} (S : Particles N) (V : (Fin N → Space) → ℝ) : Particles N :=
  { S with potential := fun x => S.potential x + V x }

/-- The energy levels, by the min-max principle. They are counted from 0, with multiplicity. -/
noncomputable def Particles.level {N : ℕ} (S : Particles N) (k : ℕ) : ℝ :=
  sInf {E | ∃ ψ : Fin (k + 1) → (Fin N → Space) → ℝ, ∀ c : Fin (k + 1) → ℝ, ∑ a, c a ^ 2 = 1 →
    S.IsState (∑ a, c a • ψ a) ∧ S.energy (∑ a, c a • ψ a) ≤ E}

noncomputable def mean {N : ℕ} (f ψ : (Fin N → Space) → ℝ) : ℝ :=
  ∫ x, f x * ψ x ^ 2

/-- The value of `A` in the ground state, or its least value if there are several: the lower limit of
`A ψ` as the energy of `ψ` tends to the lowest. -/
noncomputable def Particles.groundValue {N : ℕ} (S : Particles N) (A : ((Fin N → Space) → ℝ) → ℝ) : ℝ :=
  sSup {a | ∃ ε > 0, ∀ ψ, S.IsState ψ → S.energy ψ ≤ S.groundEnergy + ε → a ≤ A ψ}

noncomputable def nuclei : List (ℝ × Space) :=
  [(3, !₂[-0.214, 0.031, -7.156]), (3, !₂[0.408, 1.023, -0.999]), (3, !₂[-0.02, -3.477, 3.231]),
   (3, !₂[-0.201, 2.384, 5.316]), (1, !₂[0.052, -0.018, 2.805]), (1, !₂[0.03, 0.135, -3.982])]

noncomputable def quantity : ℝ :=
  (molecule 12 6 nuclei).groundEnergy

def Claim (bound : ℝ) : Prop :=
  bound ≤ quantity
```

## Numerical facts

These assertions were checked in ball arithmetic. The proof assumes them, as the proposition `Facts` about exact real numbers, with their definitions in the namespace `Numerics`. A body of `...` stands for an array in the certificate.

```python
bits = 64

# ---------------------------------------------------------------- Gaussians, normalised as heat kernels
def nhk(s: Real, r: Real) -> Real:
    p = pi * s
    return exp(-r / s) / (p * sqrt(p))
def nZ(a: Nat) -> Real:
    return real(3) if a < 4 else real(1)
def pick(d: Nat, x: Real, y: Real, z: Real) -> Real:
    return x if d == 0 else y if d == 1 else z
def nX(a: Nat, d: Nat) -> Real:
    return (pick(d, -0.214, 0.031, -7.156) if a == 0 else pick(d, 0.408, 1.023, -0.999) if a == 1 else pick(d, -0.02, -3.477, 3.231) if a == 2
            else pick(d, -0.201, 2.384, 5.316) if a == 3 else pick(d, 0.052, -0.018, 2.805) if a == 4 else pick(d, 0.03, 0.135, -3.982))
def sq3(x: Real, y: Real, z: Real) -> Real:
    return x * x + y * y + z * z
Enuc = sum(nZ(b) * nZ(a) / sqrt(sq3(nX(b, 0) - nX(a, 0), nX(b, 1) - nX(a, 1), nX(b, 2) - nX(a, 2))) for a in range(6) for b in range(a))
def pos(x: Real) -> Real:
    return max(x, 0.00000000000000000001)
def dl(i: Nat, j: Nat) -> Real:
    return real(1) if i == j else real(0)
def tri(i: Nat, j: Nat) -> Real:
    return real(1) if i == j else real(2)
def dims(i: Nat) -> Nat: ...
def par(i: Nat) -> Real: ...
nG = dims(0)
nA = dims(1)
nAm = dims(2)
o0 = dims(3)
npr = dims(4)
nJf = dims(5)
nR = dims(6)
nM = dims(7)
nF = dims(8)
nW = dims(9)
nJ = dims(10)
nU = dims(11)
nPc = dims(12)
nGrid = dims(13)
nQ = dims(14)
nE = dims(15)
nN = dims(16)
nC = dims(17)
nP = dims(18)
nL = dims(19)
nB = dims(20)
def gS0(m: Nat) -> Real: ...
def gX(m: Nat, d: Nat) -> Real: ...
@table(nG)
def gS(m: Nat) -> Real:
    return pos(gS0(m))
@table(nG, nG)
def gD(m: Nat, n: Nat) -> Real:
    return sq3(gX(m, 0) - gX(n, 0), gX(m, 1) - gX(n, 1), gX(m, 2) - gX(n, 2))
@table(nG, nG)
def ov(m: Nat, n: Nat) -> Real:
    return nhk(gS(m) + gS(n), gD(m, n))
@table(nG, nG)
def pS(m: Nat, n: Nat) -> Real:
    return gS(m) * gS(n) / (gS(m) + gS(n))
@table(nG, nG, 3)
def pX(m: Nat, n: Nat, d: Nat) -> Real:
    return (gS(n) * gX(m, d) + gS(m) * gX(n, d)) / (gS(m) + gS(n))
def tfac(s: Real, r: Real, w: Real) -> Real:
    return 3 / s - 2 / s ** 2 * (r + 3 / 2 * w)
def pD(m: Nat, n: Nat, x: Real, y: Real, z: Real) -> Real:
    return sq3(pX(m, n, 0) - x, pX(m, n, 1) - y, pX(m, n, 2) - z)
def pG(m: Nat, n: Nat, k: Nat) -> Real:
    return pD(m, n, gX(k, 0), gX(k, 1), gX(k, 2))
def kinA(m: Nat, n: Nat) -> Real:
    return ov(m, n) * tfac(gS(m), pG(m, n, m), pS(m, n))

# ---------------------------------------------------------------- the splitting of the Coulomb potential
def wC0(w: Nat) -> Real: ...
def wS0(w: Nat) -> Real: ...
@table(nW)
def wC(w: Nat) -> Real:
    return pos(wC0(w))
@table(nW)
def wS(w: Nat) -> Real:
    return pos(wS0(w))
def pc0(k: Nat, j: Nat) -> Real: ...
@table(nPc, 3)
def pc(k: Nat, j: Nat) -> Real:
    return pos(pc0(k, j))
def cQ(k: Nat, n: Nat) -> Real: ...
def cS0(k: Nat, n: Nat) -> Real: ...
def cX0(k: Nat, n: Nat, d: Nat) -> Real: ...
def cS(k: Nat, n: Nat) -> Real:
    return pos(cS0(k, n))
def cN(k: Nat) -> Nat:
    return 6 if k == nJ else 2
def cX(k: Nat, n: Nat, d: Nat) -> Real:
    return nX(n, d) if k == nJ else cX0(k, n, d)
@table(nJ + 1, nJ + 1)
def WJ(k: Nat, l: Nat) -> Real:
    return sum(wC(w) * sum(cQ(k, n) * cQ(l, m) * nhk(wS(w) + cS(k, n) + cS(l, m), sq3(cX(k, n, 0) - cX(l, m, 0), cX(k, n, 1) - cX(l, m, 1), cX(k, n, 2) - cX(l, m, 2)))
                           for n in range(cN(k)) for m in range(cN(l))) for w in range(nW))
def uC(k: Nat) -> Real: ...
def uS0(k: Nat) -> Real: ...
def uA(k: Nat) -> Nat: ...
def uD(a: Nat) -> Real: ...
def uE(a: Nat) -> Real: ...
@table(nU)
def uS(k: Nat) -> Real:
    return pos(uS0(k))
def knot(i: Nat) -> Real: ...
@table(nGrid + 1)
def grid(i: Nat) -> Real:
    return real(0) if i == 0 else pos(knot(i // 256) + (knot(i // 256 + 1) - knot(i // 256)) * (i % 256) / 256)
def lowU(a: Nat, x: Real, y: Real) -> Real:
    return (sum(uC(k) * nhk(uS(k), y if 0 <= uC(k) else x) if uA(k) == a else real(0) for k in range(nU))
            + sum(wC(w) * cQ(nJ, a) * nhk(wS(w) + cS(nJ, a), y) for w in range(nW)) + uD(a))
def radU(a: Nat, x: Real, y: Real) -> Real:
    L = lowU(a, x * x, y * y)
    return y * (nZ(a) - min(L * x, L * y))
def pairV(x: Real) -> Real:
    return sum(wC(w) * nhk(wS(w), x) for w in range(nW)) + sum(1 / (pc(k, 0) + pc(k, 1) * x + pc(k, 2) * (x * x)) for k in range(nPc))
gmax = grid(nGrid)
tau = 1 - 8 * sum(uE(a) for a in range(6))
lam = pos(par(0))
kG = pos(par(1))
kP = par(2)
k0 = par(3)
dV = par(4)
def qC0(q: Nat) -> Real: ...
def qS0(q: Nat) -> Real: ...
@table(nQ + 1)
def qC(q: Nat) -> Real:
    return pos(qC0(q))
@table(nQ + 1)
def qS(q: Nat) -> Real:
    return real(0) if q == 0 else pos(qS0(q))
assert (all(uA(k) < 6 for k in range(nU)) and 0 < gmax
        and all(0 <= uE(a) and 0 <= cQ(nJ, a) and all(radU(a, grid(i), grid(i + 1)) <= uE(a) for i in range(nGrid))
                and nZ(a) / gmax <= sum(min(uC(k), 0) * nhk(uS(k), gmax * gmax) for k in range(nU)) + uD(a) for a in range(6))
        and all(grid(i + 1) * (pairV(grid(i) * grid(i)) - dV) <= 1 for i in range(nGrid)) and pairV(gmax * gmax) <= dV
        and lam <= tau and 1 <= ((tau - lam) * (gmax * gmax) / 2 + kG) * qC(0)
        and all(1 <= ((tau - lam) * (grid(i) * grid(i)) / 2 + kG) * sum(qC(q) * exp(-qS(q) * (grid(i + 1) * grid(i + 1)) / 4) for q in range(nQ + 1)) for i in range(nGrid)))

# ---------------------------------------------------------------- contracted functions and their moments
def fO0(t: Nat) -> Nat: ...
def fL0(t: Nat) -> Nat: ...
def fP(t: Nat) -> Nat: ...
def fC0(i: Nat) -> Real: ...
@table(nF)
def fO(t: Nat) -> Nat:
    return o0 if t < nM else fO0(t)
@table(nF)
def fL(t: Nat) -> Nat:
    return npr if t < nM else fL0(t)
def nmo(k: Nat, v: Real, x: Real, y: Real, z: Real) -> Real:
    return (real(1) if k == 0 else x if k == 1 else y if k == 2 else z if k == 3 else x * x + v if k == 4 else y * y + v if k == 5
            else z * z + v if k == 6 else x * y if k == 7 else x * z if k == 8 else y * z if k == 9
            else x * (x * x + y * y + z * z + 5 * v) if k == 10 else y * (x * x + y * y + z * z + 5 * v) if k == 11
            else z * (x * x + y * y + z * z + 5 * v) if k == 12 else (x * x + y * y + z * z + 5 * v) ** 2 - 10 * v * v)
@table(14, nAm, nAm)
def Mo0(k: Nat, n: Nat, m: Nat) -> Real:
    return ov(n, m) * nmo(k, pS(n, m) / 2, pX(n, m, 0), pX(n, m, 1), pX(n, m, 2))
def fE(t: Nat) -> Nat:
    return fO(t) + fL(t)
@table(14, nAm, nF)
def Mo1(k: Nat, n: Nat, u: Nat) -> Real:
    return sum(fC0(fP(u) + m) * Mo0(k, n, fO(u) + m) for m in range(fL(u))) if n < fE(u) else real(0)
@table(14, nF, nF)
def Mo2(k: Nat, u: Nat, t: Nat) -> Real:
    return sum(fC0(fP(t) + m) * Mo1(k, fO(t) + m, u) for m in range(fL(t))) if fE(t) <= fE(u) else real(0)
@table(14, nF, nF)
def Mo(k: Nat, t: Nat, u: Nat) -> Real:
    return Mo2(k, u, t) if fE(t) <= fE(u) else Mo2(k, t, u)
@table(nF, nF)
def Ov(t: Nat, u: Nat) -> Real:
    return Mo(0, t, u)
assert 6 <= nM and nM <= nF

# ---------------------------------------------------------------- one-electron operators applied to the orbitals
def jU(k: Nat) -> Nat: ...
def jV(k: Nat) -> Nat: ...
def oN(c: Nat) -> Nat:
    return nU if c == 0 else 2 * nW
def oT(c: Nat) -> Real:
    return tau if c == 0 else real(0)
@table(nJ + 1, nU)
def oC(c: Nat, k: Nat) -> Real:
    return -uC(k) if c == 0 else wC(k % nW) * cQ(c - 1, k // nW % 2)
@table(nJ + 1, nU)
def oS(c: Nat, k: Nat) -> Real:
    return uS(k) if c == 0 else wS(k % nW) + cS(c - 1, k // nW % 2)
@table(nJ + 1, nU, 3)
def oX(c: Nat, k: Nat, d: Nat) -> Real:
    return nX(uA(k), d) if c == 0 else cX(c - 1, k // nW % 2, d)
@table(nJ + 1, nU, nU)
def sC(c: Nat, k: Nat, l: Nat) -> Real:
    return tri(k, l) * (oC(c, k) * oC(c, l)) * nhk(oS(c, k) + oS(c, l), sq3(oX(c, k, 0) - oX(c, l, 0), oX(c, k, 1) - oX(c, l, 1), oX(c, k, 2) - oX(c, l, 2)))
@table(nJ + 1, nU, nU)
def sS(c: Nat, k: Nat, l: Nat) -> Real:
    return oS(c, k) * oS(c, l) / (oS(c, k) + oS(c, l))
@table(nJ + 1, nU, nU, 3)
def sX(c: Nat, k: Nat, l: Nat, d: Nat) -> Real:
    return (oS(c, l) * oX(c, k, d) + oS(c, k) * oX(c, l, d)) / (oS(c, k) + oS(c, l))
@table(nJ + 1, nU, nU)
def sK(c: Nat, k: Nat, l: Nat) -> Nat:
    return 0 if abs(sC(c, k, l)) * nhk(sS(c, k, l), 0) < 0.00000000001 else 1
@table(nJ + 1)
def sD(c: Nat) -> Real:
    return sum(abs(sC(c, k, l)) * nhk(sS(c, k, l), 0) if sK(c, k, l) == 0 else real(0) for k in range(oN(c)) for l in range(k + 1))
def opA(c: Nat, m: Nat, n: Nat) -> Real:
    return oT(c) * kinA(m, n) + ov(m, n) * sum(oC(c, k) * nhk(pS(m, n) + oS(c, k), pD(m, n, oX(c, k, 0), oX(c, k, 1), oX(c, k, 2))) for k in range(oN(c)))
def utX(c: Nat, k: Nat, m: Nat, n: Nat, d: Nat) -> Real:
    return (oS(c, k) * pX(m, n, d) + pS(m, n) * oX(c, k, d)) / (pS(m, n) + oS(c, k)) - gX(m, d)
def opUT(c: Nat, m: Nat, n: Nat) -> Real:
    return ov(m, n) * sum(oC(c, k) * nhk(pS(m, n) + oS(c, k), pD(m, n, oX(c, k, 0), oX(c, k, 1), oX(c, k, 2)))
                          * tfac(gS(m), sq3(utX(c, k, m, n, 0), utX(c, k, m, n, 1), utX(c, k, m, n, 2)), pS(m, n) * oS(c, k) / (pS(m, n) + oS(c, k))) for k in range(oN(c)))
def opTT(m: Nat, n: Nat) -> Real:
    return ov(m, n) * (tfac(gS(m), pG(m, n, m), pS(m, n)) * tfac(gS(n), pG(m, n, n), pS(m, n))
                       + 2 / gS(m) ** 2 * (2 / gS(n) ** 2) * pS(m, n) * (pG(m, n, m) + pG(m, n, n) - gD(m, n) + 3 / 2 * pS(m, n)))
def opUU(c: Nat, s: Real, x: Real, y: Real, z: Real) -> Real:
    return sum(real(0) if sK(c, k, l) == 0 else sC(c, k, l) * nhk(s + sS(c, k, l), sq3(x - sX(c, k, l, 0), y - sX(c, k, l, 1), z - sX(c, k, l, 2)))
               for k in range(oN(c)) for l in range(k + 1)) + sD(c)
def op2(c: Nat, m: Nat, n: Nat) -> Real:
    return (ov(m, n) * opUU(c, pS(m, n), pX(m, n, 0), pX(m, n, 1), pX(m, n, 2))
            + (tau * (tau * opTT(m, n) + opUT(c, m, n) + opUT(c, n, m)) if c == 0 else real(0)))
@table(nJ + 1, npr, npr)
def op2t(c: Nat, m: Nat, n: Nat) -> Real:
    return tri(m, n) * op2(c, o0 + m, o0 + n) if n < m + 1 else real(0)
def nS(c: Nat) -> Nat:
    return nM if c == 0 else 2
def nT(c: Nat) -> Nat:
    return nR if c == 0 else npr
def xP(a: Nat) -> Nat: ...
def src(c: Nat, s: Nat) -> Nat:
    return xP(s) if c == 0 else fP(jU(c - 1)) if s == 0 else fP(jV(c - 1))
@table(nM, nAm)
def oAX(a: Nat, n: Nat) -> Real:
    return sum(fC0(xP(a) + m) * ov(n, o0 + m) for m in range(npr))
@table(nF, nM)
def OX(t: Nat, a: Nat) -> Real:
    return sum(fC0(fP(t) + m) * oAX(a, fO(t) + m) for m in range(fL(t)))
def XX(a: Nat, b: Nat) -> Real:
    return sum(fC0(xP(a) + m) * oAX(b, o0 + m) for m in range(npr))
def ell(c: Nat, s: Nat, a: Nat) -> Real:
    return dl(s, a) if c == 0 else -OX(jV(c - 1), a) / 2 if s == 0 else OX(jU(c - 1), a) / 2
def rP(c: Nat, s: Nat) -> Nat: ...
def dT0(c: Nat) -> Real: ...
def dT(c: Nat) -> Real:
    return pos(dT0(c))
@table(nJ + 1, nR, npr)
def opAt(c: Nat, n: Nat, m: Nat) -> Real:
    return opA(c, o0 + m, o0 + n) if n < nT(c) else real(0)
@table(nJ + 1, nM, nR)
def opE(c: Nat, s: Nat, n: Nat) -> Real:
    return sum(fC0(src(c, s) + m) * opAt(c, n, m) for m in range(npr)) if s < nS(c) and n < nT(c) else real(0)
@table(nJ + 1, nM, nR)
def opF(c: Nat, s: Nat, n: Nat) -> Real:
    return sum(fC0(rP(c, s) + m) * ov(o0 + n, o0 + m) for m in range(nT(c))) - 2 * opE(c, s, n) if s < nS(c) and n < nT(c) else real(0)
@table(nJ + 1, nM, npr)
def opG(c: Nat, s: Nat, m: Nat) -> Real:
    return sum(fC0(src(c, s) + n) * op2t(c, m, n) for n in range(m + 1)) if s < nS(c) else real(0)
@table(nJ + 1, nM, nM)
def Err(c: Nat, s: Nat, t: Nat) -> Real:
    return (sum(fC0(src(c, s) + m) * opG(c, t, m) for m in range(npr)) + sum(fC0(rP(c, s) + n) * opF(c, t, n) for n in range(nT(c)))
            if s < nS(c) and t < nS(c) else real(0))
@table(nJ + 1, nM, nM)
def Bb1(c: Nat, s: Nat, b: Nat) -> Real:
    return (tri(c, 0) * sum(fC0(xP(b) + n) * opE(c, s, n) for n in range(npr)) - sum(Err(c, s, t) * ell(c, t, b) for t in range(nS(c))) / dT(c)
            if s < nS(c) else real(0))
@table(nM, nM)
def Bb(a: Nat, b: Nat) -> Real:
    return k0 * XX(a, b) + sum(ell(c, s, a) * Bb1(c, s, b) for c in range(nJ + 1) for s in range(nS(c)))
assert npr <= nR and all(jU(k) < nM and jV(k) < nM for k in range(nJ)) and kP + kG + sum(dT(c) for c in range(nJ + 1)) <= k0
@table(nF + nM)
def hO(t: Nat) -> Nat:
    return fO(t) if t < nF else o0
@table(nF + nM)
def hL(t: Nat) -> Nat:
    return fL(t) if t < nF else nR
@table(nF + nM, nR)
def hC(t: Nat, m: Nat) -> Real:
    return fC0(fP(t) + m) if t < nF else sum(sum(ell(c, s, t - nF) * fC0(rP(c, s) + m) for s in range(nS(c))) if m < nT(c) else real(0) for c in range(nJ + 1)) + (k0 * fC0(xP(t - nF) + m) if m < npr else real(0))

# ---------------------------------------------------------------- a tree of boxes, each with a Poincare inequality
def ep(d: Nat, j: Nat) -> Real: ...
def ndL(i: Nat, d: Nat) -> Nat: ...
def ndH(i: Nat, d: Nat) -> Nat: ...
def ndT(i: Nat) -> Nat: ...
def ndA(i: Nat) -> Nat: ...
def nd2(i: Nat) -> Nat: ...
def ndB(i: Nat) -> Nat: ...
def ndE(i: Nat) -> Nat: ...
def cNd(c: Nat) -> Nat: ...
def cU0(c: Nat) -> Real: ...
def cU(c: Nat) -> Real:
    return pos(cU0(c))
def bL(i: Nat, d: Nat) -> Real:
    return ep(d, ndL(i, d))
def bH(i: Nat, d: Nat) -> Real:
    return ep(d, ndH(i, d))
def far(i: Nat, k: Nat, d: Nat) -> Real:
    return max(0, max(bL(i, d) - oX(0, k, d), oX(0, k, d) - bH(i, d))) if 0 <= uC(k) else max(oX(0, k, d) - bL(i, d), bH(i, d) - oX(0, k, d))
@table(nN)
def bSup(i: Nat) -> Real:
    return sum(uC(k) * nhk(uS(k), sq3(far(i, k, 0), far(i, k, 1), far(i, k, 2))) for k in range(nU)) - kP
def half(x: Real, s: Real) -> Real:
    return erf(x / sqrt(s)) / 2
@table(3, nE, nU)
def e1(d: Nat, j: Nat, k: Nat) -> Real:
    return half(ep(d, j) - oX(0, k, d), uS(k))
@table(3, nE, nU, nU)
def e2(d: Nat, j: Nat, k: Nat, l: Nat) -> Real:
    return half(ep(d, j) - sX(0, k, l, d), sS(0, k, l)) if l < k + 1 else real(0)
def bI1(i: Nat) -> Real:
    return sum(uC(k) * prod(e1(d, ndH(i, d), k) - e1(d, ndL(i, d), k) for d in range(3)) for k in range(nU))
def bI2(i: Nat) -> Real:
    return sum(sC(0, k, l) * prod(e2(d, ndH(i, d), k, l) - e2(d, ndL(i, d), k, l) for d in range(3)) for k in range(nU) for l in range(k + 1))
def bVol(i: Nat) -> Real:
    return prod(bH(i, d) - bL(i, d) for d in range(3))
def bLam(i: Nat) -> Real:
    return lam * 4.9298 / max(bH(i, 0) - bL(i, 0), max(bH(i, 1) - bL(i, 1), bH(i, 2) - bL(i, 2))) ** 2
def bU(i: Nat) -> Real:
    return bI1(i) - kP * bVol(i) + (bI2(i) - bI1(i) ** 2 / bVol(i)) / (bLam(i) - bSup(i))
assert (0 < nN and ndB(0) == 0 and ndE(0) == nC and all(cNd(c) < nN for c in range(nC))
        and all(bL(0, d) + 240 <= oX(0, k, d) and oX(0, k, d) + 240 <= bH(0, d) for k in range(nU) for d in range(3))
        and sum(max(uC(k), 0) * nhk(uS(k), 57600) for k in range(nU)) <= kP
        and all(bL(i, d) < bH(i, d) for i in range(nN) for d in range(3))
        and all((i + 1 < nN and i < nd2(i) and nd2(i) < nN and ndA(i) < 3 and ndB(i + 1) == ndB(i) and ndE(i + 1) == ndB(nd2(i)) and ndE(nd2(i)) == ndE(i)
                 and ndH(i + 1, ndA(i)) == ndL(nd2(i), ndA(i))
                 and all(ndL(i + 1, d) == ndL(i, d) and ndH(nd2(i), d) == ndH(i, d) and (d == ndA(i) or ndH(i + 1, d) == ndH(i, d) and ndL(nd2(i), d) == ndL(i, d)) for d in range(3)))
                if ndT(i) == 0 else (ndE(i) == ndB(i) and bSup(i) <= 0) if ndT(i) == 1
                else (bSup(i) < bLam(i) and (ndE(i) == ndB(i) and bU(i) <= 0 or ndE(i) == ndB(i) + 1 and cNd(ndB(i)) == i and bU(i) <= cU(ndB(i)) * bVol(i) ** 2))
                for i in range(nN)))

# ---------------------------------------------------------------- Gram matrix for an upper bound of the free resolvent
def nPh(s: Real, t: Real) -> Real:
    return t * half(t, s) + s / 2 * (exp(-t ** 2 / s) / sqrt(pi * s))
@table(3, nE, nE, nQ + 1)
def eP(d: Nat, i: Nat, j: Nat, q: Nat) -> Real:
    return abs(ep(d, j) - ep(d, i)) / 2 if q == 0 else nPh(qS(q), ep(d, j) - ep(d, i))
def gcc1(d: Nat, l: Nat, u: Nat, m: Nat, v: Nat, q: Nat) -> Real:
    return (eP(d, u, m, q) - eP(d, u, v, q)) - (eP(d, l, m, q) - eP(d, l, v, q))
def gcc(i: Nat, j: Nat) -> Real:
    return sum(qC(q) * (gcc1(0, ndL(i, 0), ndH(i, 0), ndL(j, 0), ndH(j, 0), q) * gcc1(1, ndL(i, 1), ndH(i, 1), ndL(j, 1), ndH(j, 1), q)
                        * gcc1(2, ndL(i, 2), ndH(i, 2), ndL(j, 2), ndH(j, 2), q)) for q in range(nQ + 1))
@table(3, nE, nA, nQ + 1)
def eA(d: Nat, j: Nat, m: Nat, q: Nat) -> Real:
    return half(ep(d, j) - gX(m, d), gS(m) + qS(q))
def gca1(i: Nat, d: Nat, m: Nat, q: Nat) -> Real:
    return eA(d, ndH(i, d), m, q) - eA(d, ndL(i, d), m, q)
@table(nC, nA)
def gca(c: Nat, m: Nat) -> Real:
    i = cNd(c)
    return sum(qC(q) * (gca1(i, 0, m, q) * gca1(i, 1, m, q) * gca1(i, 2, m, q)) for q in range(nQ + 1))
@table(nC, nF + nM)
def gcf(c: Nat, t: Nat) -> Real:
    o = hO(t)
    return sum(hC(t, m) * gca(c, o + m) for m in range(hL(t)))
@table(nA, nA)
def gaa(n: Nat, m: Nat) -> Real:
    return sum(qC(q) * nhk(gS(n) + (gS(m) + qS(q)), gD(n, m)) for q in range(nQ + 1))
@table(nF + nM, nA)
def gaf(t: Nat, n: Nat) -> Real:
    o = hO(t)
    return sum(hC(t, m) * gaa(n, o + m) for m in range(hL(t)))
@table(nF + nM, nF + nM)
def gff(t: Nat, u: Nat) -> Real:
    o = hO(u)
    return sum(hC(u, m) * gaf(t, o + m) for m in range(hL(u)))
def gef(a: Nat, i: Nat) -> Real:
    return gcf(i, a) if i < nC else gff(a, i - nC)
def xL(a: Nat, b: Nat) -> Real: ...
@table(nC + (nF + nM), nM)
def Lag(i: Nat, a: Nat) -> Real:
    return sum(xL(a, b) * gef(b, i) for b in range(nM))
assert psd(nM, lambda a, b: dl(a, b) - sum(xL(a, c) * Lag(nC + c, b) for c in range(nM))) and psd(nM, lambda a, b: 100 * OX(a, b) - dl(a, b))

# ---------------------------------------------------------------- pair functions, and the cost of their excitations
def loc(i: Nat) -> Nat: ...
def sz(i: Nat, j: Nat) -> Nat: ...
def gN(k: Nat, i: Nat, j: Nat) -> Nat: ...
def gV(k: Nat, i: Nat, j: Nat, m: Nat, n: Nat) -> Real: ...
def dS(i: Nat, j: Nat, m: Nat, n: Nat) -> Real: ...
def msk(p: Nat, q: Nat) -> Nat: ...
def rR0(i: Nat, j: Nat, p: Nat, q: Nat) -> Real: ...
def Gm0(i: Nat) -> Real: ...
def rho0(i: Nat) -> Real: ...
def rR(i: Nat, j: Nat, p: Nat, q: Nat) -> Real:
    return real(0) if msk(p, q) == 0 else rR0(i, j, p, q)
@table(nF, nF)
def Gm(m: Nat, n: Nat) -> Real:
    return Gm0(max(m, n) * (max(m, n) + 1) // 2 + min(m, n))
def idx(i: Nat, m: Nat) -> Nat:
    return m if m < nM else loc(i) + (m - nM)
def gSum(i: Nat, j: Nat, m: Nat, n: Nat) -> Real:
    return sum(gV(k, i, j, m, n) if m < gN(k, i, j) and n < gN(k, j, i) else real(0) for k in range(nPc))
def gAll(i: Nat, j: Nat, m: Nat, n: Nat) -> Real:
    return (-rR(i, j, m, n) if n < nM else real(0)) if m < nM else (real(0) if n < nM else gSum(i, j, m - nM, n - nM))
@table(6, 6, nM + nL, nM + nL)
def sP(i: Nat, j: Nat, m: Nat, n: Nat) -> Real:
    return gAll(i, j, m, n) / 2 + (dS(i, j, m, n) - dS(j, i, n, m))
@table(6, 6, nM + nL, nF)
def sG(i: Nat, j: Nat, n: Nat, m: Nat) -> Real:
    return sum(sP(i, j, y, n) * Gm(m, idx(i, y)) for y in range(nM + sz(i, j))) if n < nM + sz(j, i) else real(0)
@table(6, 6, nM + nL, nF)
def sB(i: Nat, j: Nat, m: Nat, a: Nat) -> Real:
    return sum(sP(i, j, m, n) * Ov(idx(j, n), a) for n in range(nM + sz(j, i))) if m < nM + sz(i, j) else real(0)
@table(6, 6, 6, 6)
def Gx(i: Nat, j: Nat, k: Nat, l: Nat) -> Real:
    return sum(sB(i, j, m, idx(l, n)) * sG(k, l, n, idx(i, m)) for n in range(nM + sz(l, k)) for m in range(nM + sz(i, j)))
@table(6, 6, nM + nL, nM + nL)
def sN(i: Nat, j: Nat, n: Nat, l: Nat) -> Real:
    return sum(sP(i, j, m, n) * sG(i, j, l, idx(i, m)) for m in range(nM + sz(i, j))) if n < nM + sz(j, i) and l < nM + sz(j, i) else real(0)
@table(6, 6)
def Gam(i: Nat, j: Nat) -> Real:
    return sum(sN(i, j, n, l) * Ov(idx(j, n), idx(j, l)) for n in range(nM + sz(j, i)) for l in range(nM + sz(j, i)))
@table(6, 6)
def nu(i: Nat, j: Nat) -> Real:
    return sqrt(pos(Gam(i, j)))
def rho(i: Nat) -> Real:
    return pos(rho0(i))
def eM(i: Nat, j: Nat, t: Nat) -> Real:
    return real(0) if i == j and t == 0 else real(1)
def oSp(i: Nat, k: Nat, t: Nat, u: Nat) -> Real:
    return Ov(i, k) if t == u else real(0)
def rho2(i: Nat, j: Nat) -> Real:
    return rho(i) * sqrt(Ov(j, j)) if i <= j else rho(j) * sqrt(Ov(i, i))
def cosX(i: Nat, j: Nat, t: Nat, k: Nat, l: Nat, u: Nat) -> Real:
    return abs(Gx(i, j, k, l) if t == u else real(0)) / (nu(i, j) * nu(k, l))
@table(6, 6)
def omg(i: Nat, j: Nat) -> Real:
    return sum(eM(i, j, t) * eM(k, l, u) * (abs(oSp(i, k, 0, 0) * oSp(j, l, t, u) - oSp(i, l, 0, u) * oSp(j, k, t, 0)) * nu(k, l) / nu(i, j))
               for t in range(2) for k in range(6) for l in range(6) for u in range(2))
@table(6, 6)
def hoI(i: Nat, j: Nat) -> Real:
    return sum(eM(i, j, t) * eM(k, l, u) * (nu(i, j) * nu(k, l) * ((cosX(i, j, t, k, l, u) * (rho2(i, j) * rho2(k, l)) if i <= j else real(0))
               + (abs(oSp(j, l, t, u)) * rho(k) + abs(oSp(j, k, t, 0)) * rho(l)) * rho(i)) / rho(i) ** 2)
               for t in range(2) for k in range(6) for l in range(6) for u in range(2))
@table(6, 6)
def hoJ(i: Nat, j: Nat) -> Real:
    return sum(eM(i, j, t) * eM(k, l, u) * (nu(i, j) * nu(k, l) * ((real(0) if i <= j else cosX(i, j, t, k, l, u) * (rho2(i, j) * rho2(k, l)))
               + (abs(oSp(i, k, 0, 0)) * rho(l) + abs(oSp(i, l, 0, u)) * rho(k)) * rho(j)) / rho(j) ** 2)
               for t in range(2) for k in range(6) for l in range(6) for u in range(2))
def wP(t: Nat, a: Nat) -> Real: ...
@table(6, 6, nM + nL, 6)
def sW(i: Nat, j: Nat, n: Nat, a: Nat) -> Real:
    return sum(sN(i, j, n, l) * wP(idx(j, l), a) for l in range(nM + sz(j, i)))
@table(6, 6, 6, 6)
def sWW(i: Nat, j: Nat, b: Nat, a: Nat) -> Real:
    return sum(wP(idx(j, n), b) * sW(i, j, n, a) for n in range(nM + sz(j, i)))
@table(6, 6, nM + nL, 6)
def sO(i: Nat, j: Nat, m: Nat, a: Nat) -> Real:
    return sum(sP(i, j, m, n) * Ov(idx(j, n), a) for n in range(nM + sz(j, i)))
def dl2(p: Nat, q: Nat, r: Nat, s: Nat) -> Real:
    return real(1) if p == r and q == s else real(0)
def omT(x: Nat, y: Nat) -> Real:
    return sum(sum(4 * sO(i, j, m, j) * dl2(x, y, idx(i, m), i) - 2 * sO(i, j, m, i) * dl2(x, y, idx(i, m), j) for m in range(nM + sz(i, j)))
               + omg(i, j) * (2 * sum(sW(i, j, n, a) * dl2(x, y, idx(j, n), a) for n in range(nM + sz(j, i)) for a in range(6))
                              - sum(sWW(i, j, b, a) * dl2(x, y, b, a) for b in range(6) for a in range(6)))
               + hoI(i, j) * dl2(x, y, i, i) + hoJ(i, j) * dl2(x, y, j, j) for i in range(6) for j in range(6))
costT = sum(2 * (omg(i, j) * Gam(i, j) + hoI(i, j) * Ov(i, i) + hoJ(i, j) * Ov(j, j)) for i in range(6) for j in range(6))
assert all(loc(i) + sz(i, j) <= nF and all(gN(k, i, j) <= sz(i, j) for k in range(nPc)) for i in range(6) for j in range(6)) and psd(nF, lambda m, n: Gm(m, n))

# ---------------------------------------------------------------- sums of squares of pairs of fermion operators
dQ = dims(21)
rQ = dims(22)
dG = dims(23)
rH = dims(24)
def iQ(p: Nat, q: Nat) -> Nat: ...
def lQ(i: Nat, k: Nat) -> Real: ...
def iG(b: Nat, p: Nat, q: Nat) -> Nat: ...
def rG(b: Nat, t: Nat) -> Nat: ...
def lG(b: Nat, t: Nat, i: Nat, k: Nat) -> Real: ...
def lJ(i: Nat, k: Nat) -> Real: ...
def lH(p: Nat, k: Nat) -> Real: ...
@table(dQ, dQ)
def tQ(i: Nat, j: Nat) -> Real:
    return sum(lQ(i, k) * lQ(j, k) for k in range(rQ)) if j <= i else real(0)
@table(nB, 2, dG, dG)
def tG(b: Nat, t: Nat, i: Nat, j: Nat) -> Real:
    return (sum(lG(b, t, i, k) * lG(b, t, j, k) for k in range(rG(b, t))) if i < rG(b, 2) and j < rG(b, 2) else real(0))
@table(dG, nJ)
def tJ1(j: Nat, k: Nat) -> Real:
    return sum(WJ(k, l) / 2 * lJ(j, l) for l in range(nJ))
@table(dG, dG)
def tJ(i: Nat, j: Nat) -> Real:
    return sum(lJ(i, k) * tJ1(j, k) for k in range(nJ))
nD = dims(5)
def drR(c: Nat) -> Nat: ...
def drA(c: Nat, k: Nat, p: Nat) -> Real: ...
def drT0(c: Nat, p: Nat, q: Nat) -> Real: ...
def drP0(c: Nat, i: Nat) -> Real: ...
def drP(c: Nat, i: Nat) -> Real:
    return pos(drP0(c, i))
@table(nD, nM, nM)
def drT(c: Nat, p: Nat, q: Nat) -> Real:
    return drT0(c, max(p, q), min(p, q))
@table(nD, nM, nM)
def drPi(c: Nat, p: Nat, q: Nat) -> Real:
    return sum(drA(c, k, p) * drA(c, k, q) for k in range(drR(c)))
@table(nD, nM, nM)
def drO(c: Nat, p: Nat, s: Nat) -> Real:
    return sum(drT(c, p, q) * Ov(q, s) for q in range(nM))
@table(nD, nM, nM)
def drW(c: Nat, k: Nat, q: Nat) -> Real:
    return sum(drA(c, k, x) * drO(c, q, x) for x in range(nM))
@table(nD)
def drTr(c: Nat) -> Real:
    return sum(drPi(c, p, q) * Ov(p, q) for p in range(nM) for q in range(nM))
@table(nD)
def drN(c: Nat) -> Real:
    return sum(drO(c, p, s) * drO(c, s, p) for p in range(nM) for s in range(nM))
@table(nD)
def drK(c: Nat) -> Real:
    return (1 + 1 / drP(c, 0)) * (1 + drP(c, 1))
costD = sum(4 * ((1 + 1 / drP(c, 0)) * (1 + 1 / drP(c, 1))) * sum(drW(c, k, p) * drW(c, k, q) * Ov(p, q) for k in range(drR(c)) for p in range(nM) for q in range(nM)) for c in range(nD))
def drM(c: Nat, p: Nat, q: Nat) -> Nat: ...
def xD0(c: Nat, p: Nat, q: Nat, r: Nat, s: Nat) -> Real:
    return (Ov(c, c) * (dl2(p, r, c, c) * drPi(c, q, s))
            + 2 * drTr(c) * ((1 + drP(c, 0)) * ((dl2(p, q, c, c) - drT(c, p, q)) * (dl2(r, s, c, c) - drT(c, r, s))) - dl2(p, q, c, c) * dl2(r, s, c, c)))
def xD(p: Nat, q: Nat, r: Nat, s: Nat) -> Real:
    return sum(real(0) if drM(c, p, q) == 0 or drM(c, r, s) == 0 else xD0(c, p, q, r, s) for c in range(nD))
def zD(p: Nat, q: Nat, r: Nat, s: Nat) -> Real:
    return sum(real(0) if drM(c, p, q) == 0 or drM(c, r, s) == 0 else 2 * drTr(c) * drK(c) * (drT(c, p, q) * drT(c, r, s)) for c in range(nD))
def omD(p: Nat, r: Nat) -> Real:
    return sum(2 * drK(c) * drN(c) * drPi(c, p, r) for c in range(nD))
def xQ(p: Nat, q: Nat, r: Nat, s: Nat) -> Real:
    return real(0) if iQ(p, q) == 0 or iQ(r, s) == 0 else tQ(max(iQ(p, q), iQ(r, s)), min(iQ(p, q), iQ(r, s))) + xD(p, q, r, s)
def xG(b: Nat, t: Nat, p: Nat, q: Nat, r: Nat, s: Nat) -> Real:
    return real(0) if iG(b, p, q) == 0 or iG(b, r, s) == 0 else tG(b, t, iG(b, p, q), iG(b, r, s))
def xJ(p: Nat, q: Nat, r: Nat, s: Nat) -> Real:
    return real(0) if iG(0, p, q) == 0 or iG(0, r, s) == 0 else tJ(iG(0, p, q), iG(0, r, s))
def xC(b: Nat, p: Nat, q: Nat) -> Real:
    return real(0) if iG(b, p, q) == 0 else tG(b, 0, 0, iG(b, p, q))
@table(nM, nM)
def omQ1(p: Nat, r: Nat) -> Real:
    return sum((2 * xQ(p, q, r, s) - xQ(p, q, s, r)) * Ov(q, s) if iQ(p, q) != 0 else real(0) for q in range(nM) for s in range(nM))
def omQ2(q: Nat, s: Nat) -> Real:
    return sum((2 * xQ(p, q, r, s) - xQ(p, q, s, r)) * Ov(p, r) if iQ(p, q) != 0 else real(0) for p in range(nM) for r in range(nM))
def omG(b: Nat, t: Nat, p: Nat, r: Nat) -> Real:
    return sum(real(0) if iG(b, p, q) == 0 else sum(xG(b, t, p, q, r, s) * Ov(q, s) for s in range(nM)) for q in range(nM))
def omJ(p: Nat, r: Nat) -> Real:
    return sum(real(0) if iG(0, p, q) == 0 else sum(xJ(p, q, r, s) * Ov(q, s) for s in range(nM)) for q in range(nM))
def xH(p: Nat, r: Nat) -> Real:
    return sum(lH(p, k) * lH(r, k) for k in range(rH))
def omS(p: Nat, r: Nat) -> Real:
    return omQ1(p, r) + omQ2(p, r) + xH(p, r) - omD(p, r) - omJ(p, r) - sum(omG(b, 0, p, r) + 2 * xC(b, p, r) + 3 / 2 * omG(b, 1, p, r) for b in range(nB))
costS = sum(2 * (omQ1(p, r) + xH(p, r)) * Ov(p, r) for p in range(nM) for r in range(nM)) + sum(tG(b, 0, 0, 0) for b in range(nB)) + costD
def zS(p: Nat, q: Nat, r: Nat, s: Nat) -> Real:
    return xQ(p, q, r, s) + zD(p, q, r, s) + xJ(p, r, s, q) + sum(xG(b, 0, p, r, s, q) - xG(b, 1, p, s, r, q) - xG(b, 1, p, r, s, q) / 2 for b in range(nB))
@table(nF, nM)
def Om(m: Nat, a: Nat) -> Real:
    return (omT(m, a) if a < 6 else real(0)) + (omS(m, a) if m < nM else real(0))
assert (0 < nB and all(iQ(p, q) == 0 or msk(p, q) != 0 for p in range(nM) for q in range(nM))
        and all(0 < rG(b, 2) and all(iG(b, p, q) < rG(b, 2) and (iG(b, p, q) == 0 or all(iG(b, r, s) == 0 or msk(p, s) != 0 and msk(s, p) != 0 for r in range(nM) for s in range(nM)))
                                     for p in range(nM) for q in range(nM)) for b in range(nB))
        and all(jU(k) < nM and jV(k) < nM and all((real(0) if iG(0, p, q) == 0 else lJ(iG(0, p, q), k)) == dl2(p, q, jV(k), jU(k)) - dl2(p, q, jU(k), jV(k)) for p in range(nM) for q in range(nM)) for k in range(nJ))
        and all(c < nM and all((drT(c, p, q) == 0 and (p != c or q != c and all(drA(c, k, q) == 0 for k in range(drR(c))))) if drM(c, p, q) == 0 else iQ(p, q) != 0
                               for p in range(nM) for q in range(nM)) for c in range(nD)))

# ---------------------------------------------------------------- the two-electron inequality
def pA(i: Nat) -> Nat: ...
def pB(i: Nat) -> Nat: ...
def pW(i: Nat) -> Real: ...
def nK(k: Nat) -> Nat: ...
def kN(k: Nat, e: Nat, i: Nat) -> Nat: ...
def kO(k: Nat, e: Nat, i: Nat) -> Nat: ...
def kI(m: Nat) -> Nat: ...
def kV(m: Nat) -> Real: ...
def ec0(l: Nat, m: Nat) -> Nat:
    return 1 if l == 0 and m == 0 else 0
def ec1(l: Nat, m: Nat) -> Nat:
    return 3 if min(l, m) == 0 and 4 <= l + m and l + m <= 6 else 0 if l == m and 1 <= l and l <= 3 else 2
def ec2(l: Nat, m: Nat) -> Nat:
    return (5 if min(l, m) == 0 and l + m == 13 else (10 if l == m else 6) if 4 <= min(l, m) and max(l, m) <= 6 else 12 if l == m and 7 <= l and l <= 9
            else 0 if 1 <= min(l, m) and min(l, m) <= 3 and max(l, m) == min(l, m) + 9 else 4)
@table(nPc, 14, 14)
def ec(k: Nat, l: Nat, m: Nat) -> Real:
    return pc(k, 0) * ec0(l, m) + pc(k, 1) * (real(ec1(l, m)) - 2) + pc(k, 2) * (real(ec2(l, m)) - 4)
@table(nPc, 14, nF, nF)
def Nu(k: Nat, l: Nat, t: Nat, u: Nat) -> Real:
    return sum(ec(k, l, m) * Mo(m, t, u) for m in range(14))
def PP(k: Nat, p: Nat, q: Nat, r: Nat, s: Nat) -> Real:
    return sum(Mo(l, p, r) * Nu(k, l, q, s) for l in range(14))
def gY(k: Nat, i: Nat, j: Nat, p: Nat, l: Nat, n: Nat) -> Real:
    o = loc(i)
    return sum(gV(k, i, j, m, n) * Mo(l, p, o + m) for m in range(gN(k, i, j)))
@table(nPc, 6, 6, nM, 14, nL)
def gYt(k: Nat, i: Nat, j: Nat, p: Nat, l: Nat, n: Nat) -> Real:
    return gY(k, i, j, p, l, n) if n < gN(k, j, i) else real(0)
def gXg(k: Nat, i: Nat, j: Nat, p: Nat, q: Nat) -> Real:
    return sum(gYt(k, i, j, p, l, n) * Nu(k, l, q, loc(j) + n) for l in range(14) for n in range(gN(k, j, i)))
def ggRow(k: Nat, a: Nat, b: Nat, i: Nat, j: Nat, m: Nat) -> Real:
    @table(14, gN(k, j, i))
    def Y(l: Nat, n: Nat) -> Real:
        return gY(k, i, j, loc(a) + m, l, n)
    o = loc(j)
    return sum(gV(k, a, b, m, x) * sum(Y(l, n) * Nu(k, l, loc(b) + x, o + n) for l in range(14) for n in range(gN(k, j, i))) for x in range(gN(k, b, a)))
@table(nPc, 6, 6, 6, 6)
def gg(k: Nat, a: Nat, b: Nat, i: Nat, j: Nat) -> Real:
    return sum(ggRow(k, a, b, i, j, m) for m in range(gN(k, a, b)))
def sgn(e: Nat) -> Real:
    return real(1) if e == 0 else -1
@table(nPc, 2, nP, 6, 6)
def gXe(k: Nat, e: Nat, r: Nat, i: Nat, j: Nat) -> Real:
    return gXg(k, i, j, pA(r), pB(r)) + sgn(e) * gXg(k, i, j, pB(r), pA(r)) if r < nK(k) else real(0)
@table(nPc, 2, nP, nP)
def Pe(k: Nat, e: Nat, r: Nat, s: Nat) -> Real:
    return tri(r, s) * (PP(k, pA(r), pB(r), pA(s), pB(s)) + sgn(e) * PP(k, pA(r), pB(r), pB(s), pA(s))) if r < nK(k) and s < r + 1 else real(0)
def gXo(k: Nat, e: Nat, r: Nat, i: Nat, j: Nat) -> Real:
    return gXe(k, e, r, i, j) if i < 6 and j < 6 else real(0)
def PK(k: Nat, e: Nat, j: Nat, r: Nat) -> Real:
    o = kO(k, e, j)
    return sum(kV(o + m) * Pe(k, e, r, kI(o + m)) for m in range(kN(k, e, j)))
@table(nPc, 2, nP, nP)
def Lk(k: Nat, e: Nat, j: Nat, r: Nat) -> Real:
    return (2 * dl(r, j) - pW(j) * (gXo(k, e, r, pA(j), pB(j)) + sgn(e) * gXo(k, e, r, pB(j), pA(j)))
            - PK(k, e, j, r) if r < nK(k) else real(0))
def zT(p: Nat, q: Nat, r: Nat, s: Nat) -> Real:
    return ((rR(r, s, p, q) - (sum(gg(k, p, q, r, s) for k in range(nPc)) / 2 if p < 6 and q < 6 else real(0))) if r < 6 and s < 6 else real(0)) - zS(p, q, r, s)
@table(nP, nP, 4)
def zTt(i: Nat, j: Nat, o: Nat) -> Real:
    return (zT(pA(i), pB(i), pA(j), pB(j)) if o == 0 else zT(pA(i), pB(i), pB(j), pA(j)) if o == 1
            else zT(pB(i), pA(i), pA(j), pB(j)) if o == 2 else zT(pB(i), pA(i), pB(j), pA(j)))
def KL(k: Nat, e: Nat, i: Nat, j: Nat) -> Real:
    o = kO(k, e, i)
    return sum(kV(o + m) * Lk(k, e, j, kI(o + m)) for m in range(kN(k, e, i)))
def Pm(e: Nat, i: Nat, j: Nat) -> Real:
    return (pW(i) * pW(j) * (zTt(i, j, 0) + sgn(e) * zTt(i, j, 1) + sgn(e) * (zTt(i, j, 2) + sgn(e) * zTt(i, j, 3)))
            + sum(KL(k, e, i, j) for k in range(nPc)))
assert (all(pA(i) < nM and pB(i) < nM for i in range(nP)) and all(nK(k) <= nP and all(kI(kO(k, e, i) + m) < nK(k) for e in range(2) for i in range(nP) for m in range(kN(k, e, i))) for k in range(nPc)) and all(msk(i, j) != 0 for i in range(6) for j in range(6))
        and all(msk(p, q) == 0 or sum(pW(i) * (dl2(p, q, pA(i), pB(i)) + dl2(p, q, pB(i), pA(i))) for i in range(nP)) == 1 for p in range(nM) for q in range(nM))
        and all(psd(nP, lambda i, j: Pm(e, i, j)) for e in range(2)))

# ---------------------------------------------------------------- the one-electron inequality
@table(nM, nF)
def Zm(b: Nat, m: Nat) -> Real:
    return sum(Om(m, a) * OX(a, b) for a in range(nM)) / 2
@table(nM, nF)
def GZ(b: Nat, m: Nat) -> Real:
    return sum(Gm(m, n) * Zm(b, n) for n in range(nF))
@table(nF + nM, nF + nM)
def Bf(t: Nat, u: Nat) -> Real:
    return ((Gm(t, u) if u < nF else 2 * (OX(t, u - nF) - GZ(u - nF, t))) if t < nF
            else real(0) if u < nF else Bb(t - nF, u - nF) + sum(Zm(t - nF, m) * GZ(u - nF, m) for m in range(nF)))
def gAny(i: Nat, j: Nat) -> Real:
    return (gcc(cNd(i), cNd(j)) if j < nC else gcf(i, j - nC)) if i < nC else (gcf(j, i - nC) if j < nC else gff(i - nC, j - nC))
def bigA(i: Nat, j: Nat) -> Real:
    return (dl(i, j) / cU(i) if j < nC else real(0)) if i < nC else (real(0) if j < nC else Bf(i - nC, j - nC))
def bigB(i: Nat, j: Nat) -> Real:
    return tri(i, j) * (gAny(i, j) - sum(Lag(i, a) * Lag(j, a) for a in range(nM))) if j < i + 1 else real(0)
Elow = Enuc - 6 * sum(wC(w) * nhk(wS(w), 0) for w in range(nW)) - WJ(nJ, nJ) / 2 - 66 * dV - 12 * (k0 + sum(uD(a) for a in range(6))) - costT - costS
assert -31.151883 <= show(Elow)
assert psd(nC + (nF + nM), lambda i, j: bigA(i, j) - bigB(i, j))

# ---------------------------------------------------------------- upper bound: a product of six strongly orthogonal geminals
oV = dims(25)
nV = dims(26)
nO = dims(27)
def vC0(p: Nat, m: Nat) -> Real: ...
def vW0(a: Nat, k: Nat) -> Real: ...
@table(6)
def vN(a: Nat) -> Real:
    return sum(vW0(a, k) ** 2 for k in range(nO))
def vW(a: Nat, k: Nat) -> Real:
    return vW0(a, k) / sqrt(vN(a))
@table(6 * nO, nV)
def vS1(q: Nat, m: Nat) -> Real:
    return sum(vC0(q, n) * ov(oV + m, oV + n) for n in range(nV))
@table(6 * nO, 6 * nO, 6 * nO)
def vG(k: Nat, p: Nat, q: Nat) -> Real:
    return (sum(vC0(p, m) * vS1(q, m) for m in range(nV)) if k == 0
            else vG(k - 1, p, q) - vG(k - 1, p, k - 1) / vG(k - 1, k - 1, k - 1) * vG(k - 1, k - 1, q))
@table(6 * nO, 6 * nO, nV)
def vR(k: Nat, p: Nat, m: Nat) -> Real:
    return vC0(p, m) if k == 0 else vR(k - 1, p, m) - vG(k - 1, p, k - 1) / vG(k - 1, k - 1, k - 1) * vR(k - 1, k - 1, m)
@table(6 * nO, nV)
def vC(p: Nat, m: Nat) -> Real:
    return vR(p, p, m) / sqrt(vG(p, p, p))
@table(nV, nV, 6)
def vT(m: Nat, n: Nat, a: Nat) -> Real:
    return sum(vW(a, k) * (vC(6 * k + a, m) * vC(6 * k + a, n)) for k in range(nO))
@table(nV, nV, 6)
def vD(m: Nat, n: Nat, a: Nat) -> Real:
    return sum(vW(a, k) ** 2 * (vC(6 * k + a, m) * vC(6 * k + a, n)) for k in range(nO))
@table(nV, nV)
def vDD(m: Nat, n: Nat) -> Real:
    return sum(vD(m, n, a) for a in range(6))
@table(nV, nV, 6)
def vE(m: Nat, n: Nat, a: Nat) -> Real:
    return vDD(m, n) - vD(m, n, a)
def coul(s: Real, r: Real) -> Real:
    x = r / s
    return 2 / sqrt(pi * s) * boys(0, x) if x < 0.0000000001 else erf(sqrt(x)) / sqrt(r)
def vH(m: Nat, n: Nat) -> Real:
    return kinA(m, n) - sum(nZ(a) * (ov(m, n) * coul(pS(m, n), pD(m, n, nX(a, 0), nX(a, 1), nX(a, 2)))) for a in range(6))
def eri(m: Nat, n: Nat, k: Nat, l: Nat) -> Real:
    return ov(m, n) * ov(k, l) * coul(pS(k, l) + pS(m, n), pD(k, l, pX(m, n, 0), pX(m, n, 1), pX(m, n, 2)))
def vGam(m: Nat, n: Nat, k: Nat, l: Nat) -> Real:
    return 4 * sum(vD(m, n, a) * vE(k, l, a) for a in range(6)) + sum(vT(m, k, a) * vT(n, l, a) + vT(m, l, a) * vT(n, k, a) - vD(m, k, a) * vE(n, l, a) - vD(m, l, a) * vE(n, k, a) for a in range(6))
def vB(m: Nat) -> Real: ...
def vK0(m: Nat, n: Nat) -> Nat: ...
def vK(m: Nat, n: Nat) -> Nat:
    return vK0(max(m, n), min(m, n))
def vZ(m: Nat, n: Nat) -> Real:
    return vB(m) * vB(n) * ov(oV + m, oV + n)
vMin = pos(par(5))
@table(nV, nV)
def vRow(m: Nat, k: Nat) -> Real:
    return (sum(tri(m, n) * sum(tri(k, l) * (real(0) if vK(m, n) == 0 or vK(k, l) == 0 else vGam(m, n, k, l) * eri(oV + m, oV + n, oV + k, oV + l)) for l in range(k + 1)) for n in range(m + 1))
            if k < m + 1 else real(0))
vErr = 96 / sqrt(pi * vMin) * sum(vZ(m, n) if vK(m, n) == 0 else real(0) for m in range(nV) for n in range(nV)) * sum(vZ(m, n) for m in range(nV) for n in range(nV))
Eup = Enuc + 2 * sum(vDD(m, n) * vH(oV + m, oV + n) for m in range(nV) for n in range(nV)) + sum(tri(m, k) * vRow(m, k) for m in range(nV) for k in range(m + 1)) / 2 + vErr
assert (all(0 < vN(a) for a in range(6)) and all(0 < vG(p, p, p) for p in range(6 * nO))
        and all(vMin <= pS(oV + m, oV + n) and all(abs(vT(m, n, a)) <= vB(m) * vB(n) and abs(vD(m, n, a)) <= vB(m) * vB(n) and abs(vE(m, n, a)) <= vB(m) * vB(n) for a in range(6))
                for m in range(nV) for n in range(nV))
        and show(Eup) < -30.773874)
```

The certificate's arrays, by value or by size: gS0: 1689; gX: 1689 × 3; wC0 = [64410.959337949476, 1327.4418555942552, 565.2678961532633, 135.87937217938438, 15.547832339644573]; wS0 = [4967.901154334267, 303.1118112275556, 202.32953291164466, 43.6364933349875, 12.676790441640856]; pc0: 3 × 3; cQ: 21 × 6; cS0: 21 × 6; cX0: 21 × 6 × 3; uC: 114; uS0: 114; uA: 114; uD: 6; uE = [6e-07, 6e-07, 6e-07, 6e-07, 4e-07, 4e-07]; qC0: 12; qS0: 12; knot: 753; fO0: 586; fL0: 586; fP: 851; fC0: 291746; xP: 113; rP: 21 × 112; dT0: 21; jU = [4, 4, 4, 4, 5, 5, 5, 5, 0, 0, 0, 1, 1, 1, 2, 2, 2, 3, 3, 3]; jV = [6, 7, 8, 9, 10, 11, 12, 13, 31, 32, 33, 35, 36, 37, 39, 40, 41, 43, 44, 45]; ep: 3 × 275; ndL: 8025 × 3; ndH: 8025 × 3; ndT: 8025; ndA: 8025; nd2: 8025; ndB: 8025; ndE: 8025; cNd: 3547; cU0: 3547; xL: 112 × 112; loc = [112, 203, 294, 385, 476, 531, 586]; sz: 6 × 6; gN: 3 × 6 × 6; gV: 3 × 6 × 6 × 91 × 91; dS: 6 × 6 × 203 × 203; msk: 112 × 112; rR0: 6 × 6 × 112 × 112; Gm0: 171991; rho0 = [0.08, 0.08, 0.08, 0.08, 0.35, 0.45]; wP: 586 × 6; lH: 112 × 112; iQ: 112 × 112; lQ: 2941 × 51; drA: 4 × 112 × 112; drM: 4 × 112 × 112; drR = [2, 2, 19, 20]; drT0: 4 × 112 × 112; drP0 = [[0.25, 0.5], [0.25, 0.5], [0.25, 0.5], [0.25, 0.5]]; iG: 29 × 112 × 112; rG: 29 × 3; lG: 29 × 2 × 901 × 123; lJ: 901 × 20; pA: 1518; pB: 1518; pW: 1518; nK = [1518, 828, 693]; kI: 1391580; kV: 1391580; kO: 3 × 2 × 1518; kN: 3 × 2 × 1518; vC0: 120 × 155; vW0: 6 × 20; vB: 155; vK0: 155 × 155; dims: 28; par = [0.29, 0.1, 0.2486702964295625, 0.36067029642956255, 4e-06, 0.00035034995549449534].

The calls to `show` printed:

```text
[-31.15188211780115551743919 +/- 3.25e-10]
[-30.77387551694189598075480 +/- 8.29e-8]
```

## Proof

Comments that start with `-->` or `/->` are Lean's own output: what is new in the first goal and its hypotheses before the next tactic, apart from very long entries. In them, … is a subterm that hasn't changed since that goal or hypothesis was last shown.

```lean
-- Left out here: 11 repetitive declarations (FRad, FMo, FOp, …, FUp).
noncomputable section
namespace Q
open MeasureTheory Finset
open scoped RealInnerProductSpace

structure CAR (ι F : Type) [SeminormedAddCommGroup F] [InnerProductSpace ℝ F] where
  a : ι → F →ₗ[ℝ] F
  d : ι → F →ₗ[ℝ] F
  O : ι → ι → ℝ
  Os : ∀ i j, O i j = O j i
  adj : ∀ i u v, ⟪u, d i v⟫ = ⟪a i u, v⟫
  aa : ∀ i j u, a i (a j u) = - a j (a i u)
  dd : ∀ i j u, d i (d j u) = - d j (d i u)
  ad : ∀ i j u, a i (d j u) = O i j • u - d j (a i u)

instance : MeasureSpace Bool := ⟨Measure.count⟩
instance : IsFiniteMeasure (volume : Measure Bool) := inferInstanceAs (IsFiniteMeasure Measure.count)
abbrev X := Space × Bool
instance sfX : SigmaFinite (volume : Measure X) := inferInstanceAs (SigmaFinite (volume.prod volume))
instance sfXn (n : ℕ) : SigmaFinite (volume : Measure (Fin n → X)) := @Measure.pi.sigmaFinite _ _ _ _ _ fun _ => sfX
def wt (x : Space) : ℝ := Real.exp (-‖x‖)
lemma wt_pos (x) : 0 < wt x := Real.exp_pos _
lemma wt_le (x) : wt x ≤ 1 := by simp [wt]
@[fun_prop] lemma wt_cont : Continuous wt := by unfold wt; fun_prop
lemma wt_int : Integrable wt := …  -- left out, as it's proved elsewhere
lemma wtX_int : Integrable (fun x : X => wt x.1) := wt_int.comp_fst _
lemma intX {f : X → ℝ} (h : Integrable f) : ∫ x, f x = ∑ σ, ∫ x, f (x, σ) := by
  rw [Measure.volume_eq_prod, integral_prod_symm _ h]
  exact integral_count _

def Dm {α : Type} [MeasurableSpace α] (w F : α → ℝ) : Prop := Measurable F ∧ ∃ C, 0 ≤ C ∧ ∀ x, |F x| ≤ C * w x
section
variable {α β : Type} [MeasurableSpace α] [MeasurableSpace β] {w v F G : α → ℝ}
lemma Dm.zero : Dm w (fun _ => 0) := ⟨measurable_const, 0, le_rfl, by simp⟩
lemma Dm.add (h : Dm w F) (g : Dm w G) : Dm w (fun x => F x + G x) := by
  obtain ⟨m, C, c, h⟩ := h; obtain ⟨n, D, d, g⟩ := g
  exact ⟨m.add n, C + D, by positivity, fun x => by linarith [abs_add_le (F x) (G x), h x, g x]⟩
lemma Dm.mul (h : Dm w F) (g : Dm v G) : Dm (fun x => w x * v x) (fun x => F x * G x) := by
  obtain ⟨m, C, c, h⟩ := h; obtain ⟨n, D, d, g⟩ := g
  refine ⟨m.mul n, C * D, by positivity, fun x => ?_⟩
  rw [abs_mul]; linarith [mul_le_mul (h x) (g x) (abs_nonneg _) ((abs_nonneg _).trans (h x))]
lemma Dm.mono (h : Dm w F) (g : ∀ x, w x ≤ v x) : Dm v F := by
  obtain ⟨m, C, c, h⟩ := h
  exact ⟨m, C, c, fun x => (h x).trans (mul_le_mul_of_nonneg_left (g x) c)⟩
lemma Dm.const (c : ℝ) : Dm (fun _ : α => 1) (fun _ => c) := ⟨measurable_const, |c|, abs_nonneg _, by simp⟩
lemma Dm.bmul (h : Dm (fun _ => 1) F) (g : Dm v G) : Dm v (fun x => F x * G x) := by simpa using h.mul g
lemma Dm.smul (g : Dm v G) (c : ℝ) : Dm v (fun x => c * G x) := (Dm.const c).bmul g
lemma Dm.comp (h : Dm w F) {g : β → α} (m : Measurable g) : Dm (fun x => w (g x)) (fun x => F (g x)) := by
  obtain ⟨n, C, c, h⟩ := h
  exact ⟨n.comp m, C, c, fun x => h _⟩
lemma Dm.sum {ι : Type} (s : Finset ι) {F : ι → α → ℝ} (h : ∀ i ∈ s, Dm w (F i)) : Dm w (fun x => ∑ i ∈ s, F i x) := by
  classical
  induction s using Finset.induction with
  | empty => simpa using Dm.zero
  | insert a s ha ih => simp only [sum_insert ha]; exact (h a (by simp)).add (ih fun i hi => h i (by simp [hi]))
lemma Dm.int {μ : Measure α} (h : Dm w F) (i : Integrable w μ) : Integrable F μ := by
  obtain ⟨m, C, c, h⟩ := h
  exact (i.const_mul C).mono' m.aestronglyMeasurable (.of_forall h)
end

def pw {n : ℕ} (x : Fin n → X) : ℝ := ∏ i, wt (x i).1
lemma pw_pos {n} (x : Fin n → X) : 0 < pw x := prod_pos fun _ _ => wt_pos _
lemma pw_le {n} (x : Fin n → X) : pw x ≤ 1 := prod_le_one (fun _ _ => (wt_pos _).le) fun _ _ => wt_le _
lemma pw_int {n} : Integrable (pw (n := n)) := Integrable.fintype_prod (f := fun _ (x : X) => wt x.1) fun _ => wtX_int
lemma pw_cons {n} (x : X) (z : Fin n → X) : pw (Fin.cons x z) = wt x.1 * pw z := by simp [pw, Fin.prod_univ_succ]

section
variable {Y : Type} [MeasureSpace Y] [SigmaFinite (volume : Measure Y)] {n : ℕ}
def ce (Y : Type) [MeasureSpace Y] (n : ℕ) := (MeasurableEquiv.piFinSuccAbove (fun _ : Fin (n+1) => Y) 0).symm
lemma ce_apply (p : Y × (Fin n → Y)) : ce Y n p = Fin.cons p.1 p.2 := by simp [ce, Fin.consEquiv]
lemma ce_mp : MeasurePreserving (ce Y n) := (volume_preserving_piFinSuccAbove _ 0).symm
lemma cons_meas : Measurable (fun p : Y × (Fin n → Y) => (Fin.cons p.1 p.2 : Fin (n+1) → Y)) := by
  simpa only [← ce_apply] using (ce Y n).measurable
lemma cons_int {F : (Fin (n+1) → Y) → ℝ} (h : Integrable F) : Integrable (fun p : Y × (Fin n → Y) => F (Fin.cons p.1 p.2)) (volume.prod volume) := by
  simp only [← ce_apply]; exact ce_mp.integrable_comp_of_integrable h
lemma int_cons {F : (Fin (n+1) → Y) → ℝ} (h : Integrable F) : ∫ x, F x = ∫ x, ∫ z, F (Fin.cons x z) := by
  rw [← ce_mp.integral_comp']; simp only [ce_apply]; exact integral_prod _ (cons_int h)
lemma int_cons' {F : (Fin (n+1) → Y) → ℝ} (h : Integrable F) : ∫ x, F x = ∫ z, ∫ x, F (Fin.cons x z) := by
  rw [← ce_mp.integral_comp']; simp only [ce_apply]; exact integral_prod_symm _ (cons_int h)
end

abbrev LF := List X → ℝ
def Good (Ψ : LF) : Prop := ∀ n, Dm pw (fun x : Fin n → X => Ψ (List.ofFn x))
def Anti (Ψ : LF) : Prop := ∀ k x y l, Ψ (k ++ x :: y :: l) = -Ψ (k ++ y :: x :: l)
abbrev TX (f : X → ℝ) := Dm (fun x : X => wt x.1) f
def cr (f : X → ℝ) : LF → LF
  | _, [] => 0
  | Ψ, x :: l => f x * Ψ l - cr f (fun m => Ψ (x :: m)) l
def an (f : X → ℝ) (Ψ : LF) : LF := fun l => ∫ x, f x * Ψ (x :: l)
section
variable {Ψ Φ : LF} {f g : X → ℝ}
lemma cr_add (l) : cr f (fun m => Ψ m + Φ m) l = cr f Ψ l + cr f Φ l := by
  induction l generalizing Ψ Φ with
  --> ⊢ cr f (fun m => Ψ m + Φ m) [] = cr f Ψ [] + cr f Φ []
  | nil => simp [cr]
  --> x : X;  ih : ∀ {Ψ Φ : LF}, cr f (fun m => Ψ m + Φ m) l = cr f Ψ l + cr f Φ l
  --> ⊢ cr f (fun m => Ψ m + Φ m) (x :: l) = cr f Ψ (x :: l) + cr f Φ (x :: l)
  | cons x l ih => simp only [cr, ih]; /-> ⊢ f x * (Ψ l + Φ l) - (cr f (fun m => Ψ (x :: m)) l + cr f (fun m => Φ (x :: m)) l) = f x * Ψ l - cr f (fun m => Ψ (x :: m)) l + (f x * Φ l - cr f (fun m => Φ (x :: m)) l) -/ ring
lemma cr_smul (c : ℝ) (l) : cr f (fun m => c * Ψ m) l = c * cr f Ψ l := by
  induction l generalizing Ψ with
  --> ⊢ cr f (fun m => c * Ψ m) [] = c * cr f Ψ []
  | nil => simp [cr]
  --> x : X;  ih : ∀ {Ψ : LF}, cr f (fun m => c * Ψ m) l = c * cr f Ψ l
  --> ⊢ cr f (fun m => c * Ψ m) (x :: l) = c * cr f Ψ (x :: l)
  | cons x l ih => simp only [cr, ih]; /-> ⊢ f x * (c * Ψ l) - c * cr f (fun m => Ψ (x :: m)) l = c * (f x * Ψ l - cr f (fun m => Ψ (x :: m)) l) -/ ring
lemma cr_neg (l) : cr f (fun m => - Ψ m) l = - cr f Ψ l := by simpa using cr_smul (Ψ := Ψ) (f := f) (-1) l
lemma cr_sub (l) : cr f (fun m => Ψ m - Φ m) l = cr f Ψ l - cr f Φ l := by simp only [sub_eq_add_neg, cr_add, cr_neg]
lemma cr_cr (l) : cr f (cr g Ψ) l = - cr g (cr f Ψ) l := by
  induction l generalizing Ψ with
  --> ⊢ cr f (cr g Ψ) [] = -cr g (cr f Ψ) []
  | nil => simp [cr]
  --> x : X;  ih : ∀ {Ψ : LF}, cr f (cr g Ψ) l = -cr g (cr f Ψ) l
  --> ⊢ cr f (cr g Ψ) (x :: l) = -cr g (cr f Ψ) (x :: l)
  | cons x l ih => simp only [cr, cr_sub, cr_smul]; rw [ih]; /-> ⊢ f x * cr g Ψ l - (g x * cr f Ψ l - -cr g (cr f fun m => Ψ (x :: m)) l) = -(g x * cr f Ψ l - (f x * cr g Ψ l - cr g (cr f fun m => Ψ (x :: m)) l)) -/ ring
lemma cr_ofFn {n} (x : Fin (n+1) → X) : cr f Ψ (List.ofFn x) = ∑ i : Fin (n+1), (-1)^(i:ℕ) * (f (x i) * Ψ (List.ofFn fun j => x (i.succAbove j))) := …  -- left out, as it's much like another proof
lemma Anti.sl (h : Anti Ψ) (x) : Anti fun m => Ψ (x :: m) := fun k => h (x :: k)
lemma Anti.sw (h : Anti Ψ) (x y l) : Ψ (x :: y :: l) = -Ψ (y :: x :: l) := h [] x y l
lemma Anti.cr (h : Anti Ψ) : Anti (cr f Ψ) := by
  intro k x y l
  --> k : List X;  x y : X;  l : List X  ⊢ Q.cr f Ψ (k ++ x :: y :: l) = -Q.cr f Ψ (k ++ y :: x :: l)
  induction k generalizing Ψ with
  --> ⊢ Q.cr f Ψ ([] ++ x :: y :: l) = -Q.cr f Ψ ([] ++ y :: x :: l)
  | nil => simp only [List.nil_append, Q.cr, h.sw x y, cr_neg]; /-> ⊢ f x * Ψ (y :: l) - (f y * Ψ (x :: l) - -Q.cr f (fun m => Ψ (y :: x :: m)) l) = -(f y * Ψ (x :: l) - (f x * Ψ (y :: l) - Q.cr f (fun m => Ψ (y :: x :: m)) l)) -/ ring
  --> z : X;  ih : ∀ {Ψ : LF}, Anti Ψ → Q.cr f Ψ (k ++ x :: y :: l) = -Q.cr f Ψ (k ++ y :: x :: l)
  --> ⊢ Q.cr f Ψ (z :: k ++ x :: y :: l) = -Q.cr f Ψ (z :: k ++ y :: x :: l)
  | cons z k ih => simp only [List.cons_append, Q.cr, ih (h.sl z), h k x y l]; /-> ⊢ f z * -Ψ (k ++ y :: x :: l) - -Q.cr f (fun m => Ψ (z :: m)) (k ++ y :: x :: l) = -(f z * Ψ (k ++ y :: x :: l) - Q.cr f (fun m => Ψ (z :: m)) (k ++ y :: x :: l)) -/ ring
lemma Anti.an (h : Anti Ψ) : Anti (an f Ψ) := by
  intro k x y l
  simp only [Q.an, ← integral_neg]; congr 1; ext z; have := h.sl z k x y l; dsimp at this; rw [this]; ring
lemma Good.pr (h : Good Ψ) (n) : Dm (fun p : X × (Fin n → X) => wt p.1.1 * pw p.2) (fun p => Ψ (p.1 :: List.ofFn p.2)) := by
  simpa [pw_cons] using (h (n+1)).comp cons_meas
lemma Good.sl (h : Good Ψ) (x) : Good fun m => Ψ (x :: m) := fun n =>
  ((h.pr n).comp (measurable_prodMk_left (x := x))).mono fun z => mul_le_of_le_one_left (pw_pos _).le (wt_le _)
lemma Good.tx (h : Good Ψ) (l) : TX fun x => Ψ (x :: l) := by
  have := ((h.pr _).comp (measurable_prodMk_right (y := l.get))).mono fun z => mul_le_of_le_one_right (wt_pos _).le (pw_le _)
  --> this : Dm (fun z => wt (z, l.get).1.1) fun x => Ψ ((x, l.get).1 :: List.ofFn (x, l.get).2)
  simpa using this
lemma TX.mi (h : TX f) (k : TX g) : Integrable fun x => f x * g x := ((h.mono fun x => wt_le x.1).bmul k).int wtX_int
lemma Good.mul (h : Good Ψ) (k : Good Φ) : Good fun l => Ψ l * Φ l := fun n => ((h n).mono pw_le).bmul (k n)
lemma Good.mi (h : Good Ψ) (k : Good Φ) (n) : Integrable fun x : Fin n → X => Ψ (List.ofFn x) * Φ (List.ofFn x) := (h.mul k n).int pw_int
lemma Good.cr (h : Good Ψ) (t : TX f) : Good (cr f Ψ) := by
  rintro (_ | n)
  --> ⊢ Dm pw fun x => Q.cr f Ψ (List.ofFn x)
  · simpa [Q.cr] using Dm.zero
  --> n : ℕ  ⊢ Dm pw fun x => Q.cr f Ψ (List.ofFn x)
  simp only [cr_ofFn]
  --> ⊢ Dm pw fun x => ∑ i, (-1) ^ ↑i * (f (x i) * Ψ (List.ofFn fun j => x (i.succAbove j)))
  refine Dm.sum _ fun i _ => Dm.smul ?_ _
  --> i : Fin (n + 1);  x✝ : i ∈ univ  ⊢ Dm pw fun x => f (x i) * Ψ (List.ofFn fun j => x (i.succAbove j))
  refine ((t.comp (measurable_pi_apply i)).mul ((h n).comp (g := fun (x : Fin (n+1) → X) j => x (i.succAbove j)) (by fun_prop))).mono fun x => ?_
  --> x : Fin (n + 1) → X  ⊢ (wt (x i).1 * pw fun j => x (i.succAbove j)) ≤ pw x
  simp only [pw]; /-> ⊢ wt (x i).1 * ∏ x_1, wt (x (i.succAbove x_1)).1 ≤ ∏ i, wt (x i).1 -/ rw [Fin.prod_univ_succAbove _ i]
lemma Good.an (h : Good Ψ) (t : TX f) : Good (an f Ψ) := by
  intro n
  --> n : ℕ  ⊢ Dm pw fun x => Q.an f Ψ (List.ofFn x)
  obtain ⟨m, C, c, H⟩ := ((t.mono fun x => wt_le x.1).comp measurable_fst).bmul (h.pr n)
  --> m : Measurable fun x => f x.1 * Ψ (x.1 :: List.ofFn x.2);  C : ℝ;  c : 0 ≤ C
  --> H : ∀ (x : X × (Fin n → X)), |(fun x => f x.1 * Ψ (x.1 :: List.ofFn x.2)) x| ≤ C * (fun p => wt p.1.1 * pw p.2) x
  refine ⟨m.stronglyMeasurable.integral_prod_left'.measurable, C * ∫ x : X, wt x.1, mul_nonneg c (integral_nonneg fun _ => (wt_pos _).le), fun z => ?_⟩
  --> z : Fin n → X  ⊢ |(fun x => Q.an f Ψ (List.ofFn x)) z| ≤ (C * ∫ (x : X), wt x.1) * pw z
  rw [mul_assoc, ← integral_mul_const, ← integral_const_mul]
  --> ⊢ |(fun x => Q.an f Ψ (List.ofFn x)) z| ≤ ∫ (a : X), C * (wt a.1 * pw z)
  exact norm_integral_le_of_norm_le (G := ℝ) ((wtX_int.mul_const _).const_mul _) (.of_forall fun x => H (x, z))
lemma cr_int {P : X → LF} (h : ∀ l, Integrable (P · l)) (l) : Integrable (fun x => cr g (P x) l) ∧ ∫ x, cr g (P x) l = cr g (fun m => ∫ x, P x m) l := by
  induction l generalizing P with
  --> ⊢ Integrable (fun x => cr g (P x) []) volume ∧ ∫ (x : X), cr g (P x) [] = cr g (fun m => ∫ (x : X), P x m) []
  | nil => simp [cr]
  | cons y l ih =>
    --> y : X
    --> ih : ∀ {P : X → LF}, (∀ (l : List X), Integrable (fun x => P x l) volume) → Integrable (fun x => cr g (P x) l) volume ∧ ∫ (x : X), cr g (P x) l = cr g (fun m => ∫ (x : X), P x m) l
    --> ⊢ Integrable (fun x => cr g (P x) (y :: l)) volume ∧ ∫ (x : X), cr g (P x) (y :: l) = cr g (fun m => ∫ (x : X), P x m) (y :: l)
    obtain ⟨i, e⟩ := ih (P := fun x m => P x (y :: m)) fun l => h _
    --> i : Integrable (fun x => cr g (fun m => P x (y :: m)) l) volume
    --> e : ∫ (x : X), cr g (fun m => P x (y :: m)) l = cr g (fun m => ∫ (x : X), P x (y :: m)) l
    simp only [cr]
    --> ⊢ Integrable (fun x => g y * P x l - cr g (fun m => P x (y :: m)) l) volume ∧ ∫ (x : X), g y * P x l - cr g (fun m => P x (y :: m)) l = (g y * ∫ (x : X), P x l) - cr g (fun m => ∫ (x : X), P x (y :: m)) l
    exact ⟨((h l).const_mul _).sub i, by rw [integral_sub ((h l).const_mul _) i, e, integral_const_mul]⟩
lemma an_cr (h : Good Ψ) (t : TX f) (u : TX g) (l) : an f (cr g Ψ) l = (∫ x, f x * g x) * Ψ l - cr g (an f Ψ) l := by
  obtain ⟨i, e⟩ := cr_int (g := g) (P := fun x m => f x * Ψ (x :: m)) (fun l => t.mi (h.tx l)) l
  --> i : Integrable (fun x => cr g (fun m => f x * Ψ (x :: m)) l) volume
  --> e : ∫ (x : X), cr g (fun m => f x * Ψ (x :: m)) l = cr g (fun m => ∫ (x : X), f x * Ψ (x :: m)) l
  simp only [cr_smul] at i e
  --> i : Integrable (fun x => f x * cr g (fun m => Ψ (x :: m)) l) volume
  --> e : ∫ (x : X), f x * cr g (fun m => Ψ (x :: m)) l = cr g (fun m => ∫ (x : X), f x * Ψ (x :: m)) l
  simp only [an, cr, mul_sub, ← mul_assoc]
  --> ⊢ ∫ (x : X), f x * g x * Ψ l - f x * cr g (fun m => Ψ (x :: m)) l = …
  rw [integral_sub ((t.mi u).mul_const _) i, e, integral_mul_const]; /-> ⊢ (∫ (a : X), f a * g a) * Ψ l - cr g (fun m => ∫ (x : X), f x * Ψ (x :: m)) l = … -/ rfl
lemma Good.two (h : Good Ψ) (l) : Dm (fun p : X × X => wt p.1.1 * wt p.2.1) fun p => Ψ (p.1 :: p.2 :: l) := by
  have := (h.pr (l.length + 1)).comp (g := fun p : X × X => (p.1, Fin.cons p.2 l.get))
    (measurable_fst.prodMk (cons_meas.comp (measurable_snd.prodMk measurable_const)))
  --> this : Dm (fun x => wt (x.1, Fin.cons x.2 l.get).1.1 * pw (x.1, Fin.cons x.2 l.get).2) fun x => Ψ ((x.1, Fin.cons x.2 l.get).1 :: List.ofFn (x.1, Fin.cons x.2 l.get).2)
  simp only [List.ofFn_cons, List.ofFn_get, pw_cons, ← mul_assoc] at this
  --> this : Dm (fun x => wt x.1.1 * wt x.2.1 * pw l.get) fun x => Ψ (x.1 :: x.2 :: l)
  exact this.mono fun p => mul_le_of_le_one_right (mul_pos (wt_pos _) (wt_pos _)).le (pw_le _)
lemma an_an (h : Good Ψ) (a : Anti Ψ) (t : TX f) (u : TX g) (l) : an f (an g Ψ) l = - an g (an f Ψ) l := by
  simp only [an, ← integral_const_mul]
  --> ⊢ ∫ (x : X) (a : X), f x * (g a * Ψ (a :: x :: l)) = -∫ (x : X) (a : X), g x * (f a * Ψ (a :: x :: l))
  rw [integral_integral_swap (f := fun x y => g x * (f y * Ψ (y :: x :: l)))]
  --> ⊢ … = -∫ (y : X), ∫ (x : X), g x * (f y * Ψ (y :: x :: l)) ∂volume ∂volume
  · simp only [← integral_neg]; congr 1; ext x; congr 1; ext y; rw [a.sw]; /-> x y : X  ⊢ f x * (g y * -Ψ (x :: y :: l)) = -(g y * (f x * Ψ (x :: y :: l))) -/ ring
  --> ⊢ Integrable (Function.uncurry fun x y => g x * (f y * Ψ (y :: x :: l))) (volume.prod volume)
  · exact ((((u.mono fun x => wt_le x.1).comp measurable_snd).bmul (((t.mono fun x => wt_le x.1).comp measurable_fst).bmul (h.two l))).int (wtX_int.mul_prod wtX_int)).swap
def II (n : ℕ) (Ψ Φ : LF) : ℝ := ∫ x : Fin n → X, Ψ (List.ofFn x) * Φ (List.ofFn x)
lemma II_succ (h : Good Ψ) (k : Good Φ) (n) : II (n+1) Ψ Φ = ∫ x, II n (fun l => Ψ (x :: l)) (fun l => Φ (x :: l)) := by
  rw [II, int_cons (h.mi k _)]; /-> ⊢ ∫ (x : X) (z : Fin n → X), Ψ (List.ofFn (Fin.cons x z)) * Φ (List.ofFn (Fin.cons x z)) = … -/ simp [II]
lemma II_adj0 (t : TX f) (n) (h : Good Φ) (k : Good Ψ) :
    II (n+1) Φ (cr f Ψ) = II n (an f Φ) Ψ - ∫ x, II n (fun l => Φ (x :: l)) (cr f fun l => Ψ (x :: l)) := by
  have i : Integrable (fun p : X × (Fin n → X) => Ψ (List.ofFn p.2) * (f p.1 * Φ (p.1 :: List.ofFn p.2))) (volume.prod volume) :=
    ((((k n).mono pw_le).comp measurable_snd).bmul (((t.mono fun x => wt_le x.1).comp measurable_fst).bmul (h.pr n))).int (wtX_int.mul_prod pw_int)
  have j := cons_int (h.mi (k.cr t) (n+1))
  --> j : Integrable (fun p => Φ (List.ofFn (Fin.cons p.1 p.2)) * cr f Ψ (List.ofFn (Fin.cons p.1 p.2))) (volume.prod volume)
  have e : II n (an f Φ) Ψ = ∫ x, ∫ z : Fin n → X, Ψ (List.ofFn z) * (f x * Φ (x :: List.ofFn z)) := by
    rw [integral_integral_swap i]; simp only [integral_const_mul, II, an]; /-> ⊢ ∫ (x : Fin n → X), (∫ (x_1 : X), f x_1 * Φ (x_1 :: List.ofFn x)) * Ψ (List.ofFn x) = ∫ (y : Fin n → X), Ψ (List.ofFn y) * ∫ (a : X), f a * Φ (a :: List.ofFn y) -/ simp only [mul_comm]
  rw [e, II, int_cons (h.mi (k.cr t) _), eq_sub_iff_add_eq, ← eq_sub_iff_add_eq', ← integral_sub i.integral_prod_left j.integral_prod_left]
  --> ⊢ … = ∫ (a : X), (∫ (y : Fin n → X), Ψ (List.ofFn (a, y).2) * (f (a, y).1 * Φ ((a, y).1 :: List.ofFn (a, y).2))) - ∫ (y : Fin n → X), Φ (List.ofFn (Fin.cons (a, y).1 (a, y).2)) * cr f Ψ (List.ofFn (Fin.cons (a, y).1 (a, y).2))
  apply integral_congr_ae
  --> ⊢ (fun a => II n (fun l => Φ (a :: l)) (cr f fun l => Ψ (a :: l))) =ᵐ[volume] fun a => …
  filter_upwards [i.prod_right_ae, j.prod_right_ae] with x i j
  --> x : X;  i : Integrable (fun y => Ψ (List.ofFn y) * (f x * Φ (x :: List.ofFn y))) volume
  --> j : Integrable (fun y => Φ (List.ofFn (Fin.cons x y)) * cr f Ψ (List.ofFn (Fin.cons x y))) volume
  --> ⊢ II n (fun l => Φ (x :: l)) (cr f fun l => Ψ (x :: l)) = (∫ (y : Fin n → X), Ψ (List.ofFn y) * (f x * Φ (x :: List.ofFn y))) - ∫ (y : Fin n → X), Φ (List.ofFn (Fin.cons x y)) * cr f Ψ (List.ofFn (Fin.cons x y))
  rw [← integral_sub i j, II]; congr 1; ext z; simp only [List.ofFn_cons, cr]; /-> z : Fin n → X  ⊢ Φ (x :: List.ofFn z) * cr f (fun l => Ψ (x :: l)) (List.ofFn z) = Ψ (List.ofFn z) * (f x * Φ (x :: List.ofFn z)) - Φ (x :: List.ofFn z) * (f x * Ψ (List.ofFn z) - cr f (fun l => Ψ (x :: l)) (List.ofFn z)) -/ ring
lemma II_adj (t : TX f) (n) (h : Good Φ) (a : Anti Φ) (k : Good Ψ) : II (n+1) Φ (cr f Ψ) = (n+1) * II n (an f Φ) Ψ := by
  induction n generalizing Φ Ψ with
  --> ⊢ II (0 + 1) Φ (cr f Ψ) = (↑0 + 1) * II 0 (an f Φ) Ψ
  | zero => rw [II_adj0 t _ h k]; /-> ⊢ II 0 (an f Φ) Ψ - ∫ (x : X), II 0 (fun l => Φ (x :: l)) (cr f fun l => Ψ (x :: l)) = (↑0 + 1) * II 0 (an f Φ) Ψ -/ simp [II, cr]
  | succ n ih =>
    --> ih : ∀ {Ψ Φ : LF}, Good Φ → Anti Φ → Good Ψ → II (n + 1) Φ (cr f Ψ) = (↑n + 1) * II n (an f Φ) Ψ
    --> ⊢ II (n + 1 + 1) Φ (cr f Ψ) = (↑(n + 1) + 1) * II (n + 1) (an f Φ) Ψ
    have e x : II (n+1) (fun l => Φ (x :: l)) (cr f fun l => Ψ (x :: l)) = -(n+1) * II n (fun l => an f Φ (x :: l)) (fun l => Ψ (x :: l)) := by
      rw [ih (h.sl x) (a.sl x) (k.sl x)]; /-> ⊢ ((↑n + 1) * II n (an f fun m => Φ (x :: m)) fun m => Ψ (x :: m)) = … -/ simp only [II, an, a.sw x, mul_neg, neg_mul, integral_neg]
    rw [II_adj0 t _ h k]; simp only [e]
    --> ⊢ (II (n + 1) (an f Φ) Ψ - ∫ (x : X), -(↑n + 1) * II n (fun l => an f Φ (x :: l)) fun l => Ψ (x :: l)) = …
    rw [integral_const_mul, ← II_succ (h.an t) k]; push_cast; /-> ⊢ II (n + 1) (an f Φ) Ψ - -(↑n + 1) * II (n + 1) (an f Φ) Ψ = (↑n + 1 + 1) * II (n + 1) (an f Φ) Ψ -/ ring
end
def FS : Submodule ℝ LF where
  carrier := {Ψ | Good Ψ ∧ Anti Ψ ∧ ∃ N, ∀ l : List X, N ≤ l.length → Ψ l = 0}
  zero_mem' := ⟨fun _ => Dm.zero, by simp [Anti], 0, by simp⟩
  add_mem' := by
    --> ⊢ ∀ {a b : LF}, a ∈ {Ψ | Good Ψ ∧ Anti Ψ ∧ ∃ N, ∀ (l : List X), N ≤ l.length → Ψ l = 0} → b ∈ {Ψ | Good Ψ ∧ Anti Ψ ∧ ∃ N, ∀ (l : List X), N ≤ l.length → Ψ l = 0} → a + b ∈ {Ψ | Good Ψ ∧ Anti Ψ ∧ ∃ N, ∀ (l : List X), N ≤ l.length → Ψ l = 0}
    rintro u v ⟨g, a, N, h⟩ ⟨g', a', N', h'⟩
    --> u v : LF;  g : Good u;  a : Anti u;  N : ℕ;  h : ∀ (l : List X), N ≤ l.length → u l = 0;  g' : Good v
    --> a' : Anti v;  N' : ℕ;  h' : ∀ (l : List X), N' ≤ l.length → v l = 0
    --> ⊢ u + v ∈ {Ψ | Good Ψ ∧ Anti Ψ ∧ ∃ N, ∀ (l : List X), N ≤ l.length → Ψ l = 0}
    exact ⟨fun n => (g n).add (g' n), fun k x y l => by simp [a k x y, a' k x y, add_comm], N + N', fun l hl => by simp [h l (by omega), h' l (by omega)]⟩
  smul_mem' := by
    --> ⊢ ∀ (c : ℝ) {x : LF}, x ∈ {Ψ | Good Ψ ∧ Anti Ψ ∧ ∃ N, ∀ (l : List X), N ≤ l.length → Ψ l = 0} → c • x ∈ {Ψ | Good Ψ ∧ Anti Ψ ∧ ∃ N, ∀ (l : List X), N ≤ l.length → Ψ l = 0}
    rintro c u ⟨g, a, N, h⟩
    --> c : ℝ;  u : LF;  g : Good u;  a : Anti u;  N : ℕ;  h : ∀ (l : List X), N ≤ l.length → u l = 0
    --> ⊢ c • u ∈ {Ψ | Good Ψ ∧ Anti Ψ ∧ ∃ N, ∀ (l : List X), N ≤ l.length → Ψ l = 0}
    exact ⟨fun n => (g n).smul c, fun k x y l => by simp [a k x y], N, fun l hl => by simp [h l hl]⟩
def Fk : Type := FS
instance : AddCommGroup Fk := inferInstanceAs (AddCommGroup FS)
instance : Module ℝ Fk := inferInstanceAs (Module ℝ FS)
def Fk.f (u : Fk) : LF := Subtype.val u
lemma Fk.good (u : Fk) : Good u.f := (Subtype.property u).1
lemma Fk.anti (u : Fk) : Anti u.f := (Subtype.property u).2.1
lemma Fk.fin (u : Fk) : ∃ N, ∀ l : List X, N ≤ l.length → u.f l = 0 := (Subtype.property u).2.2
lemma Fk.ext {u v : Fk} (h : ∀ l, u.f l = v.f l) : u = v := Subtype.ext (funext h)
@[simp] lemma Fk.add_f (u v : Fk) (l) : (u + v).f l = u.f l + v.f l := rfl
@[simp] lemma Fk.smul_f (c : ℝ) (v : Fk) (l) : (c • v).f l = c * v.f l := rfl
lemma Fk.summ (u v : Fk) : Summable fun n => II n u.f v.f / n.factorial := by
  obtain ⟨N, h⟩ := u.fin
  --> N : ℕ;  h : ∀ (l : List X), N ≤ l.length → u.f l = 0
  refine summable_of_ne_finset_zero (s := range N) fun n hn => ?_
  --> n : ℕ;  hn : n ∉ range N  ⊢ II n u.f v.f / ↑n.factorial = 0
  have (x : Fin n → X) := h (List.ofFn x) (by simpa using hn)
  --> this : ∀ (x : Fin n → X), u.f (List.ofFn x) = 0
  simp [II, this]
@[instance_reducible] def core : PreInnerProductSpace.Core ℝ Fk where
  inner u v := ∑' n, II n u.f v.f / n.factorial
  conj_inner_symm u v := by simp [II, mul_comm]
  re_inner_nonneg u := tsum_nonneg fun n => div_nonneg (integral_nonneg fun _ => mul_self_nonneg _) (by positivity)
  add_left u v w := by
    --> ⊢ ∑' (n : ℕ), II n (u + v).f w.f / ↑n.factorial = ∑' (n : ℕ), II n u.f w.f / ↑n.factorial + ∑' (n : ℕ), II n v.f w.f / ↑n.factorial
    rw [← (u.summ w).tsum_add (v.summ w)]; congr 1; ext n
    --> n : ℕ
    --> ⊢ II n (u + v).f w.f / ↑n.factorial = II n u.f w.f / ↑n.factorial + II n v.f w.f / ↑n.factorial
    simp only [II, Fk.add_f, add_mul]; /-> ⊢ (∫ (x : Fin n → X), u.f (List.ofFn x) * w.f (List.ofFn x) + v.f (List.ofFn x) * w.f (List.ofFn x)) / ↑n.factorial = (∫ (x : Fin n → X), u.f (List.ofFn x) * w.f (List.ofFn x)) / ↑n.factorial + (∫ (x : Fin n → X), v.f (List.ofFn x) * w.f (List.ofFn x)) / ↑n.factorial -/ rw [integral_add (u.good.mi w.good n) (v.good.mi w.good n), add_div]
  smul_left u v c := by simp [II, mul_assoc, integral_const_mul, mul_div_assoc, tsum_mul_left]
instance : SeminormedAddCommGroup Fk := InnerProductSpace.Core.toSeminormedAddCommGroup (c := core)
instance : InnerProductSpace ℝ Fk := InnerProductSpace.ofCore core
lemma Fk.inner (u v : Fk) : ⟪u, v⟫ = ∑' n, II n u.f v.f / n.factorial := rfl

def anL {f : X → ℝ} (t : TX f) : Fk →ₗ[ℝ] Fk where
  toFun u := (⟨an f u.f, u.good.an t, u.anti.an, by
    --> ⊢ ∃ N, ∀ (l : List X), N ≤ l.length → an f u.f l = 0
    obtain ⟨N, h⟩ := u.fin
    --> N : ℕ;  h : ∀ (l : List X), N ≤ l.length → u.f l = 0
    refine ⟨N, fun l hl => ?_⟩
    --> l : List X;  hl : N ≤ l.length
    have this (x : X) := h (x :: l) (by simp; /-> x : X  ⊢ N ≤ l.length + 1 -/ omega)
    --> this : ∀ (x : X), u.f (x :: l) = 0
    simp [an, this]⟩ : FS)
  map_add' u v := Fk.ext fun l => by
    --> ⊢ Fk.f ⟨an f (u + v).f, ⋯⟩ l = (⟨an f u.f, ⋯⟩ + ⟨an f v.f, ⋯⟩).f l
    show ∫ x, f x * (u.f _ + v.f _) = _
    --> ⊢ ∫ (x : X), f x * (u.f (x :: l) + v.f (x :: l)) = (⟨an f u.f, ⋯⟩ + ⟨an f v.f, ⋯⟩).f l
    simp only [mul_add]; /-> ⊢ ∫ (x : X), f x * u.f (x :: l) + f x * v.f (x :: l) = (⟨an f u.f, ⋯⟩ + ⟨an f v.f, ⋯⟩).f l -/ exact integral_add (t.mi (u.good.tx l)) (t.mi (v.good.tx l))
  map_smul' c u := Fk.ext fun l => by
    --> ⊢ Fk.f ⟨an f (c • u).f, ⋯⟩ l = ((RingHom.id ℝ) c • ⟨an f u.f, ⋯⟩).f l
    show ∫ x, f x * (c * u.f _) = _
    --> ⊢ ∫ (x : X), f x * (c * u.f (x :: l)) = ((RingHom.id ℝ) c • ⟨an f u.f, ⋯⟩).f l
    simp only [mul_left_comm _ c]; /-> ⊢ ∫ (x : X), c * (f x * u.f (x :: l)) = ((RingHom.id ℝ) c • ⟨an f u.f, ⋯⟩).f l -/ exact integral_const_mul _ _
def crL {f : X → ℝ} (t : TX f) : Fk →ₗ[ℝ] Fk where
  toFun u := (⟨cr f u.f, u.good.cr t, u.anti.cr, by
    --> ⊢ ∃ N, ∀ (l : List X), N ≤ l.length → cr f u.f l = 0
    obtain ⟨N, h⟩ := u.fin
    --> N : ℕ;  h : ∀ (l : List X), N ≤ l.length → u.f l = 0
    refine ⟨N + 1, fun l => ?_⟩
    --> l : List X  ⊢ N + 1 ≤ l.length → cr f u.f l = 0
    refine List.ofFnRec (C := fun l => N + 1 ≤ l.length → cr f u.f l = 0) ?_ l
    --> ⊢ ∀ (n : ℕ) (f_1 : Fin n → X), N + 1 ≤ (List.ofFn f_1).length → cr f u.f (List.ofFn f_1) = 0
    rintro (_ | n) x hl
    --> x : Fin 0 → X;  hl : N + 1 ≤ (List.ofFn x).length  ⊢ cr f u.f (List.ofFn x) = 0
    · simp [cr]
    --> n : ℕ;  x : Fin (n + 1) → X;  hl : N + 1 ≤ (List.ofFn x).length  ⊢ cr f u.f (List.ofFn x) = 0
    rw [List.length_ofFn] at hl
    --> hl : N + 1 ≤ n + 1
    rw [cr_ofFn]; exact sum_eq_zero fun i _ => by rw [h _ (by rw [List.length_ofFn]; omega)]; ring⟩ : FS)
  map_add' u v := Fk.ext fun l => cr_add l
  map_smul' c u := Fk.ext fun l => cr_smul c l
lemma adjL {f : X → ℝ} (t : TX f) (u v : Fk) : ⟪u, crL t v⟫ = ⟪anL t u, v⟫ := by
  rw [Fk.inner, Fk.inner, (u.summ _).tsum_eq_zero_add]
  --> ⊢ II 0 u.f ((crL t) v).f / ↑(Nat.factorial 0) + ∑' (b : ℕ), II (b + 1) u.f ((crL t) v).f / ↑(b + 1).factorial = ∑' (n : ℕ), II n ((anL t) u).f v.f / ↑n.factorial
  have : II 0 u.f (crL t v).f = 0 := by show II 0 u.f (cr f v.f) = 0; simp [II, cr]
  rw [this, zero_div, zero_add]; congr 1; ext n
  --> n : ℕ  ⊢ II (n + 1) u.f ((crL t) v).f / ↑(n + 1).factorial = II n ((anL t) u).f v.f / ↑n.factorial
  show II _ u.f (cr f v.f) / _ = II n (an f u.f) v.f / _
  --> ⊢ II (n + 1) u.f (cr f v.f) / ↑(n + 1).factorial = II n (an f u.f) v.f / ↑n.factorial
  rw [II_adj t n u.good u.anti v.good, Nat.factorial_succ]; push_cast; /-> ⊢ (↑n + 1) * II n (an f u.f) v.f / ((↑n + 1) * ↑n.factorial) = II n (an f u.f) v.f / ↑n.factorial -/ field_simp

structure TF where
  f : Space → ℝ
  h : Dm wt f
def sp (σ : Bool) (f : Space → ℝ) (x : X) : ℝ := (if x.2 = σ then 1 else 0) * f x.1
lemma TF.tx (f : TF) (σ) : TX (sp σ f.f) :=
  Dm.bmul ⟨(measurable_of_finite (fun b : Bool => if b = σ then (1:ℝ) else 0)).comp measurable_snd, 1, zero_le_one, fun x => by dsimp only; split_ifs <;> simp⟩ (f.h.comp measurable_fst)
lemma TF.int_sp {g : X → ℝ} (f : TF) (σ) (u : TX g) : ∫ x, sp σ f.f x * g x = ∫ x, f.f x * g (x, σ) := by
  rw [intX ((f.tx σ).mi u)]; /-> ⊢ ∑ σ_1, ∫ (x : Space), sp σ f.f (x, σ_1) * g (x, σ_1) = ∫ (x : Space), f.f x * g (x, σ) -/ cases σ <;> simp [sp]
def ip (f g : Space → ℝ) : ℝ := ∫ x, f x * g x
lemma ip_comm (f g) : ip f g = ip g f := by simp only [ip, mul_comm]
def fock : CAR (Bool × TF) Fk where
  a i := anL (i.2.tx i.1)
  d i := crL (i.2.tx i.1)
  O i j := if i.1 = j.1 then ip i.2.f j.2.f else 0
  Os i j := by simp only [eq_comm (a := i.1), ip_comm i.2.f]
  adj i := adjL _
  aa i j u := Fk.ext fun l => an_an u.good u.anti (i.2.tx _) (j.2.tx _) l
  dd i j u := Fk.ext fun l => cr_cr l
  ad i j u := Fk.ext fun l => by
    --> ⊢ ((anL ⋯) ((crL ⋯) u)).f l = ((if i.1 = j.1 then ip i.2.f j.2.f else 0) • u - (crL ⋯) ((anL ⋯) u)).f l
    refine (an_cr u.good (i.2.tx _) (j.2.tx _) l).trans ?_
    --> ⊢ (∫ (x : X), sp i.1 i.2.f x * sp j.1 j.2.f x) * u.f l - cr (sp j.1 j.2.f) (an (sp i.1 i.2.f) u.f) l = …
    rw [i.2.int_sp _ (j.2.tx _)]
    --> ⊢ (∫ (x : Space), i.2.f x * sp j.1 j.2.f (x, i.1)) * u.f l - … = …
    show _ = (if i.1 = j.1 then ip i.2.f j.2.f else 0) * u.f l - cr _ (an _ u.f) l
    --> ⊢ … = … * u.f l - cr (sp j.1 j.2.f) (an (sp i.1 i.2.f) u.f) l
    congr 2; /-> ⊢ ∫ (x : Space), i.2.f x * sp j.1 j.2.f (x, i.1) = if i.1 = j.1 then ip i.2.f j.2.f else 0 -/ split_ifs with h <;> simp [sp, h, ip]
lemma fock_a (σ) (f : TF) (u : Fk) (l) : (fock.a (σ, f) u).f l = ip f.f fun x => u.f ((x, σ) :: l) :=
  f.int_sp σ (u.good.tx l)
lemma TF.bd (f : TF) : Dm (fun _ => 1) f.f := f.h.mono wt_le
def TF.mul (f g : TF) : TF := ⟨fun x => f.f x * g.f x, f.bd.bmul g.h⟩
def mulF (f : TF) (u : Fk) : Fk := (⟨fun l => (l.map fun x => f.f x.1).sum * u.f l, by
  --> ⊢ (fun l => (List.map (fun x => f.f x.1) l).sum * u.f l) ∈ FS
  refine ⟨fun n => Dm.bmul ?_ (u.good n), fun k x y l => ?_, ?_⟩
  --> n : ℕ  ⊢ Dm (fun x => 1) fun x => (List.map (fun x => f.f x.1) (List.ofFn x)).sum
  · simp only [List.map_ofFn, List.sum_ofFn]
    --> ⊢ Dm (fun x => 1) fun x => ∑ i, ((fun x => f.f x.1) ∘ x) i
    exact Dm.sum _ fun i _ => f.bd.comp (measurable_pi_apply i).fst
  --> k : List X;  x y : X;  l : List X
  --> ⊢ … (k ++ x :: y :: l) = -(fun l => (List.map (fun x => f.f x.1) l).sum * u.f l) (k ++ y :: x :: l)
  · simp [u.anti k x y, -mul_eq_mul_right_iff]; /-> ⊢ ((List.map (fun x => f.f x.1) k).sum + (f.f x.1 + (f.f y.1 + (List.map (fun x => f.f x.1) l).sum))) * u.f (k ++ y :: x :: l) = ((List.map (fun x => f.f x.1) k).sum + (f.f y.1 + (f.f x.1 + (List.map (fun x => f.f x.1) l).sum))) * u.f (k ++ y :: x :: l) -/ ring
  --> ⊢ ∃ N, ∀ (l : List X), N ≤ l.length → (fun l => (List.map (fun x => f.f x.1) l).sum * u.f l) l = 0
  · obtain ⟨N, h⟩ := u.fin; exact ⟨N, fun l hl => by simp [h l hl]⟩⟩ : FS)
lemma mulF_f (f u l) : (mulF f u).f l = (l.map fun x => f.f x.1).sum * u.f l := rfl
lemma mulF_symm (f u v) : ⟪mulF f u, v⟫ = ⟪u, mulF f v⟫ := by
  simp only [Fk.inner, II, mulF_f]; congr 1; ext n; congr 2; ext x; /-> n : ℕ;  x : Fin n → X  ⊢ (List.map (fun x => f.f x.1) (List.ofFn x)).sum * u.f (List.ofFn x) * v.f (List.ofFn x) = u.f (List.ofFn x) * ((List.map (fun x => f.f x.1) (List.ofFn x)).sum * v.f (List.ofFn x)) -/ ring
lemma mulF_d (f : TF) (σ g u) : mulF f (fock.d (σ, g) u) = fock.d (σ, f.mul g) u + fock.d (σ, g) (mulF f u) := Fk.ext fun l => by
  --> ⊢ (mulF f ((fock.d (σ, g)) u)).f l = ((fock.d (σ, f.mul g)) u + (fock.d (σ, g)) (mulF f u)).f l
  show (l.map fun x => f.f x.1).sum * cr (sp σ g.f) u.f l = cr (sp σ (f.mul g).f) u.f l + cr (sp σ g.f) (fun l => (l.map fun x => f.f x.1).sum * u.f l) l
  generalize u.f = Ψ
  --> Ψ : LF
  --> ⊢ (List.map (fun x => f.f x.1) l).sum * cr (sp σ g.f) Ψ l = cr (sp σ (f.mul g).f) Ψ l + cr (sp σ g.f) (fun l => (List.map (fun x => f.f x.1) l).sum * Ψ l) l
  induction l generalizing Ψ with
  --> ⊢ (List.map (fun x => f.f x.1) []).sum * cr (sp σ g.f) Ψ [] = cr (sp σ (f.mul g).f) Ψ [] + cr (sp σ g.f) … []
  | nil => simp [cr]
  | cons x l ih =>
    --> x : X
    --> ih : ∀ (Ψ : LF), (List.map (fun x => f.f x.1) l).sum * cr (sp σ g.f) Ψ l = cr (sp σ (f.mul g).f) Ψ l + cr (sp σ g.f) (fun l => (List.map (fun x => f.f x.1) l).sum * Ψ l) l
    --> ⊢ (List.map (fun x => f.f x.1) (x :: l)).sum * cr (sp σ g.f) Ψ (x :: l) = cr (sp σ (f.mul g).f) Ψ (x :: l) + cr (sp σ g.f) … (x :: l)
    have := ih fun m => Ψ (x :: m)
    --> this : (List.map (fun x => f.f x.1) l).sum * cr (sp σ g.f) (fun m => Ψ (x :: m)) l = cr (sp σ (f.mul g).f) (fun m => Ψ (x :: m)) l + cr (sp σ g.f) (fun l => (List.map (fun x => f.f x.1) l).sum * Ψ (x :: l)) l
    have e : sp σ (f.mul g).f x = f.f x.1 * sp σ g.f x := by simp [sp, TF.mul]
    simp only [cr, List.map_cons, List.sum_cons, add_mul, cr_add, cr_smul, e]
    linear_combination -this
end Q
end

noncomputable section
namespace Q
open MeasureTheory Finset Real Filter Topology
open Numerics (erf boys)

def HI {α : Type} [MeasureSpace α] (f : α → ℝ) (v : ℝ) : Prop := Integrable f ∧ ∫ x, f x = v
section
variable {α : Type} [MeasureSpace α] {f g : α → ℝ} {u v : ℝ}
lemma HI.add (h : HI f u) (k : HI g v) : HI (fun x => f x + g x) (u + v) := ⟨h.1.add k.1, by rw [integral_add h.1 k.1, h.2, k.2]⟩
lemma HI.sub (h : HI f u) (k : HI g v) : HI (fun x => f x - g x) (u - v) := ⟨h.1.sub k.1, by rw [integral_sub h.1 k.1, h.2, k.2]⟩
lemma HI.smul (h : HI f u) (c : ℝ) : HI (fun x => c * f x) (c * u) := ⟨h.1.const_mul c, by rw [integral_const_mul, h.2]⟩
lemma HI.cg (h : HI f u) (e : ∀ x, g x = f x) (k : v = u) : HI g v := by rwa [funext e, k]
lemma HI.sum {ι : Type} (s : Finset ι) {f : ι → α → ℝ} {u : ι → ℝ} (h : ∀ i ∈ s, HI (f i) (u i)) : HI (fun x => ∑ i ∈ s, f i x) (∑ i ∈ s, u i) := …  -- left out, as it's much like another proof
lemma HI.le (h : HI f u) (k : HI g v) (e : ∀ x, f x ≤ g x) : u ≤ v := by rw [← h.2, ← k.2]; exact integral_mono h.1 k.1 e
lemma HI.nn (h : HI f u) (e : ∀ x, 0 ≤ f x) : 0 ≤ u := by rw [← h.2]; exact integral_nonneg e
lemma HI.of (h : Integrable f) : HI f (∫ x, f x) := ⟨h, rfl⟩
end
lemma HI.prod3 {f : Fin 3 → ℝ → ℝ} {u : Fin 3 → ℝ} (h : ∀ d, HI (f d) (u d)) : HI (fun x : Space => ∏ d, f d (x d)) (∏ d, u d) := by
  have m := EuclideanSpace.volume_preserving_symm_measurableEquiv_toLp (Fin 3)
  refine ⟨m.integrable_comp_of_integrable (Integrable.fintype_prod fun d => (h d).1), ?_⟩
  refine (m.integral_comp' fun x => ∏ d, f d (x d)).trans ?_
  rw [integral_fintype_prod_volume_eq_prod]; exact prod_congr rfl fun d _ => (h d).2
lemma Dm.hi {f g : Space → ℝ} (h : Dm wt f) (k : Dm wt g) : HI (fun x => f x * g x) (ip f g) := ⟨((h.mono wt_le).bmul k).int wt_int, rfl⟩

def h1 (s x : ℝ) : ℝ := exp (-x ^ 2 / s) / √(π * s)
def hk (s r : ℝ) : ℝ := exp (-r / s) / (π * s * √(π * s))
def d2 (x y : Space) : ℝ := (x 0 - y 0) ^ 2 + (x 1 - y 1) ^ 2 + (x 2 - y 2) ^ 2
def H (s : ℝ) (A x : Space) : ℝ := hk s (d2 x A)
lemma d2_eq (x y : Space) : d2 x y = ‖x - y‖ ^ 2 := by simp [d2, EuclideanSpace.norm_sq_eq, Fin.sum_univ_three]
lemma d2_comm (x y) : d2 x y = d2 y x := by unfold d2; ring
lemma d2_nn (x y) : 0 ≤ d2 x y := by unfold d2; positivity
lemma H_comm (s A x) : H s A x = H s x A := by rw [H, d2_comm]; /-> ⊢ hk s (d2 A x) = H s x A -/ rfl
variable {s a b : ℝ}
lemma hk_pos (h : 0 < s) (r) : 0 < hk s r := by unfold hk; positivity
lemma H_prod (h : 0 < s) (A x : Space) : H s A x = ∏ d, h1 s (x d - A d) := by
  simp only [H, hk, h1, d2, Fin.prod_univ_three, div_mul_div_comm, ← exp_add]
  --> ⊢ rexp (-((x.ofLp 0 - A.ofLp 0) ^ 2 + (x.ofLp 1 - A.ofLp 1) ^ 2 + (x.ofLp 2 - A.ofLp 2) ^ 2) / s) / (π * s * √(π * s)) = rexp (-(x.ofLp 0 - A.ofLp 0) ^ 2 / s + -(x.ofLp 1 - A.ofLp 1) ^ 2 / s + -(x.ofLp 2 - A.ofLp 2) ^ 2 / s) / (√(π * s) * √(π * s) * √(π * s))
  rw [mul_self_sqrt (by positivity)]; congr 2; /-> ⊢ … / s = … + -(x.ofLp 2 - A.ofLp 2) ^ 2 / s -/ ring
def mid (a b : ℝ) (A B : Space) : Space := WithLp.toLp 2 fun d => (b * A d + a * B d) / (a + b)
lemma H_mul (ha : 0 < a) (hb : 0 < b) (A B x : Space) : H a A x * H b B x = hk (a + b) (d2 A B) * H (a * b / (a + b)) (mid a b A B) x := by
  rw [show hk (a + b) (d2 A B) = H (a + b) B A from rfl, H_prod ha, H_prod hb, H_prod (by positivity), H_prod (by positivity), ← prod_mul_distrib, ← prod_mul_distrib]
  --> ⊢ ∏ x_1, h1 a (x.ofLp x_1 - A.ofLp x_1) * h1 b (x.ofLp x_1 - B.ofLp x_1) = ∏ x_1, h1 (a + b) (A.ofLp x_1 - B.ofLp x_1) * h1 (a * b / (a + b)) (x.ofLp x_1 - (mid a b A B).ofLp x_1)
  refine prod_congr rfl fun d _ => ?_
  --> d : Fin 3;  x✝ : d ∈ univ
  --> ⊢ h1 a (x.ofLp d - A.ofLp d) * h1 b (x.ofLp d - B.ofLp d) = h1 (a + b) (A.ofLp d - B.ofLp d) * h1 (a * b / (a + b)) (x.ofLp d - (mid a b A B).ofLp d)
  simp only [h1, mid, div_mul_div_comm, ← exp_add]
  --> ⊢ rexp (-(x.ofLp d - A.ofLp d) ^ 2 / a + -(x.ofLp d - B.ofLp d) ^ 2 / b) / (√(π * a) * √(π * b)) = rexp (-(A.ofLp d - B.ofLp d) ^ 2 / (a + b) + -(x.ofLp d - (b * A.ofLp d + a * B.ofLp d) / (a + b)) ^ 2 / (a * b / (a + b))) / (√(π * (a + b)) * √(π * (a * b / (a + b))))
  rw [← sqrt_mul (by positivity), ← sqrt_mul (by positivity)]
  --> ⊢ … / √(π * a * (π * b)) = … / √(π * (a + b) * (π * (a * b / (a + b))))
  congr 2
  --> ⊢ -(x.ofLp d - A.ofLp d) ^ 2 / a + -(x.ofLp d - B.ofLp d) ^ 2 / b = … + …
  · field_simp; /-> ⊢ (-((x.ofLp d - A.ofLp d) ^ 2 * b) + -(a * (x.ofLp d - B.ofLp d) ^ 2)) * (a + b) = -(a * b * (A.ofLp d - B.ofLp d) ^ 2) + -(x.ofLp d * (a + b) - (A.ofLp d * b + a * B.ofLp d)) ^ 2 -/ ring
  --> ⊢ π * a * (π * b) = π * (a + b) * (π * (a * b / (a + b)))
  · field_simp
lemma h1_deriv (s P x : ℝ) : HasDerivAt (fun x => h1 s (x - P)) (-2 * (x - P) / s * h1 s (x - P)) x := by
  refine ((((((hasDerivAt_id' x).sub_const P).fun_pow 2).fun_neg.div_const s).exp).div_const √(π * s)).congr_deriv ?_
  --> ⊢ rexp (-(x - P) ^ 2 / s) * (-(↑2 * (x - P) ^ (2 - 1) * 1) / s) / √(π * s) = -2 * (x - P) / s * h1 s (x - P)
  simp [h1]; /-> ⊢ rexp (-(x - P) ^ 2 / s) * (-(2 * (x - P)) / s) / √(π * s) = -(2 * (x - P)) / s * (rexp (-(x - P) ^ 2 / s) / √(π * s)) -/ ring
lemma h1_int (h : 0 < s) (P : ℝ) (n : ℕ) : Integrable fun x => x ^ n * h1 s (x - P) := …  -- left out, as it's proved elsewhere
def m1 (v P : ℝ) : ℕ → ℝ
  | 0 => 1
  | 1 => P
  | n + 2 => P * m1 v P (n + 1) + (n + 1) * v * m1 v P n
lemma h1_mom (h : 0 < s) (P : ℝ) (n : ℕ) : HI (fun x => x ^ n * h1 s (x - P)) (m1 (s / 2) P n) := by
  refine ⟨h1_int h P n, ?_⟩
  --> ⊢ ∫ (x : ℝ), (fun x => x ^ n * h1 s (x - P)) x = m1 (s / 2) P n
  have z : ∫ x, x ^ 0 * h1 s (x - P) = 1 := by
    simp only [pow_zero, one_mul]; rw [integral_sub_right_eq_self (h1 s)]
    --> ⊢ ∫ (x : ℝ), h1 s x ∂volume = 1
    simp only [h1, show ∀ x : ℝ, -x ^ 2 / s = -(1 / s) * x ^ 2 from fun x => by ring]
    --> ⊢ ∫ (x : ℝ), rexp (-(1 / s) * x ^ 2) / √(π * s) ∂volume = 1
    rw [integral_div, integral_gaussian, div_div_eq_mul_div, div_one]; /-> ⊢ √(π * s) / √(π * s) = 1 -/ exact div_self (by positivity)
  have r (n : ℕ) : ∫ x, x ^ (n + 1) * h1 s (x - P) = P * (∫ x, x ^ n * h1 s (x - P)) + n * (s / 2) * ∫ x, x ^ (n - 1) * h1 s (x - P) := by
    have i (n) := HI.of (h1_int h P n)
    --> i : ∀ (n : ℕ), HI (fun x => x ^ n * h1 s (x - P)) (∫ (x : ℝ), x ^ n * h1 s (x - P))
    have j := (((i n).smul P).add ((i (n - 1)).smul (n * (s / 2)))).sub (i (n + 1))
    --> j : HI (fun x => P * (x ^ n * h1 s (x - P)) + ↑n * (s / 2) * (x ^ (n - 1) * h1 s (x - P)) - x ^ (n + 1) * h1 s (x - P)) (((P * ∫ (x : ℝ), x ^ n * h1 s (x - P)) + ↑n * (s / 2) * ∫ (x : ℝ), x ^ (n - 1) * h1 s (x - P)) - ∫ (x : ℝ), x ^ (n + 1) * h1 s (x - P))
    have := integral_eq_zero_of_hasDerivAt_of_integrable (fun x => (((hasDerivAt_pow n x).fun_mul (h1_deriv s P x)).const_mul (s / 2)).congr_deriv (by field_simp; ring)) j.1 ((i n).smul _).1
    --> this : ∫ (x : ℝ), P * (x ^ n * h1 s (x - P)) + ↑n * (s / 2) * (x ^ (n - 1) * h1 s (x - P)) - x ^ (n + 1) * h1 s (x - P) = 0
    linarith [j.2]
  induction n using Nat.twoStepInduction with
  --> ⊢ ∫ (x : ℝ), (fun x => x ^ 0 * h1 s (x - P)) x = m1 (s / 2) P 0
  | zero => exact z
  --> ⊢ ∫ (x : ℝ), (fun x => x ^ 1 * h1 s (x - P)) x = m1 (s / 2) P 1
  | one => rw [r 0, z]; /-> ⊢ P * 1 + ↑0 * (s / 2) * 1 = m1 (s / 2) P 1 -/ simp [m1]
  --> a : ∫ (x : ℝ), (fun x => x ^ n * h1 s (x - P)) x = m1 (s / 2) P n
  --> b : ∫ (x : ℝ), (fun x => x ^ (n + 1) * h1 s (x - P)) x = m1 (s / 2) P (n + 1)
  --> ⊢ ∫ (x : ℝ), (fun x => x ^ (n + 2) * h1 s (x - P)) x = m1 (s / 2) P (n + 2)
  | more n a b => rw [r, m1, b, Nat.add_sub_cancel, a]; push_cast; /-> ⊢ P * m1 (s / 2) P (n + 1) + (↑n + 1) * (s / 2) * m1 (s / 2) P n = P * m1 (s / 2) P (n + 1) + (↑n + 1) * (s / 2) * m1 (s / 2) P n -/ ring
lemma H_poly (h : 0 < s) (P : Space) (L : List (ℝ × ℕ × ℕ × ℕ)) :
    HI (fun x : Space => (L.map fun t => t.1 * (x 0 ^ t.2.1 * x 1 ^ t.2.2.1 * x 2 ^ t.2.2.2)).sum * H s P x)
      (L.map fun t => t.1 * (m1 (s / 2) (P 0) t.2.1 * m1 (s / 2) (P 1) t.2.2.1 * m1 (s / 2) (P 2) t.2.2.2)).sum := by
  induction L with
  --> ⊢ HI (fun x => (List.map … []).sum * H s P x) (List.map … []).sum
  | nil => simp [HI]
  | cons t L ih =>
    --> t : ℝ × ℕ × ℕ × ℕ
    --> ih : HI (fun x => (List.map (fun t => t.1 * (x.ofLp 0 ^ t.2.1 * x.ofLp 1 ^ t.2.2.1 * x.ofLp 2 ^ t.2.2.2)) L).sum * H s P x) (List.map (fun t => t.1 * (m1 (s / 2) (P.ofLp 0) t.2.1 * m1 (s / 2) (P.ofLp 1) t.2.2.1 * m1 (s / 2) (P.ofLp 2) t.2.2.2)) L).sum
    --> ⊢ HI (fun x => (List.map … (t :: L)).sum * H s P x) (List.map … (t :: L)).sum
    refine (((HI.prod3 fun d => h1_mom h (P d) (![t.2.1, t.2.2.1, t.2.2.2] d)).smul t.1).add ih).cg (fun x => ?_) ?_
    --> x : Space
    --> ⊢ … = t.1 * ∏ d, x.ofLp d ^ ![t.2.1, t.2.2.1, t.2.2.2] d * h1 s (x.ofLp d - P.ofLp d) + (List.map (fun t => t.1 * (x.ofLp 0 ^ t.2.1 * x.ofLp 1 ^ t.2.2.1 * x.ofLp 2 ^ t.2.2.2)) L).sum * H s P x
    · simp [H_prod h, Fin.prod_univ_three]; ring
    --> ⊢ … = t.1 * ∏ d, m1 (s / 2) (P.ofLp d) (![t.2.1, t.2.2.1, t.2.2.2] d) + (List.map (fun t => t.1 * (m1 (s / 2) (P.ofLp 0) t.2.1 * m1 (s / 2) (P.ofLp 1) t.2.2.1 * m1 (s / 2) (P.ofLp 2) t.2.2.2)) L).sum
    · simp [Fin.prod_univ_three]
lemma H_one (h : 0 < s) (P : Space) : HI (H s P) 1 := by simpa [m1] using H_poly h P [(1, 0, 0, 0)]
lemma H_two (ha : 0 < a) (hb : 0 < b) (A B : Space) : HI (fun x => H a A x * H b B x) (hk (a + b) (d2 A B)) :=
  ((H_one (by positivity) _).smul _).cg (H_mul ha hb A B) (by ring)
def mo (k : ℕ) (v x y z : ℝ) : ℝ :=
  if k = 0 then 1 else if k = 1 then x else if k = 2 then y else if k = 3 then z else if k = 4 then x * x + v else if k = 5 then y * y + v
  else if k = 6 then z * z + v else if k = 7 then x * y else if k = 8 then x * z else if k = 9 then y * z
  else if k = 10 then x * (x * x + y * y + z * z + 5 * v) else if k = 11 then y * (x * x + y * y + z * z + 5 * v)
  else if k = 12 then z * (x * x + y * y + z * z + 5 * v) else (x * x + y * y + z * z + 5 * v) ^ 2 - 10 * v * v
def mu (k : ℕ) (v : ℝ) (x : Space) : ℝ := mo k v (x 0) (x 1) (x 2)
lemma H_mu (h : 0 < s) (P : Space) (k) (hk : k < 14) : HI (fun x => mu k 0 x * H s P x) (mu k (s / 2) P) := by
  have := H_poly h P ([[(1,0,0,0)], [(1,1,0,0)], [(1,0,1,0)], [(1,0,0,1)], [(1,2,0,0)], [(1,0,2,0)], [(1,0,0,2)], [(1,1,1,0)], [(1,1,0,1)], [(1,0,1,1)],
    [(1,3,0,0),(1,1,2,0),(1,1,0,2)], [(1,2,1,0),(1,0,3,0),(1,0,1,2)], [(1,2,0,1),(1,0,2,1),(1,0,0,3)],
    [(1,4,0,0),(1,0,4,0),(1,0,0,4),(2,2,2,0),(2,2,0,2),(2,0,2,2)]].getD k [])
  refine this.cg (fun x => ?_) ?_ <;> clear this
  --> x : Space  ⊢ (long)
  · congr 1; interval_cases k <;> simp [mu, mo] <;> ring
  · interval_cases k <;> simp [mu, mo, m1] <;> ring
lemma H_d2 (h : 0 < s) (P A B : Space) (p q p' q' : ℝ) : HI (fun x => (p - q * d2 x A) * (p' - q' * d2 x B) * H s P x)
    ((p - q * (d2 P A + 3 / 2 * s)) * (p' - q' * (d2 P B + 3 / 2 * s)) + q * q' * s * (d2 P A + d2 P B - d2 A B + 3 / 2 * s)) := by
  let u := p - q * (A 0 ^ 2 + A 1 ^ 2 + A 2 ^ 2)
  let v := p' - q' * (B 0 ^ 2 + B 1 ^ 2 + B 2 ^ 2)
  let l (d) := 2 * (v * q * A d + u * q' * B d)
  let m (d e) := 4 * q * q' * (A d * B e + A e * B d)
  let n (d) := -2 * q * q' * (A d + B d)
  let w := u * q' + v * q
  have := HI.sum (range 14) fun k hk => (H_mu h P k (mem_range.1 hk)).smul
    ([u * v, l 0, l 1, l 2, m 0 0 / 2 - w, m 1 1 / 2 - w, m 2 2 / 2 - w, m 0 1, m 0 2, m 1 2, n 0, n 1, n 2, q * q'].getD k 0)
  --> this : HI (fun x => ∑ i ∈ range 14, [u * v, l 0, l 1, l 2, m 0 0 / 2 - w, m 1 1 / 2 - w, m 2 2 / 2 - w, m 0 1, m 0 2, m 1 2, n 0, n 1, n 2, q * q'].getD i 0 * (mu i 0 x * H s P x)) (∑ i ∈ range 14, [u * v, l 0, l 1, l 2, m 0 0 / 2 - w, m 1 1 / 2 - w, m 2 2 / 2 - w, m 0 1, m 0 2, m 1 2, n 0, n 1, n 2, q * q'].getD i 0 * mu i (s / 2) P)
  refine this.cg (fun x => ?_) ?_ <;> clear this <;> simp [sum_range_succ, mu, mo, u, v, l, m, n, w, d2] <;> ring

def ev (d : Fin 3) : Space := EuclideanSpace.single d 1
def pd (d : Fin 3) (f : Space → ℝ) (x : Space) : ℝ := fderiv ℝ f x (ev d)
@[fun_prop] lemma co_cd (d : Fin 3) {n} : ContDiff ℝ n (fun x : Space => x d) := (EuclideanSpace.proj d : Space →L[ℝ] ℝ).contDiff
@[fun_prop] lemma H_cd (s A) {n} : ContDiff ℝ n (H s A) := by unfold H hk d2; /-> ⊢ ContDiff ℝ n fun x => rexp (-((x.ofLp 0 - A.ofLp 0) ^ 2 + (x.ofLp 1 - A.ofLp 1) ^ 2 + (x.ofLp 2 - A.ofLp 2) ^ 2) / s) / (π * s * √(π * s)) -/ fun_prop
@[fun_prop] lemma H_ct (s A) : Continuous (H s A) := (H_cd s A (n := 0)).continuous
lemma pd_line {f : Space → ℝ} (h : Differentiable ℝ f) (d x) (t : ℝ) : HasDerivAt (fun t : ℝ => f (x + t • ev d)) (pd d f (x + t • ev d)) t := by
  have := ((hasDerivAt_id' t).smul_const (ev d)).const_add x
  rw [one_smul] at this
  exact (h _).hasFDerivAt.comp_hasDerivAt t this
lemma pd_of {f : Space → ℝ} (h : Differentiable ℝ f) {d x v} (k : HasDerivAt (fun t : ℝ => f (x + t • ev d)) v 0) : pd d f x = v := by
  simpa using (pd_line h d x 0).unique k
lemma H_df (s A) : Differentiable ℝ (H s A) := (H_cd s A (n := 1)).differentiable one_ne_zero
lemma pd_H (s A d x) : pd d (H s A) x = -2 / s * ((x d - A d) * H s A x) := by
  refine pd_of (H_df s A) ?_
  --> ⊢ HasDerivAt (fun t => H s A (x + t • ev d)) (-2 / s * ((x.ofLp d - A.ofLp d) * H s A x)) 0
  have (t : ℝ) : d2 (x + t • ev d) A = d2 x A + (2 * (x d - A d) + t) * t := by fin_cases d <;> simp [d2, ev] <;> ring
  simp only [H, hk, this]
  --> ⊢ HasDerivAt (fun t => rexp (-(d2 x A + (2 * (x.ofLp d - A.ofLp d) + t) * t) / s) / (π * s * √(π * s))) (-2 / s * ((x.ofLp d - A.ofLp d) * (rexp (-d2 x A / s) / (π * s * √(π * s))))) 0
  refine (((((((hasDerivAt_id' 0).const_add _).fun_mul (hasDerivAt_id' 0)).const_add _).fun_neg.div_const s).exp).div_const _).congr_deriv ?_
  --> ⊢ rexp (-(d2 x A + (2 * (x.ofLp d - A.ofLp d) + 0) * 0) / s) * (-(1 * 0 + (2 * (x.ofLp d - A.ofLp d) + 0) * 1) / s) / (π * s * √(π * s)) = -2 / s * …
  simp; /-> ⊢ rexp (-d2 x A / s) * (-(2 * (x.ofLp d - A.ofLp d)) / s) / (π * s * √(π * s)) = … -/ ring
lemma pd_mul {f g : Space → ℝ} (h : Differentiable ℝ f) (k : Differentiable ℝ g) (d x) : pd d (fun x => f x * g x) x = pd d f x * g x + f x * pd d g x := by
  simp [pd, fderiv_fun_mul (h x) (k x)]; ring
lemma pd_smul {f : Space → ℝ} (h : Differentiable ℝ f) (c : ℝ) (d x) : pd d (fun x => c * f x) x = c * pd d f x := by
  simp [pd, fderiv_const_mul (h x)]
lemma pd_add {f g : Space → ℝ} (h : Differentiable ℝ f) (k : Differentiable ℝ g) (d x) : pd d (fun x => f x + g x) x = pd d f x + pd d g x := by
  simp [pd, fderiv_fun_add (h x) (k x)]
lemma pd_co (d x) (c : ℝ) : pd d (fun x => x d - c) x = 1 := by
  refine pd_of (by fun_prop) ?_
  simpa [ev] using ((hasDerivAt_id' (0:ℝ)).const_add (x d)).sub_const c
lemma H_dm' (h : 0 < s) (A : Space) (d) (n : ℕ) : Dm wt fun x => (x d - A d) ^ n * H s A x := by
  refine ⟨by fun_prop, exp (‖A‖ + s * (n + 1) ^ 2 / 4) / (π * s * √(π * s)), by positivity, fun x => ?_⟩
  --> x : Space
  --> ⊢ |(fun x => (x.ofLp d - A.ofLp d) ^ n * H s A x) x| ≤ rexp (‖A‖ + s * (↑n + 1) ^ 2 / 4) / (π * s * √(π * s)) * wt x
  have a : |x d - A d| ≤ exp ‖x - A‖ := (PiLp.norm_apply_le (x - A) d).trans (by linarith [add_one_le_exp ‖x - A‖])
  rw [abs_mul, abs_pow, abs_of_pos (show 0 < H s A x from hk_pos h _)]
  --> ⊢ |x.ofLp d - A.ofLp d| ^ n * H s A x ≤ rexp (‖A‖ + s * (↑n + 1) ^ 2 / 4) / (π * s * √(π * s)) * wt x
  refine (mul_le_mul_of_nonneg_right (pow_le_pow_left₀ (abs_nonneg _) a n) (hk_pos h _).le).trans ?_
  --> ⊢ rexp ‖x - A‖ ^ n * hk s (d2 x A) ≤ rexp (‖A‖ + s * (↑n + 1) ^ 2 / 4) / (π * s * √(π * s)) * wt x
  simp only [H, hk, wt, d2_eq]
  --> ⊢ rexp ‖x - A‖ ^ n * (rexp (-‖x - A‖ ^ 2 / s) / (π * s * √(π * s))) ≤ … * rexp (-‖x‖)
  rw [← exp_nat_mul, div_mul_eq_mul_div, ← mul_div_assoc, ← exp_add, ← exp_add]
  --> ⊢ rexp (↑n * ‖x - A‖ + -‖x - A‖ ^ 2 / s) / (π * s * √(π * s)) ≤ rexp (‖A‖ + s * (↑n + 1) ^ 2 / 4 + -‖x‖) / (π * s * √(π * s))
  gcongr exp ?_ / _
  --> ⊢ ↑n * ‖x - A‖ + -‖x - A‖ ^ 2 / s ≤ ‖A‖ + s * (↑n + 1) ^ 2 / 4 + -‖x‖
  have : 0 ≤ (‖x - A‖ - s * (n + 1) / 2) ^ 2 / s := by positivity
  rw [show (‖x - A‖ - s * (n + 1) / 2) ^ 2 / s = ‖x - A‖ ^ 2 / s - (n + 1) * ‖x - A‖ + s * (n + 1) ^ 2 / 4 by field_simp; ring] at this
  --> this : 0 ≤ ‖x - A‖ ^ 2 / s - (↑n + 1) * ‖x - A‖ + s * (↑n + 1) ^ 2 / 4
  rw [neg_div]; /-> ⊢ ↑n * ‖x - A‖ + -(‖x - A‖ ^ 2 / s) ≤ ‖A‖ + s * (↑n + 1) ^ 2 / 4 + -‖x‖ -/ linarith [norm_sub_norm_le x A]
lemma H_dm (h : 0 < s) (A : Space) : Dm wt (H s A) := by simpa using H_dm' h A 0 0

structure Nice (f : Space → ℝ) : Prop where
  cd : ContDiff ℝ (⊤ : ℕ∞) f
  dm : Dm wt f
  dd : ∀ d, Dm wt (pd d f)
section
variable {f g : Space → ℝ}
lemma Nice.df (h : Nice f) : Differentiable ℝ f := h.cd.differentiable (by simp)
lemma Nice.dc (h : Nice f) (d) : Continuous (pd d f) := (h.cd.continuous_fderiv (by simp)).clm_apply continuous_const
lemma Nice.add (h : Nice f) (k : Nice g) : Nice fun x => f x + g x :=
  ⟨h.cd.add k.cd, h.dm.add k.dm, fun d => by rw [funext (pd_add h.df k.df d)]; /-> ⊢ Dm wt fun x => pd d f x + pd d g x -/ exact (h.dd d).add (k.dd d)⟩
lemma Nice.smul (h : Nice f) (c : ℝ) : Nice fun x => c * f x :=
  ⟨contDiff_const.mul h.cd, h.dm.smul c, fun d => by rw [funext (pd_smul h.df c d)]; /-> ⊢ Dm wt fun x => c * pd d f x -/ exact (h.dd d).smul c⟩
lemma Nice.sum {ι : Type} (s : Finset ι) {F : ι → Space → ℝ} (h : ∀ i ∈ s, Nice (F i)) : Nice fun x => ∑ i ∈ s, F i x := by
  classical
  induction s using Finset.induction with
  --> h : ∀ i ∈ ∅, Nice (F i)  ⊢ Nice fun x => ∑ i ∈ ∅, F i x
  | empty => exact ⟨contDiff_const, Dm.zero, fun d => by unfold pd; /-> d : Fin 3  ⊢ Dm wt fun x => (fderiv ℝ (fun x => ∑ i ∈ ∅, F i x) x) (ev d) -/ simpa using Dm.zero⟩
  --> a : ι;  ha : a ∉ s;  ih : (∀ i ∈ s, Nice (F i)) → Nice fun x => ∑ i ∈ s, F i x
  --> h : ∀ i ∈ insert a s, Nice (F i)  ⊢ Nice fun x => ∑ i ∈ insert a s, F i x
  | insert a s ha ih => simp only [sum_insert ha]; /-> ⊢ Nice fun x => F a x + ∑ i ∈ s, F i x -/ exact (h a (by simp)).add (ih fun i hi => h i (by simp [hi]))
lemma H_nice (h : 0 < s) (A) : Nice (H s A) :=
  ⟨H_cd s A, H_dm h A, fun d => by rw [funext (pd_H s A d)]; /-> ⊢ Dm wt fun x => -2 / s * ((x.ofLp d - A.ofLp d) * H s A x) -/ simpa using (H_dm' h A d 1).smul _⟩
lemma Nice.ibp (h : Nice f) (k : Nice g) (d) : ip f (pd d g) = - ip (pd d f) g :=
  integral_mul_fderiv_eq_neg_fderiv_mul_of_integrable ((h.dd d).hi k.dm).1 (h.dm.hi (k.dd d)).1 (h.dm.hi k.dm).1 (fun x _ => h.df x) (fun x _ => k.df x)
def TT (f g : Space → ℝ) : ℝ := ∫ x, ∑ d, 1 / 2 * (pd d f x * pd d g x)
lemma TT_comm (f g) : TT f g = TT g f := by simp only [TT, mul_comm]
lemma Nice.tt' (h : Nice f) (k : Nice g) : HI (fun x => ∑ d, 1 / 2 * (pd d f x * pd d g x)) (∑ d, 1 / 2 * ip (pd d f) (pd d g)) :=
  HI.sum _ fun d _ => ((h.dd d).hi (k.dd d)).smul _
lemma Nice.tt (h : Nice f) (k : Nice g) : HI (fun x => ∑ d, 1 / 2 * (pd d f x * pd d g x)) (TT f g) := HI.of (h.tt' k).1
def TH (s : ℝ) (A x : Space) : ℝ := (3 / s - 2 / s ^ 2 * d2 x A) * H s A x
lemma TH_eq (s A x) : TH s A x = ∑ d, 1 / s * (H s A x + -2 / s * ((x d - A d) ^ 2 * H s A x)) := by
  simp only [TH, d2, Fin.sum_univ_three]; /-> ⊢ (3 / s - 2 / s ^ 2 * ((x.ofLp 0 - A.ofLp 0) ^ 2 + (x.ofLp 1 - A.ofLp 1) ^ 2 + (x.ofLp 2 - A.ofLp 2) ^ 2)) * H s A x = 1 / s * (H s A x + -2 / s * ((x.ofLp 0 - A.ofLp 0) ^ 2 * H s A x)) + 1 / s * (H s A x + -2 / s * ((x.ofLp 1 - A.ofLp 1) ^ 2 * H s A x)) + 1 / s * (H s A x + -2 / s * ((x.ofLp 2 - A.ofLp 2) ^ 2 * H s A x)) -/ ring
lemma TH_dm (h : 0 < s) (A) : Dm wt (TH s A) := by
  rw [funext (TH_eq s A)]; /-> ⊢ Dm wt fun x => ∑ d, 1 / s * (H s A x + -2 / s * ((x.ofLp d - A.ofLp d) ^ 2 * H s A x)) -/ exact Dm.sum _ fun d _ => ((H_dm h A).add ((H_dm' h A d 2).smul _)).smul _
lemma TT_H (h : 0 < s) (A) (k : Nice g) : TT (H s A) g = ip (TH s A) g := by
  have e (d) : pd d (fun x => (x d - A d) * H s A x) = fun x => H s A x + -2 / s * ((x d - A d) ^ 2 * H s A x) := by
    ext x; rw [pd_mul (by fun_prop) (H_df s A), pd_co, pd_H]; /-> x : Space  ⊢ 1 * H s A x + (x.ofLp d - A.ofLp d) * (-2 / s * ((x.ofLp d - A.ofLp d) * H s A x)) = … -/ ring
  have n (d) : Nice fun x => (x d - A d) * H s A x := by
    refine ⟨by fun_prop, by simpa using H_dm' h A d 1, fun c => ?_⟩
    --> c : Fin 3  ⊢ Dm wt (pd c fun x => (x.ofLp d - A.ofLp d) * H s A x)
    by_cases hc : c = d
    --> hc : c = d
    · rw [hc, e]; /-> ⊢ Dm wt fun x => H s A x + -2 / s * ((x.ofLp d - A.ofLp d) ^ 2 * H s A x) -/ exact (H_dm h A).add ((H_dm' h A d 2).smul _)
    --> hc : ¬c = d
    have z (x) : pd c (fun x => x d - A d) x = 0 := pd_of (by fun_prop) (by simpa [ev, Ne.symm hc] using hasDerivAt_const (0:ℝ) (x d))
    have : pd c (fun x => (x d - A d) * H s A x) = fun x => -2 / s / hk (2 * s + 2 * s) (d2 A A) * (((x d - A d) ^ 1 * H (2 * s) A x) * ((x c - A c) ^ 1 * H (2 * s) A x)) := by
      ext x; rw [pd_mul (by fun_prop) (H_df s A), z, pd_H, mul_mul_mul_comm _ (H _ _ _), H_mul (by positivity) (by positivity),
        show 2 * s * (2 * s) / (2 * s + 2 * s) = s by field_simp; ring, show mid (2 * s) (2 * s) A A = A by ext d; simp only [mid]; /-> hc : ¬c = d✝;  z : ∀ (x : Space), pd c (fun x => x.ofLp d✝ - A.ofLp d✝) x = 0;  x : Space  ⊢ (2 * s * A.ofLp d + 2 * s * A.ofLp d) / (2 * s + 2 * s) = A.ofLp d -/ field_simp]
      --> x : Space
      --> ⊢ 0 * H s A x + (x.ofLp d - A.ofLp d) * (-2 / s * ((x.ofLp c - A.ofLp c) * H s A x)) = … * ((x.ofLp d - A.ofLp d) ^ 1 * (x.ofLp c - A.ofLp c) ^ 1 * (hk (2 * s + 2 * s) (d2 A A) * H s A x))
      have := hk_pos (show 0 < 2 * s + 2 * s by positivity) (d2 A A)
      --> this : 0 < hk (2 * s + 2 * s) (d2 A A)
      generalize hk _ _ = w at *
      --> w : ℝ;  this : 0 < w  ⊢ … = -2 / s / w * (… * (w * H s A x))
      field_simp; /-> ⊢ H s A x * (0 * s + -((x.ofLp d - A.ofLp d) * 2 * (x.ofLp c - A.ofLp c))) = -(H s A x * (x.ofLp d - A.ofLp d) * 2 * (x.ofLp c - A.ofLp c)) -/ ring
    rw [this]; /-> ⊢ Dm wt fun x => -2 / s / hk (2 * s + 2 * s) (d2 A A) * ((x.ofLp d - A.ofLp d) ^ 1 * H (2 * s) A x * ((x.ofLp c - A.ofLp c) ^ 1 * H (2 * s) A x)) -/ exact (((H_dm' (by positivity) A d 1).mono wt_le).bmul (H_dm' (by positivity) A c 1)).smul _
  rw [TT, ((H_nice h A).tt' k).2]
  --> ⊢ ∑ d, 1 / 2 * ip (pd d (H s A)) (pd d g) = ip (TH s A) g
  refine ((HI.sum univ fun d _ => (((n d).dd d).hi k.dm).smul (1 / s)).cg (fun x => ?_) (sum_congr rfl fun d _ => ?_)).2.symm
  --> x : Space  ⊢ TH s A x * g x = ∑ i, 1 / s * (pd i (fun x => (x.ofLp i - A.ofLp i) * H s A x) x * g x)
  · simp only [e, TH_eq, sum_mul, mul_assoc]
  --> d : Fin 3;  x✝ : d ∈ univ
  --> ⊢ 1 / 2 * ip (pd d (H s A)) (pd d g) = 1 / s * ip (pd d fun x => (x.ofLp d - A.ofLp d) * H s A x) g
  · rw [← neg_neg (ip _ g), ← (n d).ibp k]; simp only [ip, pd_H, mul_assoc (-2 / s), integral_const_mul]; /-> ⊢ 1 / 2 * (-2 / s * ∫ (a : Space), (a.ofLp d - A.ofLp d) * H s A a * pd d g a) = 1 / s * -∫ (x : Space), (x.ofLp d - A.ofLp d) * H s A x * pd d g x -/ ring
lemma TT_sum {ι : Type} (s : Finset ι) (c : ι → ℝ) {F : ι → Space → ℝ} (h : ∀ i, Nice (F i)) (k : Nice g) :
    TT (fun x => ∑ i ∈ s, c i * F i x) g = ∑ i ∈ s, c i * TT (F i) g := by
  refine ((HI.sum s fun i _ => ((h i).tt k).smul (c i)).cg (fun x => ?_) rfl).2
  --> x : Space
  --> ⊢ ∑ d, 1 / 2 * (pd d (fun x => ∑ i ∈ s, c i * F i x) x * pd d g x) = ∑ i ∈ s, c i * ∑ d, 1 / 2 * (pd d (F i) x * pd d g x)
  have this (d) : pd d (fun x => ∑ i ∈ s, c i * F i x) x = ∑ i ∈ s, c i * pd d (F i) x := by
    simp only [← pd_smul (h _).df]; rw [pd, fderiv_fun_sum fun i _ => ((h i).smul (c i)).df x]; /-> ⊢ (∑ i ∈ s, fderiv ℝ (fun x => c i * F i x) x) (ev d) = ∑ x_1 ∈ s, pd d (fun x => c x_1 * F x_1 x) x -/ simp [pd]
  simp only [this, mul_sum, sum_mul]; rw [sum_comm]; congr! 2; /-> x✝¹ : ι;  a✝¹ : x✝¹ ∈ s;  x✝ : Fin 3;  a✝ : x✝ ∈ univ  ⊢ 1 / 2 * (c x✝¹ * pd x✝ (F x✝¹) x * pd x✝ g x) = c x✝¹ * (1 / 2 * (pd x✝ (F x✝¹) x * pd x✝ g x)) -/ ring
end

lemma erf_deriv (x) : HasDerivAt erf (2 / √π * exp (-x ^ 2)) x := …  -- left out, as it's much like another proof
@[fun_prop] lemma erf_ct : Continuous erf := continuous_iff_continuousAt.2 fun x => (erf_deriv x).continuousAt
lemma erf_top : Tendsto erf atTop (𝓝 1) := by
  have := (intervalIntegral_tendsto_integral_Ioi (μ := volume) 0 (integrable_exp_neg_mul_sq one_pos).integrableOn tendsto_id).const_mul (2 / √π)
  rw [integral_gaussian_Ioi, div_one, show 2 / √π * (√π / 2) = 1 by field_simp] at this
  unfold erf; simpa using this
lemma erf_h1 (h : 0 < s) (x) : HasDerivAt (fun x => erf (x / √s) / 2) (h1 s x) x := by
  refine (((erf_deriv _).comp x ((hasDerivAt_id' x).div_const √s)).div_const 2).congr_deriv ?_
  --> ⊢ 2 / √π * rexp (-(x / √s) ^ 2) * (1 / √s) / 2 = h1 s x
  rw [h1, div_pow, sq_sqrt h.le, sqrt_mul pi_pos.le, neg_div]; /-> ⊢ 2 / √π * rexp (-(x ^ 2 / s)) * (1 / √s) / 2 = rexp (-(x ^ 2 / s)) / (√π * √s) -/ ring
def ci (s l u x : ℝ) : ℝ := erf ((u - x) / √s) / 2 - erf ((l - x) / √s) / 2
def iv (l u : ℝ) : ℝ → ℝ := (Set.Ioc l u).indicator fun _ => 1
lemma iv_hi {f F : ℝ → ℝ} {l u : ℝ} (h : l ≤ u) (c : Continuous f) (d : ∀ x, HasDerivAt F (f x) x) : HI (fun x => iv l u x * f x) (F u - F l) := by
  have : (fun x => iv l u x * f x) = (Set.Ioc l u).indicator f := by ext x; /-> x : ℝ  ⊢ iv l u x * f x = (Set.Ioc l u).indicator f x -/ simp [iv, Set.indicator]
  rw [this]; refine ⟨c.integrableOn_Ioc.integrable_indicator measurableSet_Ioc, ?_⟩
  --> ⊢ ∫ (x : ℝ), (Set.Ioc l u).indicator f x = F u - F l
  rw [integral_indicator measurableSet_Ioc, ← intervalIntegral.integral_of_le h]
  --> ⊢ ∫ (x : ℝ) in l..u, f x = F u - F l
  exact intervalIntegral.integral_eq_sub_of_hasDerivAt (fun x _ => d x) (c.intervalIntegrable _ _)
def bx (l u : Fin 3 → ℝ) (x : Space) : ℝ := ∏ d, iv (l d) (u d) (x d)
lemma bx_H (h : 0 < s) {l u : Fin 3 → ℝ} (k : ∀ d, l d < u d) (A) : HI (fun x => bx l u x * H s A x) (∏ d, ci s (l d) (u d) (A d)) :=
  (HI.prod3 fun d => iv_hi (f := fun x => h1 s (x - A d)) (k d).le (by unfold h1; fun_prop) fun x => (erf_h1 h (x - A d)).comp_sub_const x (A d)).cg
    (fun x => by rw [H_prod h, bx, prod_mul_distrib]) rfl
def Ph (s t : ℝ) : ℝ := t * (erf (t / √s) / 2) + s / 2 * h1 s t
def cc (s l u l' u' : ℝ) : ℝ := if s = 0 then max (min u u' - max l l') 0 else (Ph s (l' - u) - Ph s (u' - u)) - (Ph s (l' - l) - Ph s (u' - l))
def Ez (s : ℝ) (g : Space → ℝ) (x : Space) : ℝ := if s = 0 then g x else ∫ y, g y * H s x y
lemma Ez_H (h : 0 ≤ s) (ha : 0 < a) (A) : Ez s (H a A) = H (a + s) A := by
  ext x; unfold Ez; split_ifs with z
  --> x : Space;  z : s = 0  ⊢ H a A x = H (a + s) A x
  · simp [z]
  --> x : Space;  z : ¬s = 0  ⊢ ∫ (y : Space), H a A y * H s x y = H (a + s) A x
  · rw [(H_two ha (h.lt_of_ne' z) A x).2, d2_comm]; /-> ⊢ hk (a + s) (d2 x A) = H (a + s) A x -/ rfl
lemma bx_bx (h : 0 ≤ s) {l u l' u' : Fin 3 → ℝ} (k : ∀ d, l d < u d) (k' : ∀ d, l' d < u' d) : ip (bx l u) (Ez s (bx l' u')) = ∏ d, cc s (l d) (u d) (l' d) (u' d) := by
  unfold ip Ez cc; split_ifs with z
  --> z : s = 0  ⊢ ∫ (x : Space), bx l u x * bx l' u' x = ∏ x, max (min (u x) (u' x) - max (l x) (l' x)) 0
  · simp only [bx, ← prod_mul_distrib]
    --> ⊢ ∫ (x : Space), ∏ x_1, iv (l x_1) (u x_1) (x.ofLp x_1) * iv (l' x_1) (u' x_1) (x.ofLp x_1) = …
    refine (HI.prod3 (f := fun d x => iv (l d) (u d) x * iv (l' d) (u' d) x) fun d => ?_).2
    --> d : Fin 3
    --> ⊢ HI (fun x => iv (l d) (u d) x * iv (l' d) (u' d) x) (max (min (u d) (u' d) - max (l d) (l' d)) 0)
    simp only [iv, ← Set.inter_indicator_mul, Set.Ioc_inter_Ioc]
    --> ⊢ HI (fun x => (Set.Ioc (max (l d) (l' d)) (min (u d) (u' d))).indicator (fun j => 1 * 1) x) …
    exact ⟨continuous_const.integrableOn_Ioc.integrable_indicator measurableSet_Ioc, by rw [integral_indicator measurableSet_Ioc]; /-> ⊢ ∫ (x : ℝ) in Set.Ioc (max (l d) (l' d)) (min (u d) (u' d)), 1 * 1 = max … 0 -/ simp⟩
  --> z : ¬s = 0
  --> ⊢ ∫ (x : Space), bx l u x * ∫ (y : Space), bx l' u' y * H s x y = ∏ x, (Ph s (l' x - u x) - Ph s (u' x - u x) - (Ph s (l' x - l x) - Ph s (u' x - l x)))
  · have h := h.lt_of_ne' z
    --> h : 0 < s
    simp only [(bx_H h k' _).2]; simp only [bx, ← prod_mul_distrib]
    --> ⊢ ∫ (x : Space), ∏ x_1, iv (l x_1) (u x_1) (x.ofLp x_1) * ci s (l' x_1) (u' x_1) (x.ofLp x_1) = …
    have p (t) : HasDerivAt (Ph s) (erf (t / √s) / 2) t := by
      have := h1_deriv s 0 t; simp only [sub_zero] at this
      --> this : HasDerivAt (fun x => h1 s x) (-2 * t / s * h1 s t) t
      refine (((hasDerivAt_id' t).fun_mul (erf_h1 h t)).fun_add (this.const_mul (s / 2))).congr_deriv ?_
      --> ⊢ 1 * (erf (t / √s) / 2) + t * h1 s t + s / 2 * (-2 * t / s * h1 s t) = erf (t / √s) / 2
      field_simp; /-> ⊢ erf (t / √s) + t * 2 * h1 s t + -(t * 2 * h1 s t) = erf (t / √s) -/ ring
    refine (HI.prod3 fun d => iv_hi (f := ci s (l' d) (u' d)) (F := fun x => Ph s (l' d - x) - Ph s (u' d - x)) (k d).le (by unfold ci; fun_prop) fun x => ?_).2
    --> d : Fin 3;  x : ℝ  ⊢ HasDerivAt (fun x => Ph s (l' d - x) - Ph s (u' d - x)) (ci s (l' d) (u' d) x) x
    exact (((p _).comp_const_sub (l' d) x).fun_sub ((p _).comp_const_sub (u' d) x)).congr_deriv (by unfold ci; /-> ⊢ -(erf ((l' d - x) / √s) / 2) - -(erf ((u' d - x) / √s) / 2) = erf ((u' d - x) / √s) / 2 - erf ((l' d - x) / √s) / 2 -/ ring)

def Cs (s r : ℝ) : ℝ := ∫ t in Set.Ioi 0, π * hk (s + t) r
lemma Cs_pos (h : 0 ≤ s) {r : ℝ} (hr : 0 < r) : IntegrableOn (fun t => π * hk (s + t) (r ^ 2)) (Set.Ioi 0) ∧ Cs s (r ^ 2) = (if s = 0 then 1 else erf (r / √s)) / r := by
  let g (t : ℝ) := -(if s + t = 0 then 1 else erf (r / √(s + t))) / r
  have d (t) (ht : 0 < s + t) : HasDerivAt g (π * hk (s + t) (r ^ 2)) t := by
    have := (((erf_deriv _).comp t ((hasDerivAt_const t r).fun_div (((hasDerivAt_id' t).const_add s).sqrt ht.ne') (by positivity))).fun_neg).div_const r
    --> this : HasDerivAt (fun x => -(erf ∘ fun y => r / √(s + y)) x / r) (-(2 / √π * rexp (-(r / √(s + t)) ^ 2) * ((0 * √(s + t) - r * (1 / (2 * √(s + t)))) / √(s + t) ^ 2)) / r) t
    refine (this.congr_of_eventuallyEq ?_).congr_deriv ?_
    --> ⊢ g =ᶠ[𝓝 t] fun x => -(erf ∘ fun y => r / √(s + y)) x / r
    · filter_upwards [lt_mem_nhds (show -s < t by linarith)] with u hu
      --> u : ℝ;  hu : -s < u  ⊢ g u = -(erf ∘ fun y => r / √(s + y)) u / r
      simp [g, show s + u ≠ 0 by linarith]
    --> ⊢ -(2 / √π * rexp (-(r / √(s + t)) ^ 2) * ((0 * √(s + t) - r * (1 / (2 * √(s + t)))) / √(s + t) ^ 2)) / r = π * hk (s + t) (r ^ 2)
    · simp only [hk, div_pow, sq_sqrt ht.le, sqrt_mul pi_pos.le, neg_div]; field_simp; /-> ⊢ -(2 * 0 * √(s + t) ^ 2 - r) = r -/ ring
  have c : ContinuousWithinAt g (Set.Ici 0) 0 := by
    rcases h.eq_or_lt with rfl | h
    --> h : 0 ≤ 0;  d : ∀ (t : ℝ), 0 < 0 + t → HasDerivAt g (π * hk (0 + t) (r ^ 2)) t
    · rw [← continuousWithinAt_Ioi_iff_Ici]
      --> ⊢ ContinuousWithinAt g (Set.Ioi 0) 0
      have := ((erf_top.comp ((tendsto_sqrt_atTop.comp tendsto_inv_nhdsGT_zero).const_mul_atTop hr)).neg).div_const r
      --> this : Tendsto (fun a => -(erf ∘ fun x => r * ((fun x => √x) ∘ fun x => x⁻¹) x) a / r) (𝓝[>] 0) (𝓝 (-1 / r))
      rw [ContinuousWithinAt, show g 0 = -1 / r by simp [g]]
      --> ⊢ Tendsto g (𝓝[>] 0) (𝓝 (-1 / r))
      refine this.congr' ?_
      --> ⊢ (fun a => -(erf ∘ fun x => r * ((fun x => √x) ∘ fun x => x⁻¹) x) a / r) =ᶠ[𝓝[>] 0] g
      filter_upwards [self_mem_nhdsWithin] with u (hu : 0 < u)
      --> u : ℝ;  hu : 0 < u  ⊢ -(erf ∘ fun x => r * ((fun x => √x) ∘ fun x => x⁻¹) x) u / r = g u
      simp [g, hu.ne', div_eq_mul_inv]
    --> h : 0 < s
    · exact (d 0 (by linarith)).continuousAt.continuousWithinAt
  have l : Tendsto g atTop (𝓝 0) := by
    have := (((erf_ct.tendsto 0).comp ((tendsto_const_nhds (x := r)).div_atTop (tendsto_sqrt_atTop.comp (tendsto_atTop_add_const_left _ s tendsto_id)))).neg).div_const r
    --> this : Tendsto (fun a => -(erf ∘ fun x => r / ((fun x => √x) ∘ fun x => s + id x) x) a / r) atTop (𝓝 (-erf 0 / r))
    rw [show -erf 0 / r = 0 by simp [erf]] at this
    --> this : Tendsto (fun a => -(erf ∘ fun x => r / ((fun x => √x) ∘ fun x => s + id x) x) a / r) atTop (𝓝 0)
    refine this.congr' ?_
    --> ⊢ (fun a => -(erf ∘ fun x => r / ((fun x => √x) ∘ fun x => s + id x) x) a / r) =ᶠ[atTop] g
    filter_upwards [eventually_gt_atTop 0] with u hu
    --> u : ℝ;  hu : 0 < u  ⊢ -(erf ∘ fun x => r / ((fun x => √x) ∘ fun x => s + id x) x) u / r = g u
    simp [g, show s + u ≠ 0 by linarith]
  have d' (t) (ht : t ∈ Set.Ioi (0:ℝ)) := d t (by linarith [Set.mem_Ioi.1 ht])
  --> d' : ∀ t ∈ Set.Ioi 0, HasDerivAt g (π * hk (s + t) (r ^ 2)) t
  have p (t) (ht : t ∈ Set.Ioi (0:ℝ)) : 0 ≤ π * hk (s + t) (r ^ 2) := (mul_pos pi_pos (hk_pos (by linarith [Set.mem_Ioi.1 ht]) _)).le
  exact ⟨integrableOn_Ioi_deriv_of_nonneg c d' p l, by rw [Cs, integral_Ioi_of_hasDerivAt_of_nonneg c d' p l]; simp only [g, add_zero]; /-> ⊢ 0 - (-if s = 0 then 1 else erf (r / √s)) / r = (if s = 0 then 1 else erf (r / √s)) / r -/ ring⟩
lemma Cs_zero (h : 0 < s) : IntegrableOn (fun t => π * hk (s + t) 0) (Set.Ioi 0) ∧ Cs s 0 = 2 / √(π * s) := by
  have d (t) (ht : t ∈ Set.Ici (0:ℝ)) : HasDerivAt (fun t => -2 / √(π * (s + t))) (π * hk (s + t) 0) t := by
    have ht : 0 ≤ t := ht
    refine ((hasDerivAt_const t (-2:ℝ)).fun_div ((((hasDerivAt_id' t).const_add s).const_mul π).sqrt (by positivity)) (by positivity)).congr_deriv ?_
    --> ⊢ (0 * √(π * (s + t)) - -2 * (π * 1 / (2 * √(π * (s + t))))) / √(π * (s + t)) ^ 2 = π * hk (s + t) 0
    rw [sq_sqrt (by positivity)]; simp only [hk, neg_zero, zero_div, exp_zero]; field_simp; /-> ⊢ 0 * √(π * (s + t)) ^ 2 - -π = π -/ ring
  have l := (tendsto_const_nhds (x := (-2:ℝ))).div_atTop (tendsto_sqrt_atTop.comp ((tendsto_atTop_add_const_left _ s tendsto_id).const_mul_atTop pi_pos))
  --> l : Tendsto (fun x => -2 / ((fun x => √x) ∘ fun x => π * (s + id x)) x) atTop (𝓝 0)
  have p (t) (ht : t ∈ Set.Ioi (0:ℝ)) : 0 ≤ π * hk (s + t) 0 := (mul_pos pi_pos (hk_pos (by linarith [Set.mem_Ioi.1 ht]) _)).le
  exact ⟨integrableOn_Ioi_deriv_of_nonneg' d p l, by rw [Cs, integral_Ioi_of_hasDerivAt_of_nonneg' d p l]; simp only [add_zero]; /-> ⊢ 0 - -2 / √(π * s) = 2 / √(π * s) -/ ring⟩
lemma Cs_int (h : 0 < s) {r} (hr : 0 ≤ r) : IntegrableOn (fun t => π * hk (s + t) r) (Set.Ioi 0) := by
  rcases hr.eq_or_lt with rfl | hr
  --> hr : 0 ≤ 0  ⊢ IntegrableOn (fun t => π * hk (s + t) 0) (Set.Ioi 0) volume
  · exact (Cs_zero h).1
  --> hr : 0 < r
  · simpa only [sq_sqrt hr.le] using (Cs_pos h.le (sqrt_pos.2 hr)).1
lemma Cs_erf (h : 0 < s) {r} (hr : 0 < r) : Cs s r = erf √(r / s) / √r := by
  simpa only [sq_sqrt hr.le, if_neg h.ne', sqrt_div hr.le] using (Cs_pos h.le (sqrt_pos.2 hr)).2
lemma Cs_boys (h : 0 < s) {r} (hr : 0 ≤ r) : Cs s r = 2 / √(π * s) * boys 0 (r / s) := by
  rcases hr.eq_or_lt with rfl | hr
  --> hr : 0 ≤ 0  ⊢ Cs s 0 = 2 / √(π * s) * boys 0 (0 / s)
  · simp [(Cs_zero h).2, boys]
  --> hr : 0 < r
  have := intervalIntegral.mul_integral_comp_mul_left (a := 0) (b := 1) (f := fun t => exp (-t ^ 2)) (c := √(r / s))
  --> this : √(r / s) * ∫ (x : ℝ) in 0..1, rexp (-(√(r / s) * x) ^ 2) = ∫ (x : ℝ) in √(r / s) * 0..√(r / s) * 1, rexp (-x ^ 2)
  simp only [mul_zero, mul_one, mul_pow, sq_sqrt (div_pos hr h).le] at this
  --> this : √(r / s) * ∫ (x : ℝ) in 0..1, rexp (-(r / s * x ^ 2)) = ∫ (x : ℝ) in 0..√(r / s), rexp (-x ^ 2)
  rw [Cs_erf h hr, erf, ← this, boys, sqrt_mul pi_pos.le, sqrt_div hr.le]
  simp only [mul_zero, pow_zero, one_mul, neg_mul]
  --> ⊢ … = 2 / (√π * √s) * ∫ (t : ℝ) in 0..1, rexp (-(r / s * t ^ 2))
  generalize (∫ t in (0:ℝ)..1, exp (-(r / s * t ^ 2))) = w
  --> w : ℝ  ⊢ 2 / √π * (√r / √s * w) / √r = 2 / (√π * √s) * w
  field_simp
lemma H_Cs (ha : 0 < a) (h : 0 ≤ s) (A R : Space) : HI (fun x => H a A x * Cs s (d2 x R)) (Cs (a + s) (d2 A R)) := by
  have k (t) (ht : t ∈ Set.Ioi (0:ℝ)) : HI (fun x => H a A x * (π * hk (s + t) (d2 x R))) (π * hk (a + s + t) (d2 A R)) :=
    ((H_two ha (b := s + t) (by linarith [Set.mem_Ioi.1 ht]) A R).smul π).cg (fun x => by unfold H; ring) (by rw [add_assoc])
  have i : Integrable (Function.uncurry fun (x : Space) (t : ℝ) => H a A x * (π * hk (s + t) (d2 x R))) (volume.prod (volume.restrict (Set.Ioi 0))) := by
    refine (integrable_prod_iff' (Measurable.aestronglyMeasurable (by unfold Function.uncurry H hk d2; fun_prop))).2 ⟨?_, ?_⟩
    --> ⊢ ∀ᵐ (y : ℝ) ∂volume.restrict (Set.Ioi 0), Integrable (fun x => Function.uncurry (fun x t => H a A x * (π * hk (s + t) (d2 x R))) (x, y)) volume
    · filter_upwards [ae_restrict_mem measurableSet_Ioi] with t ht using (k t ht).1
    --> ⊢ Integrable (fun y => ∫ (x : Space), ‖Function.uncurry (fun x t => H a A x * (π * hk (s + t) (d2 x R))) (x, y)‖) (volume.restrict (Set.Ioi 0))
    · refine (Cs_int (s := a + s) (by positivity) (d2_nn A R)).congr_fun (fun t ht => ?_) measurableSet_Ioi
      --> t : ℝ;  ht : t ∈ Set.Ioi 0
      --> ⊢ (fun t => π * hk (a + s + t) (d2 A R)) t = ∫ (x : Space), ‖Function.uncurry … (x, t)‖
      refine ((k t ht).cg (fun x => ?_) rfl).2.symm
      --> x : Space  ⊢ … = H a A x * (π * hk (s + t) (d2 x R))
      exact norm_of_nonneg (mul_pos (hk_pos ha _) (mul_pos pi_pos (hk_pos (by linarith [Set.mem_Ioi.1 ht]) _))).le
  simp only [Cs, ← integral_const_mul]
  --> ⊢ HI (fun x => ∫ (a_1 : ℝ) in Set.Ioi 0, H a A x * (π * hk (s + a_1) (d2 x R))) (∫ (t : ℝ) in Set.Ioi 0, π * hk (a + s + t) (d2 A R))
  exact ⟨i.integral_prod_left, (integral_integral_swap i).trans (setIntegral_congr_fun measurableSet_Ioi fun t ht => (k t ht).2)⟩
lemma H_coul (ha : 0 < a) (A R : Space) : HI (fun x => H a A x * (1 / ‖x - R‖)) (Cs a (d2 A R)) := by
  have := H_Cs ha le_rfl A R
  --> this : HI (fun x => H a A x * Cs 0 (d2 x R)) (Cs (a + 0) (d2 A R))
  have e : (fun x => H a A x * Cs 0 (d2 x R)) =ᵐ[volume] fun x => H a A x * (1 / ‖x - R‖) := by
    filter_upwards [Measure.ae_ne volume R] with x hx
    --> x : Space;  hx : x ≠ R  ⊢ H a A x * Cs 0 (d2 x R) = H a A x * (1 / ‖x - R‖)
    rw [d2_eq, (Cs_pos le_rfl (norm_pos_iff.2 (sub_ne_zero.2 hx))).2]; /-> ⊢ H a A x * ((if 0 = 0 then 1 else erf (‖x - R‖ / √0)) / ‖x - R‖) = H a A x * (1 / ‖x - R‖) -/ simp
  exact ⟨this.1.congr e, by rw [← integral_congr_ae e, this.2, add_zero]⟩
end Q
end

noncomputable section
namespace Q
open MeasureTheory Finset Real Filter Topology
open scoped FourierTransform RealInnerProductSpace Convolution

def BI (f : Space → ℝ) : Prop := Dm (fun _ => 1) f ∧ Integrable f
def FT (f : Space → ℝ) : Space → ℂ := 𝓕 fun x => (f x : ℂ)
section
variable {f g : Space → ℝ} {s : ℝ}
lemma Dm.bi (h : Dm wt f) : BI f := ⟨h.mono wt_le, h.int wt_int⟩
lemma Dm.mi {α : Type} [MeasurableSpace α] {μ : Measure α} {f g : α → ℝ} (h : Dm (fun _ => 1) f) (k : Integrable g μ) : Integrable (fun x => f x * g x) μ := by
  obtain ⟨m, C, _, h⟩ := h
  --> m : Measurable f;  C : ℝ;  left✝ : 0 ≤ C;  h : ∀ (x : α), |f x| ≤ C * (fun x => 1) x
  exact k.bdd_mul m.aestronglyMeasurable (.of_forall h)
lemma BI.l2 (h : BI f) : MemLp (fun x => (f x : ℂ)) 2 :=
  ((memLp_two_iff_integrable_sq h.2.1).2 (by simpa only [sq] using h.1.mi h.2)).ofReal
lemma BI.ft (h : BI f) : (𝓕 h.l2.toLp : Lp ℂ 2 (volume : Measure Space)) =ᵐ[volume] FT f := by
  have hi : Integrable fun x => (f x : ℂ) := h.2.ofReal
  have c : Continuous (FT f) := VectorFourier.fourierIntegral_continuous continuous_fourierChar continuous_inner hi
  refine ae_eq_of_integral_contDiff_smul_eq ((Lp.memLp _).locallyIntegrable (by norm_num)) c.locallyIntegrable fun g a b => ?_
  --> g : Space → ℝ;  a : ContDiff ℝ (↑⊤) g;  b : HasCompactSupport g
  --> ⊢ ∫ (x : Space), g x • ↑↑(𝓕 (MemLp.toLp (fun x => ↑(f x)) ⋯)) x = ∫ (x : Space), g x • FT f x
  let G : SchwartzMap Space ℂ := (b.comp_left (g := Complex.ofRealCLM) rfl).toSchwartzMap (Complex.ofRealCLM.contDiff.comp a)
  have e := congrArg (fun T => T G) (Lp.fourier_toTemperedDistribution_eq h.l2.toLp)
  --> e : (𝓕 (Lp.toTemperedDistribution (MemLp.toLp (fun x => ↑(f x)) ⋯))) G = (Lp.toTemperedDistribution (𝓕 (MemLp.toLp (fun x => ↑(f x)) ⋯))) G
  simp only [TemperedDistribution.fourier_apply, Lp.toTemperedDistribution_apply] at e
  --> e : ∫ (x : Space), (𝓕 G) x • ↑↑(MemLp.toLp (fun x => ↑(f x)) ⋯) x = ∫ (x : Space), G x • ↑↑… x
  have k := VectorFourier.integral_fourierIntegral_smul_eq_flip (L := innerₗ Space) continuous_fourierChar continuous_inner (G.integrable (μ := volume)) hi
  --> k : ∫ (ξ : Space), VectorFourier.fourierIntegral 𝐞 volume (innerₗ Space) (⇑G) ξ • ↑(f ξ) ∂volume = ∫ (x : Space), G x • VectorFourier.fourierIntegral 𝐞 volume (innerₗ Space).flip (fun x => ↑(f x)) x ∂volume
  simp only [flip_innerₗ] at k
  --> k : … = ∫ (x : Space), G x • VectorFourier.fourierIntegral 𝐞 volume (innerₗ Space) (fun x => ↑(f x)) x ∂volume
  refine e.symm.trans (Eq.trans (integral_congr_ae ?_) k)
  --> ⊢ (fun x => (𝓕 G) x • ↑↑(MemLp.toLp (fun x => ↑(f x)) ⋯) x) =ᵐ[volume] fun a => VectorFourier.fourierIntegral 𝐞 volume (innerₗ Space) (⇑G) a • ↑(f a)
  filter_upwards [h.l2.coeFn_toLp] with x hx
  --> x : Space;  hx : ↑↑(MemLp.toLp (fun x => ↑(f x)) ⋯) x = ↑(f x)
  --> ⊢ … = VectorFourier.fourierIntegral 𝐞 volume (innerₗ Space) (⇑G) x • ↑(f x)
  rw [hx]; /-> ⊢ (𝓕 G) x • ↑(f x) = VectorFourier.fourierIntegral 𝐞 volume (innerₗ Space) (⇑G) x • ↑(f x) -/ rfl
lemma BI.pl (h : BI f) (k : BI g) : HI (fun p => ⟪FT f p, FT g p⟫) (ip f g) := by
  have A (u v : Lp ℂ 2 (volume : Measure Space)) (U V : Space → ℂ) (a : u =ᵐ[volume] U) (b : v =ᵐ[volume] V) : HI (fun p => ⟪U p, V p⟫) (RCLike.re (inner ℂ u v)) := by
    have i := L2.integrable_inner (𝕜 := ℂ) u v
    --> i : Integrable (fun x => inner ℂ (↑↑u x) (↑↑v x)) volume
    have e : (fun p => RCLike.re (inner ℂ (u p) (v p))) =ᵐ[volume] fun p => ⟪U p, V p⟫ := by
      filter_upwards [a, b] with p a b; rw [a, b]; /-> p : Space;  a : ↑↑u p = U p;  b : ↑↑v p = V p  ⊢ RCLike.re (inner ℂ (U p) (V p)) = ⟪U p, V p⟫ -/ rfl
    exact ⟨i.re.congr e, by rw [← integral_congr_ae e, integral_re i, L2.inner_def]⟩
  refine (A _ _ _ _ h.ft k.ft).cg (fun _ => rfl) ?_
  --> ⊢ ip f g = RCLike.re (inner ℂ (𝓕 (MemLp.toLp (fun x => ↑(f x)) ⋯)) (𝓕 (MemLp.toLp (fun x => ↑(g x)) ⋯)))
  rw [Lp.inner_fourier_eq, ← (A _ _ _ _ h.l2.coeFn_toLp k.l2.coeFn_toLp).2]; /-> ⊢ ip f g = ∫ (x : Space), (fun p => ⟪↑(f p), ↑(g p)⟫) x -/ simp [ip, mul_comm]
lemma FT_H (h : 0 < s) (p) : FT (H s 0) p = (exp (-s * (4 * π ^ 2 * ‖p‖ ^ 2) / 4) : ℝ) := by
  obtain ⟨C, e⟩ : ∃ C : ℂ, ∀ p, FT (H s 0) p = C * (exp (-s * (4 * π ^ 2 * ‖p‖ ^ 2) / 4) : ℝ) := by
    refine ⟨(π / ((1 / s : ℝ) : ℂ)) ^ (Module.finrank ℝ Space / 2 : ℂ) / (π * s * √(π * s) : ℝ), fun p => ?_⟩
    --> ⊢ FT (H s 0) p = (↑π / ↑(1 / s)) ^ (↑(Module.finrank ℝ Space) / 2) / ↑(π * s * √(π * s)) * …
    have := fourier_gaussian_innerProductSpace (b := (1 / s : ℝ)) (by rw [Complex.ofReal_re]; positivity) p
    --> this : 𝓕 (fun v => Complex.exp (-↑(1 / s) * ↑‖v‖ ^ 2)) p = (↑π / ↑(1 / s)) ^ (↑(Module.finrank ℝ Space) / 2) * Complex.exp (-↑π ^ 2 * ↑‖p‖ ^ 2 / ↑(1 / s))
    rw [div_mul_eq_mul_div, Complex.ofReal_exp, show ((-s * (4 * π ^ 2 * ‖p‖ ^ 2) / 4 : ℝ) : ℂ) = -π ^ 2 * ‖p‖ ^ 2 / ((1 / s : ℝ) : ℂ) by push_cast; rw [div_div_eq_mul_div]; /-> ⊢ -↑s * (4 * ↑π ^ 2 * ↑‖p‖ ^ 2) / 4 = -↑π ^ 2 * ↑‖p‖ ^ 2 * ↑s / 1 -/ ring,
      ← this, FT, fourier_eq', fourier_eq', ← integral_div]
    --> ⊢ ∫ (v : Space), Complex.exp (↑(-2 * π * ⟪v, p⟫) * Complex.I) • ↑(H s 0 v) = ∫ (a : Space), Complex.exp (↑(-2 * π * ⟪a, p⟫) * Complex.I) • Complex.exp (-↑(1 / s) * ↑‖a‖ ^ 2) / ↑(π * s * √(π * s))
    congr 1; ext x; simp only [H, hk, d2_eq, sub_zero, smul_eq_mul, Complex.ofReal_div (exp _), Complex.ofReal_exp, ← mul_div_assoc]
    --> x : Space
    --> ⊢ Complex.exp (↑(-2 * π * ⟪x, p⟫) * Complex.I) * Complex.exp ↑(-‖x‖ ^ 2 / s) / ↑(π * s * √(π * s)) = Complex.exp (↑(-2 * π * ⟪x, p⟫) * Complex.I) * Complex.exp (-↑(1 / s) * ↑‖x‖ ^ 2) / ↑(π * s * √(π * s))
    congr 3; push_cast; /-> ⊢ -↑‖x‖ ^ 2 / ↑s = -(1 / ↑s) * ↑‖x‖ ^ 2 -/ ring
  have z : FT (H s 0) 0 = 1 := by simp [FT, fourier_eq, integral_complex_ofReal, (H_one h 0).2]
  rw [e] at z; simp at z; /-> z : C = 1 -/ rw [e, z, one_mul]
lemma BI.ez (k : BI g) (h : 0 ≤ s) : BI (Ez s g) ∧ ∀ p, FT (Ez s g) p = exp (-s * (4 * π ^ 2 * ‖p‖ ^ 2) / 4) • FT g p := by
  rcases h.eq_or_lt with rfl | h
  --> h : 0 ≤ 0
  --> ⊢ BI (Ez 0 g) ∧ ∀ (p : Space), FT (Ez 0 g) p = rexp (-0 * (4 * π ^ 2 * ‖p‖ ^ 2) / 4) • FT g p
  · rw [show Ez 0 g = g by ext; simp [Ez]]; /-> ⊢ BI g ∧ ∀ (p : Space), FT g p = rexp (-0 * (4 * π ^ 2 * ‖p‖ ^ 2) / 4) • FT g p -/ simpa
  --> h : 0 < s
  have e : Ez s g = g ⋆[ContinuousLinearMap.mul ℝ ℝ] H s 0 := by
    ext x; /-> x : Space  ⊢ Ez s g x = (g ⋆[ContinuousLinearMap.mul ℝ ℝ, volume] H s 0) x -/ simp [Ez, h.ne', convolution_def, H, d2_eq, norm_sub_rev]
  obtain ⟨_, C, hC, b⟩ := (H_dm h 0).bi.1
  --> left✝ : Measurable (H s 0);  C : ℝ;  hC : 0 ≤ C;  b : ∀ (x : Space), |H s 0 x| ≤ C * (fun x => 1) x
  refine ⟨⟨⟨?_, (∫ y, |g y|) * C, by positivity, fun x => ?_⟩, ?_⟩, fun p => ?_⟩
  --> ⊢ Measurable (Ez s g)
  · rw [e]; /-> ⊢ Measurable (g ⋆[ContinuousLinearMap.mul ℝ ℝ, volume] H s 0) -/ exact (BddAbove.continuous_convolution_right_of_integrable _ ⟨C * 1, by rintro _ ⟨x, rfl⟩; exact b x⟩ k.2 (H_ct s 0)).measurable
  --> x : Space  ⊢ |Ez s g x| ≤ (∫ (y : Space), |g y|) * C * (fun x => 1) x
  · rw [e, mul_one, ← integral_mul_const]
    --> ⊢ |(g ⋆[ContinuousLinearMap.mul ℝ ℝ, volume] H s 0) x| ≤ ∫ (a : Space), |g a| * C
    refine norm_integral_le_of_norm_le (G := ℝ) (k.2.abs.mul_const C) (.of_forall fun y => ?_)
    --> y : Space  ⊢ ‖((ContinuousLinearMap.mul ℝ ℝ) (g y)) (H s 0 (x - y))‖ ≤ |g y| * C
    simpa using mul_le_mul_of_nonneg_left (b (x - y)) (abs_nonneg (g y))
  --> ⊢ Integrable (Ez s g) volume
  · rw [e]; /-> ⊢ Integrable (g ⋆[ContinuousLinearMap.mul ℝ ℝ, volume] H s 0) volume -/ exact k.2.integrable_convolution _ (H_one h 0).1
  --> p : Space
  · rw [Complex.real_smul, ← FT_H h, mul_comm]
    --> ⊢ FT (Ez s g) p = FT g p * FT (H s 0) p
    refine Eq.trans ?_ (fourier_mul_convolution_eq (R := ℂ) k.2.ofReal (H_one h 0).1.ofReal p)
    --> ⊢ FT (Ez s g) p = 𝓕 ((fun x => ↑(g x)) ⋆[ContinuousLinearMap.mul ℂ ℂ, volume] fun x => ↑(H s 0 x)) p
    rw [FT, e]; refine congrArg (fun u : Space → ℂ => 𝓕 u p) ?_; ext x; /-> x : Space  ⊢ ↑((g ⋆[ContinuousLinearMap.mul ℝ ℝ, volume] H s 0) x) = … x -/ simp [convolution_def, ← integral_complex_ofReal]
lemma Nice.ft (h : Nice f) (d p) : ‖FT (pd d f) p‖ ^ 2 = 4 * π ^ 2 * p d ^ 2 * ‖FT f p‖ ^ 2 := by
  have D (x) : HasFDerivAt (fun x => (f x : ℂ)) (Complex.ofRealCLM.comp (fderiv ℝ f x)) x := Complex.ofRealCLM.hasFDerivAt.comp x (h.df x).hasFDerivAt
  have i : Integrable (fderiv ℝ fun x => (f x : ℂ)) := by
    refine (integrable_finsetSum univ fun d _ => (h.dd d).bi.2.smul_const (Complex.ofRealCLM.comp (EuclideanSpace.proj d : Space →L[ℝ] ℝ))).congr (.of_forall fun x => ?_)
    --> x : Space
    --> ⊢ (fun a => ∑ i, pd i f a • Complex.ofRealCLM ∘SL EuclideanSpace.proj i) x = fderiv ℝ (fun x => ↑(f x)) x
    rw [(D x).fderiv]; ext v
    --> v : EuclideanSpace ℝ (Fin 3)  ⊢ (… x) v = (Complex.ofRealCLM ∘SL fderiv ℝ f x) v
    have : v = ∑ d, v d • ev d := by ext d; /-> ⊢ v.ofLp d = (∑ d, v.ofLp d • ev d).ofLp d -/ fin_cases d <;> simp [Fin.sum_univ_three, ev]
    conv_rhs => rw [this]
    --> ⊢ … = … (∑ d, v.ofLp d • ev d)
    simp [pd, mul_comm]
  have e := congrArg (fun T => T p (ev d)) (fourier_fderiv (f := fun x => (f x : ℂ)) h.dm.bi.2.ofReal (fun x => (D x).differentiableAt) i)
  --> e : (𝓕 (fderiv ℝ fun x => ↑(f x)) p) (ev d) = (VectorFourier.fourierSMulRight (-innerSL ℝ) (𝓕 fun x => ↑(f x)) p) (ev d)
  simp only [fourier_continuousLinearMap_apply i, (D _).fderiv] at e
  --> e : 𝓕 (fun x => (Complex.ofRealCLM ∘SL fderiv ℝ f x) (ev d)) p = …
  change FT (pd d f) p = _ at e
  --> e : FT (pd d f) p = (VectorFourier.fourierSMulRight (-innerSL ℝ) (𝓕 fun x => ↑(f x)) p) (ev d)
  rw [e]; simp [FT, ev, mul_pow]
  --> ⊢ 2 ^ 2 * π ^ 2 * (((innerSL ℝ) p) (EuclideanSpace.single d 1) ^ 2 * ‖𝓕 (fun x => ↑(f x)) p‖ ^ 2) = 4 * π ^ 2 * p.ofLp d ^ 2 * ‖𝓕 (fun x => ↑(f x)) p‖ ^ 2
  rw [show (innerSL ℝ) p (EuclideanSpace.single d 1) = p d by simp [EuclideanSpace.inner_single_right]]; /-> ⊢ 2 ^ 2 * π ^ 2 * (p.ofLp d ^ 2 * ‖𝓕 (fun x => ↑(f x)) p‖ ^ 2) = … -/ ring
lemma BI.ipe (h : BI f) (k : BI g) (hs : 0 ≤ s) : HI (fun p => exp (-s * (4 * π ^ 2 * ‖p‖ ^ 2) / 4) * ⟪FT f p, FT g p⟫) (ip f (Ez s g)) :=
  (h.pl (k.ez hs).1).cg (fun p => by rw [(k.ez hs).2, real_inner_smul_right]) rfl
lemma BI.sym (h : BI f) (k : BI g) (hs : 0 ≤ s) : ip f (Ez s g) = ip g (Ez s f) := by
  rw [← (h.ipe k hs).2, ← (k.ipe h hs).2]; /-> ⊢ ∫ (x : Space), (fun p => rexp (-s * (4 * π ^ 2 * ‖p‖ ^ 2) / 4) * ⟪FT f p, FT g p⟫) x = ∫ (x : Space), (fun p => rexp (-s * (4 * π ^ 2 * ‖p‖ ^ 2) / 4) * ⟪FT g p, FT f p⟫) x -/ simp only [real_inner_comm (FT f _)]
lemma dual {ι : Type} (S : Finset ι) (F : ι → Space → ℝ) (hF : ∀ i ∈ S, BI (F i)) (h : Nice f) (n : ℕ) (c σ : ℕ → ℝ) (α κ : ℝ) (hα : 0 ≤ α) (hκ : 0 < κ)
    (hσ : ∀ k < n, 0 ≤ σ k) (hm : ∀ y, 0 ≤ y → 1 ≤ (α * y / 2 + κ) * ∑ k ∈ range n, c k * exp (-σ k * y / 4)) (x : ι → ℝ) :
    2 * ∑ i ∈ S, x i * ip (F i) f ≤ α * TT f f + κ * ip f f + ∑ i ∈ S, ∑ j ∈ S, x i * x j * ∑ k ∈ range n, c k * ip (F i) (Ez (σ k) (F j)) := by
  rw [TT, (h.tt' h).2]
  --> ⊢ 2 * ∑ i ∈ S, x i * ip (F i) f ≤ α * ∑ d, 1 / 2 * ip (pd d f) (pd d f) + κ * ip f f + …
  refine ((HI.sum S fun i hi => ((hF i hi).pl h.dm.bi).smul (x i)).smul 2).le ((((HI.sum _ fun d _ => ((h.dd d).bi.pl (h.dd d).bi).smul _).smul α).add ((h.dm.bi.pl h.dm.bi).smul κ)).add
    (HI.sum S fun i hi => HI.sum S fun j hj => (HI.sum _ fun k hk => ((hF i hi).ipe (hF j hj) (hσ k (mem_range.1 hk))).smul (c k)).smul _)) fun p => ?_
  --> p : Space
  --> ⊢ 2 * ∑ i ∈ S, x i * ⟪FT (F i) p, FT f p⟫ ≤ α * ∑ i, 1 / 2 * ⟪FT (pd i f) p, FT (pd i f) p⟫ + κ * ⟪FT f p, FT f p⟫ + ∑ i ∈ S, ∑ i_1 ∈ S, x i * x i_1 * ∑ i_2 ∈ range n, c i_2 * (rexp (-σ i_2 * (4 * π ^ 2 * ‖p‖ ^ 2) / 4) * ⟪FT (F i) p, FT (F i_1) p⟫)
  have m := hm (4 * π ^ 2 * ‖p‖ ^ 2) (by positivity)
  --> m : 1 ≤ (α * (4 * π ^ 2 * ‖p‖ ^ 2) / 2 + κ) * ∑ k ∈ range n, c k * rexp (-σ k * (4 * π ^ 2 * ‖p‖ ^ 2) / 4)
  simp only [← mul_assoc (c _), ← sum_mul]
  --> ⊢ … ≤ … + ∑ x_1 ∈ S, ∑ x_2 ∈ S, x x_1 * x x_2 * ((∑ i ∈ range n, c i * rexp (-σ i * (4 * π ^ 2 * ‖p‖ ^ 2) / 4)) * ⟪FT (F x_1) p, FT (F x_2) p⟫)
  generalize ∑ k ∈ range n, c k * exp _ = G at *
  --> G : ℝ;  m : 1 ≤ (α * (4 * π ^ 2 * ‖p‖ ^ 2) / 2 + κ) * G
  --> ⊢ … ≤ … + ∑ x_1 ∈ S, ∑ x_2 ∈ S, x x_1 * x x_2 * (G * ⟪FT (F x_1) p, FT (F x_2) p⟫)
  set A := α * (4 * π ^ 2 * ‖p‖ ^ 2) / 2 + κ with hA
  set w := ∑ i ∈ S, x i • FT (F i) p with hw
  have e1 : ∑ i ∈ S, x i * ⟪FT (F i) p, FT f p⟫ = ⟪w, FT f p⟫ := by simp only [hw, sum_inner, real_inner_smul_left]
  have e2 : ∑ i ∈ S, ∑ j ∈ S, x i * x j * (G * ⟪FT (F i) p, FT (F j) p⟫) = G * ‖w‖ ^ 2 := by
    rw [← real_inner_self_eq_norm_sq, hw, sum_inner]; simp only [inner_sum, real_inner_smul_left, real_inner_smul_right, mul_sum]; congr! 2; /-> x✝¹ : ι;  a✝¹ : x✝¹ ∈ S;  x✝ : ι;  a✝ : x✝ ∈ S  ⊢ x x✝¹ * x x✝ * (G * ⟪FT (F x✝¹) p, FT (F x✝) p⟫) = G * (x x✝ * (x x✝¹ * ⟪FT (F x✝¹) p, FT (F x✝) p⟫)) -/ ring
  have e3 : α * ∑ d, 1 / 2 * ⟪FT (pd d f) p, FT (pd d f) p⟫ + κ * ⟪FT f p, FT f p⟫ = A * ‖FT f p‖ ^ 2 := by
    simp only [real_inner_self_eq_norm_sq, h.ft, hA, EuclideanSpace.norm_sq_eq, Fin.sum_univ_three, norm_eq_abs, sq_abs]; /-> ⊢ α * (1 / 2 * (4 * π ^ 2 * p.ofLp 0 ^ 2 * ‖FT f p‖ ^ 2) + 1 / 2 * (4 * π ^ 2 * p.ofLp 1 ^ 2 * ‖FT f p‖ ^ 2) + 1 / 2 * (4 * π ^ 2 * p.ofLp 2 ^ 2 * ‖FT f p‖ ^ 2)) + κ * ‖FT f p‖ ^ 2 = (α * (4 * π ^ 2 * (p.ofLp 0 ^ 2 + p.ofLp 1 ^ 2 + p.ofLp 2 ^ 2)) / 2 + κ) * ‖FT f p‖ ^ 2 -/ ring
  have a : 0 < A := by positivity
  rw [e1, e2, e3]
  --> ⊢ 2 * ⟪w, FT f p⟫ ≤ A * ‖FT f p‖ ^ 2 + G * ‖w‖ ^ 2
  refine le_of_mul_le_mul_left ?_ a
  --> ⊢ A * (2 * ⟪w, FT f p⟫) ≤ A * (A * ‖FT f p‖ ^ 2 + G * ‖w‖ ^ 2)
  nlinarith [mul_le_mul_of_nonneg_left (real_inner_le_norm w (FT f p)) a.le, mul_le_mul_of_nonneg_right m (sq_nonneg ‖w‖), sq_nonneg (A * ‖FT f p‖ - ‖w‖)]
end
end Q
end

noncomputable section
namespace Q
open MeasureTheory Finset Real Filter Topology

abbrev Bd {α : Type} [MeasurableSpace α] (f : α → ℝ) := Dm (fun _ => 1) f
section
variable {α β : Type} [MeasurableSpace α] [MeasurableSpace β] {μ : Measure α} {ν : Measure β} [IsFiniteMeasure μ] [IsFiniteMeasure ν]
def Vr (μ : Measure α) (f : α → ℝ) : ℝ := ∫ x, f x ^ 2 ∂μ - (∫ x, f x ∂μ) ^ 2 / μ.real Set.univ
lemma Dm.fi {f : α → ℝ} (h : Dm (fun _ => 1) f) : Integrable f μ := h.int (integrable_const _)
lemma Dm.sq {f : α → ℝ} (h : Dm (fun _ => 1) f) : Dm (fun _ => 1) fun x => f x ^ 2 := by simpa only [pow_two] using h.bmul h
lemma Dm.sub {w f g : α → ℝ} (h : Dm w f) (k : Dm w g) : Dm w fun x => f x - g x := by simpa [sub_eq_add_neg] using h.add (k.smul (-1))
lemma Dm.mg {f : α × β → ℝ} (h : Dm (fun _ => 1) f) (ν : Measure β) [IsFiniteMeasure ν] : Dm (fun _ => 1) fun x => ∫ y, f (x, y) ∂ν := by
  obtain ⟨m, C, c, h⟩ := h
  --> m : Measurable f;  C : ℝ;  c : 0 ≤ C;  h : ∀ (x : α × β), |f x| ≤ C * (fun x => 1) x
  refine ⟨m.stronglyMeasurable.integral_prod_right'.measurable, C * 1 * ν.real Set.univ, by positivity, fun x => ?_⟩
  --> x : α  ⊢ |(fun x => ∫ (y : β), f (x, y) ∂ν) x| ≤ C * 1 * ν.real Set.univ * (fun x => 1) x
  exact (norm_integral_le_of_norm_le_const (G := ℝ) (.of_forall fun y => h (x, y))).trans (mul_one _).ge
lemma Vr_eq {f : α → ℝ} (i : Integrable f μ) (j : Integrable (fun x => f x ^ 2) μ) (m : 0 < μ.real Set.univ) : Vr μ f = ∫ x, (f x - (μ.real Set.univ)⁻¹ * ∫ x, f x ∂μ) ^ 2 ∂μ := by
  simp only [sub_sq]
  --> ⊢ Vr μ f = ∫ (x : α), f x ^ 2 - 2 * f x * ((μ.real Set.univ)⁻¹ * ∫ (x : α), f x ∂μ) + ((μ.real Set.univ)⁻¹ * ∫ (x : α), f x ∂μ) ^ 2 ∂μ
  rw [integral_add (by fun_prop) (by fun_prop), integral_sub j (by fun_prop), integral_mul_const, integral_const_mul, integral_const, smul_eq_mul, Vr]; field_simp; /-> ⊢ (∫ (x : α), f x ^ 2 ∂μ) * μ.real Set.univ - (∫ (x : α), f x ∂μ) ^ 2 = (∫ (x : α), f x ^ 2 ∂μ) * μ.real Set.univ - (∫ (x : α), f x ∂μ) ^ 2 * 2 + (∫ (x : α), f x ∂μ) ^ 2 -/ ring
lemma Vr_prod {f g k : α × β → ℝ} (hf : Dm (fun _ => 1) f) (hg : Dm (fun _ => 1) g) (hk : Dm (fun _ => 1) k) (m : 0 < μ.real Set.univ) (n : 0 < ν.real Set.univ)
    (A : ∀ y, Vr μ (fun x => f (x, y)) ≤ ∫ x, g (x, y) ∂μ) (B : ∀ x, Vr ν (fun y => f (x, y)) ≤ ∫ y, k (x, y) ∂ν) :
    Vr (μ.prod ν) f ≤ ∫ p, g p + k p ∂μ.prod ν := by
  have F := (hf.comp measurable_swap).mg μ
  --> F : Dm (fun x => 1) fun x => ∫ (y : α), f (x, y).swap ∂μ
  have F2 := (hf.sq.comp measurable_swap).mg μ
  --> F2 : Dm (fun x => 1) fun x => ∫ (y : α), f (x, y).swap ^ 2 ∂μ
  have M := (hf.mg ν).smul (ν.real Set.univ)⁻¹
  --> M : Dm (fun x => 1) fun x => (ν.real Set.univ)⁻¹ * ∫ (y : β), f (x, y) ∂ν
  have C := (hf.sub (M.comp measurable_fst)).sq
  --> C : Dm (fun x => 1) fun x => (f x - (ν.real Set.univ)⁻¹ * ∫ (y : β), f (x.1, y) ∂ν) ^ 2
  simp only [Prod.swap] at F F2
  --> F : Dm (fun x => 1) fun x => ∫ (y : α), f (y, x) ∂μ
  --> F2 : Dm (fun x => 1) fun x => ∫ (y : α), f (y, x) ^ 2 ∂μ
  have a : ∫ p, f p ^ 2 ∂μ.prod ν - (∫ y, (∫ x, f (x, y) ∂μ) ^ 2 ∂ν) / μ.real Set.univ ≤ ∫ p, g p ∂μ.prod ν := by
    rw [integral_prod_symm _ hf.sq.fi, integral_prod_symm _ hg.fi, ← integral_div, ← integral_sub F2.fi (F.sq.fi.div_const _)]
    --> ⊢ ∫ (a : β), ∫ (y : α), f (y, a) ^ 2 ∂μ - (∫ (y : α), f (y, a) ∂μ) ^ 2 / μ.real Set.univ ∂ν ≤ ∫ (y : β), ∫ (x : α), g (x, y) ∂μ ∂ν
    exact integral_mono (F2.fi.sub (F.sq.fi.div_const _)) ((hg.comp measurable_swap).mg μ).fi A
  have b : Vr ν (fun y => ∫ x, f (x, y) ∂μ) / μ.real Set.univ ≤ ∫ p, k p ∂μ.prod ν := by
    rw [Vr_eq F.fi F.sq.fi n, ← integral_div]
    --> ⊢ ∫ (a : β), (∫ (y : α), f (y, a) ∂μ - (ν.real Set.univ)⁻¹ * ∫ (x : β), ∫ (y : α), f (y, x) ∂μ ∂ν) ^ 2 / μ.real Set.univ ∂ν ≤ ∫ (p : α × β), k p ∂μ.prod ν
    refine le_trans (b := ∫ p, (f p - (ν.real Set.univ)⁻¹ * ∫ y, f (p.1, y) ∂ν) ^ 2 ∂μ.prod ν) ?_ ?_
    --> ⊢ … ≤ ∫ (p : α × β), (f p - (ν.real Set.univ)⁻¹ * ∫ (y : β), f (p.1, y) ∂ν) ^ 2 ∂μ.prod ν
    · rw [integral_prod_symm _ C.fi]
      --> ⊢ … ≤ ∫ (y : β), ∫ (x : α), (f (x, y) - (ν.real Set.univ)⁻¹ * ∫ (y_1 : β), f ((x, y).1, y_1) ∂ν) ^ 2 ∂μ ∂ν
      refine integral_mono_of_nonneg (.of_forall fun y => by positivity) ((C.comp measurable_swap).mg μ).fi (.of_forall fun y => ?_)
      --> y : β  ⊢ (fun a => …) y ≤ (fun y => …) y
      have s := hf.comp (measurable_prodMk_right (y := y))
      --> s : Dm (fun x => 1) fun x => f (x, y)
      have := (integral_nonneg fun _ => sq_nonneg _).trans (Vr_eq (s.sub M).fi (s.sub M).sq.fi m).ge
      --> this : 0 ≤ Vr μ fun x => f (x, y) - (ν.real Set.univ)⁻¹ * ∫ (y : β), f (x, y) ∂ν
      rw [Vr, sub_nonneg, integral_sub s.fi M.fi, integral_const_mul, ← integral_prod _ hf.fi, integral_prod_symm _ hf.fi] at this
      --> this : (∫ (a : α), f (a, y) ∂μ - (ν.real Set.univ)⁻¹ * ∫ (y : β), ∫ (x : α), f (x, y) ∂μ ∂ν) ^ 2 / μ.real Set.univ ≤ ∫ (x : α), (f (x, y) - …) ^ 2 ∂μ
      exact this
    --> ⊢ ∫ (p : α × β), (f p - (ν.real Set.univ)⁻¹ * ∫ (y : β), f (p.1, y) ∂ν) ^ 2 ∂μ.prod ν ≤ ∫ (p : α × β), k p ∂μ.prod ν
    · rw [integral_prod _ C.fi, integral_prod _ hk.fi]
      --> ⊢ ∫ (x : α), ∫ (y : β), (f (x, y) - (ν.real Set.univ)⁻¹ * ∫ (y_1 : β), f ((x, y).1, y_1) ∂ν) ^ 2 ∂ν ∂μ ≤ ∫ (x : α), ∫ (y : β), k (x, y) ∂ν ∂μ
      refine integral_mono (C.mg ν).fi (hk.mg ν).fi fun x => ?_
      --> x : α  ⊢ … ≤ ∫ (y : β), k (x, y) ∂ν
      have s := hf.comp (measurable_prodMk_left (x := x))
      --> s : Dm (fun x => 1) fun x_1 => f (x, x_1)
      exact (Vr_eq s.fi s.sq.fi n).ge.trans (B x)
  rw [integral_add hg.fi hk.fi]
  --> ⊢ Vr (μ.prod ν) f ≤ ∫ (a : α × β), g a ∂μ.prod ν + ∫ (a : α × β), k a ∂μ.prod ν
  refine le_trans (le_of_eq ?_) (add_le_add a b)
  --> ⊢ Vr (μ.prod ν) f = ∫ (p : α × β), f p ^ 2 ∂μ.prod ν - (∫ (y : β), (∫ (x : α), f (x, y) ∂μ) ^ 2 ∂ν) / μ.real Set.univ + (Vr ν fun y => ∫ (x : α), f (x, y) ∂μ) / μ.real Set.univ
  rw [Vr, Vr, integral_prod_symm _ hf.fi, ← Set.univ_prod_univ, measureReal_prod_prod]; /-> ⊢ ∫ (x : α × β), f x ^ 2 ∂μ.prod ν - (∫ (y : β), ∫ (x : α), f (x, y) ∂μ ∂ν) ^ 2 / (μ.real Set.univ * ν.real Set.univ) = … + (∫ (x : β), (∫ (x_1 : α), f (x_1, x) ∂μ) ^ 2 ∂ν - (∫ (x : β), ∫ (x_1 : α), f (x_1, x) ∂μ ∂ν) ^ 2 / ν.real Set.univ) / μ.real Set.univ -/ ring
end
lemma Vr_pi (n : ℕ) (μ : Fin n → Measure ℝ) [∀ d, IsFiniteMeasure (μ d)] (m : ∀ d, 0 < (μ d).real Set.univ) (f : (Fin n → ℝ) → ℝ) (g : Fin n → (Fin n → ℝ) → ℝ)
    (hf : Dm (fun _ => 1) f) (hg : ∀ d, Dm (fun _ => 1) (g d)) (A : ∀ d x, Vr (μ d) (fun t => f (Function.update x d t)) ≤ ∫ t, g d (Function.update x d t) ∂μ d) :
    Vr (Measure.pi μ) f ≤ ∫ x, ∑ d, g d x ∂Measure.pi μ := by
  induction n with
  --> μ : Fin 0 → Measure ℝ;  m : ∀ (d : Fin 0), 0 < (μ d).real Set.univ;  f : (Fin 0 → ℝ) → ℝ
  --> g : Fin 0 → (Fin 0 → ℝ) → ℝ;  hg : ∀ (d : Fin 0), Dm (fun x => 1) (g d)
  --> A : ∀ (d : Fin 0) (x : Fin 0 → ℝ), …
  --> ⊢ Vr (Measure.pi μ) f ≤ ∫ (x : Fin 0 → ℝ), ∑ d, g d x ∂Measure.pi μ
  | zero => rw [Measure.pi_of_empty]; /-> ⊢ Vr (Measure.dirac fun a => isEmptyElim a) f ≤ ∫ (x : Fin 0 → ℝ), ∑ d, g d x ∂Measure.dirac fun a => isEmptyElim a -/ simp [Vr]
  | succ n ih =>
    --> ih : ∀ (μ : Fin n → Measure ℝ) [∀ (d : Fin n), IsFiniteMeasure (μ d)], (∀ (d : Fin n), 0 < (μ d).real Set.univ) → ∀ (f : (Fin n → ℝ) → ℝ) (g : Fin n → (Fin n → ℝ) → ℝ), Dm (fun x => 1) f → (∀ (d : Fin n), Dm (fun x => 1) (g d)) → (∀ (d : Fin n) (x : Fin n → ℝ), (Vr (μ d) fun t => f (Function.update x d t)) ≤ ∫ (t : ℝ), g d (Function.update x d t) ∂μ d) → Vr (Measure.pi μ) f ≤ ∫ (x : Fin n → ℝ), ∑ d, g d x ∂Measure.pi μ
    --> μ : Fin (n + 1) → Measure ℝ;  m : ∀ (d : Fin (n + 1)), 0 < (μ d).real Set.univ
    --> f : (Fin (n + 1) → ℝ) → ℝ;  g : Fin (n + 1) → (Fin (n + 1) → ℝ) → ℝ
    --> hg : ∀ (d : Fin (n + 1)), Dm (fun x => 1) (g d);  A : ∀ (d : Fin (n + 1)) (x : Fin (n + 1) → ℝ), …
    --> ⊢ Vr (Measure.pi μ) f ≤ ∫ (x : Fin (n + 1) → ℝ), ∑ d, g d x ∂Measure.pi μ
    have P := (measurePreserving_piFinSuccAbove μ 0).symm
    --> P : MeasurePreserving (⇑(MeasurableEquiv.piFinSuccAbove (fun i => ℝ) 0).symm) ((μ 0).prod (Measure.pi fun j => μ (Fin.succAbove 0 j))) (Measure.pi μ)
    have e (F : (Fin (n+1) → ℝ) → ℝ) : ∫ x, F x ∂Measure.pi μ = ∫ p, F (Fin.cons p.1 p.2) ∂(μ 0).prod (Measure.pi fun i : Fin n => μ i.succ) := by
      rw [← P.integral_comp']; /-> ⊢ ∫ (x : ℝ × (Fin n → ℝ)), F ((MeasurableEquiv.piFinSuccAbove (fun i => ℝ) 0).symm x) ∂(μ 0).prod (Measure.pi fun j => μ (Fin.succAbove 0 j)) = … -/ simp [Fin.consEquiv]
    have u := e fun _ => 1
    --> u : ∫ (x : Fin (n + 1) → ℝ), 1 ∂Measure.pi μ = ∫ (p : ℝ × (Fin n → ℝ)), 1 ∂(μ 0).prod (Measure.pi fun i => μ i.succ)
    simp only [integral_const, smul_eq_mul, mul_one] at u
    --> u : (Measure.pi μ).real Set.univ = ((μ 0).prod (Measure.pi fun i => μ i.succ)).real Set.univ
    rw [Vr, e, e, e, u]; simp only [Fin.sum_univ_succ]
    --> ⊢ ∫ (p : ℝ × (Fin n → ℝ)), f (Fin.cons p.1 p.2) ^ 2 ∂(μ 0).prod (Measure.pi fun i => μ i.succ) - (∫ (p : ℝ × (Fin n → ℝ)), f (Fin.cons p.1 p.2) ∂(μ 0).prod (Measure.pi fun i => μ i.succ)) ^ 2 / ((μ 0).prod (Measure.pi fun i => μ i.succ)).real Set.univ ≤ ∫ (p : ℝ × (Fin n → ℝ)), g 0 (Fin.cons p.1 p.2) + ∑ i, g i.succ (Fin.cons p.1 p.2) ∂(μ 0).prod (Measure.pi fun i => μ i.succ)
    refine Vr_prod (hf.comp cons_meas) ((hg 0).comp cons_meas) (Dm.sum _ fun (d : Fin n) _ => (hg d.succ).comp cons_meas) (m 0) ?_ (fun y => ?_) fun x => ?_
    --> ⊢ 0 < (Measure.pi fun i => μ i.succ).real Set.univ
    · rw [Measure.real, Measure.pi_univ, ENNReal.toReal_prod]; /-> ⊢ 0 < ∏ i, ((μ i.succ) Set.univ).toReal -/ exact prod_pos fun d _ => m _
    --> y : Fin n → ℝ
    --> ⊢ (Vr (μ 0) fun x => f (Fin.cons (x, y).1 (x, y).2)) ≤ ∫ (x : ℝ), g 0 (Fin.cons (x, y).1 (x, y).2) ∂μ 0
    · simpa using A 0 (Fin.cons 0 y)
    --> x : ℝ
    --> ⊢ (Vr (Measure.pi fun i => μ i.succ) fun y => f (Fin.cons (x, y).1 (x, y).2)) ≤ ∫ (y : Fin n → ℝ), ∑ i, g i.succ (Fin.cons (x, y).1 (x, y).2) ∂Measure.pi fun i => μ i.succ
    · have c := cons_meas.comp (measurable_prodMk_left (x := x) (β := Fin n → ℝ))
      --> c : Measurable ((fun p => Fin.cons p.1 p.2) ∘ Prod.mk x)
      refine ih _ (fun d => m _) _ _ (hf.comp c) (fun d => (hg d.succ).comp c) fun d y => ?_
      --> d : Fin n;  y : Fin n → ℝ
      --> ⊢ (Vr (μ d.succ) fun t => f (Fin.cons (x, Function.update y d t).1 (x, Function.update y d t).2)) ≤ ∫ (t : ℝ), g d.succ (Fin.cons (x, Function.update y d t).1 (x, Function.update y d t).2) ∂μ d.succ
      simpa using A d.succ (Fin.cons x y)
lemma poin1 {f f' : ℝ → ℝ} (d : ∀ x, HasDerivAt f (f' x) x) (c : Continuous f') {l u k : ℝ} (h : l < u) (k0 : 0 < k) (k1 : k * (u - l) < π) :
    Vr (volume.restrict (Set.Ioc l u)) f ≤ ∫ x in Set.Ioc l u, (k ^ 2)⁻¹ * f' x ^ 2 := by
  have cf : Continuous f := continuous_iff_continuousAt.2 fun x => (d x).continuousAt
  have v : (volume.restrict (Set.Ioc l u)).real Set.univ = u - l := by simp [h.le]
  have ul := sub_pos.2 h
  --> ul : 0 < u - l
  rw [Vr_eq cf.integrableOn_Ioc (cf.pow 2).integrableOn_Ioc (by rwa [v]), v]
  --> ⊢ ∫ (x : ℝ) in Set.Ioc l u, (f x - (u - l)⁻¹ * ∫ (x : ℝ) in Set.Ioc l u, f x ∂volume) ^ 2 ∂volume ≤ …
  simp only [← intervalIntegral.integral_of_le h.le]
  --> ⊢ ∫ (x : ℝ) in l..u, (f x - (u - l)⁻¹ * ∫ (x : ℝ) in l..u, f x) ^ 2 ≤ ∫ (x : ℝ) in l..u, (k ^ 2)⁻¹ * f' x ^ 2
  generalize hm : (u - l)⁻¹ * ∫ x in l..u, f x = m
  --> m : ℝ;  hm : (u - l)⁻¹ * ∫ (x : ℝ) in l..u, f x = m
  --> ⊢ ∫ (x : ℝ) in l..u, (f x - m) ^ 2 ≤ ∫ (x : ℝ) in l..u, (k ^ 2)⁻¹ * f' x ^ 2
  have z : ∫ x in l..u, f x - m = 0 := by
    rw [intervalIntegral.integral_sub (cf.intervalIntegrable _ _) (by simp), intervalIntegral.integral_const, ← hm, smul_eq_mul]; field_simp; /-> ⊢ (∫ (x : ℝ) in l..u, f x) * (1 - 1) = 0 -/ ring
  have I (g : ℝ → ℝ) (c : Continuous g) (x) := (c.integral_hasStrictDerivAt l x).hasDerivAt
  --> I : ∀ (g : ℝ → ℝ), Continuous g → ∀ (x : ℝ), HasDerivAt (fun u => ∫ (x : ℝ) in l..u, g x) (g x) x
  let F (x) := ∫ t in l..x, f t - m
  have D (x) (hx : x ∈ Set.Icc l u) : HasDerivAt (fun x => (∫ t in l..x, (k ^ 2)⁻¹ * f' t ^ 2) - (∫ t in l..x, (f t - m) ^ 2) + F x * (2 * (f x - m) + k * tan (k * (x - (l + u) / 2)) * F x))
      ((f' x / k + k * F x) ^ 2 + (f x - m + k * tan (k * (x - (l + u) / 2)) * F x) ^ 2) x := by
    have p : cos (k * (x - (l + u) / 2)) ≠ 0 := (cos_pos_of_mem_Ioo ⟨by nlinarith [hx.1], by nlinarith [hx.2]⟩).ne'
    have dF : HasDerivAt F (f x - m) x := I (fun t => f t - m) (by fun_prop) x
    have t := (hasDerivAt_tan p).comp x (((hasDerivAt_id' x).sub_const ((l + u) / 2)).const_mul k)
    --> t : HasDerivAt (tan ∘ fun y => k * (y - (l + u) / 2)) (1 / cos (k * (x - (l + u) / 2)) ^ 2 * (k * 1)) x
    simp only [Function.comp_def] at t
    --> t : HasDerivAt (fun x => tan (k * (x - (l + u) / 2))) (1 / cos (k * (x - (l + u) / 2)) ^ 2 * (k * 1)) x
    refine (((I _ (by fun_prop) x).fun_sub (I _ (by fun_prop) x)).fun_add (dF.fun_mul ((((d x).sub_const m).const_mul 2).fun_add ((t.const_mul k).fun_mul dF)))).congr_deriv ?_
    --> ⊢ (k ^ 2)⁻¹ * f' x ^ 2 - (f x - m) ^ 2 + ((f x - m) * … + F x * (2 * f' x + (k * (1 / cos (k * (x - (l + u) / 2)) ^ 2 * (k * 1)) * F x + k * tan (k * (x - (l + u) / 2)) * (f x - m)))) = (f' x / k + k * F x) ^ 2 + …
    rw [← inv_one_add_tan_sq p, one_div, inv_inv]; generalize tan _ = T; field_simp; /-> T : ℝ  ⊢ f' x ^ 2 - k ^ 2 * (f x - m) ^ 2 + k ^ 2 * ((f x - m) * ((f x - m) * 2 + k * T * F x) + F x * (f' x * 2 + k * (k * F x * (1 + T ^ 2) + (f x - m) * T))) = (f' x + k ^ 2 * F x) ^ 2 + k ^ 2 * (f x - m + k * T * F x) ^ 2 -/ ring
  obtain ⟨x, _, e⟩ := exists_hasDerivAt_eq_slope _ _ h (fun x hx => (D x hx).continuousAt.continuousWithinAt) fun x hx => D x (Set.Ioo_subset_Icc_self hx)
  --> x : ℝ;  left✝ : x ∈ Set.Ioo l u
  --> e : (f' x / k + k * F x) ^ 2 + (f x - m + k * tan (k * (x - (l + u) / 2)) * F x) ^ 2 = (((∫ (t : ℝ) in l..u, (k ^ 2)⁻¹ * f' t ^ 2) - ∫ (t : ℝ) in l..u, (f t - m) ^ 2) + F u * (2 * (f u - m) + k * tan (k * (u - (l + u) / 2)) * F u) - (((∫ (t : ℝ) in l..l, (k ^ 2)⁻¹ * f' t ^ 2) - ∫ (t : ℝ) in l..l, (f t - m) ^ 2) + F l * (2 * (f l - m) + k * tan (k * (l - (l + u) / 2)) * F l))) / (u - l)
  have := (le_div_iff₀ ul).1 ((add_nonneg (sq_nonneg _) (sq_nonneg _)).trans e.le)
  --> this : 0 * (u - l) ≤ ((∫ (t : ℝ) in l..u, (k ^ 2)⁻¹ * f' t ^ 2) - ∫ (t : ℝ) in l..u, (f t - m) ^ 2) + F u * (2 * (f u - m) + k * tan (k * (u - (l + u) / 2)) * F u) - (((∫ (t : ℝ) in l..l, (k ^ 2)⁻¹ * f' t ^ 2) - ∫ (t : ℝ) in l..l, (f t - m) ^ 2) + F l * (2 * (f l - m) + k * tan (k * (l - (l + u) / 2)) * F l))
  simp only [F, z, intervalIntegral.integral_same] at this; /-> this : 0 * (u - l) ≤ … + 0 * (2 * (f u - m) + k * tan (k * (u - (l + u) / 2)) * 0) - (0 - 0 + 0 * (2 * (f l - m) + k * tan (k * (l - (l + u) / 2)) * 0)) -/ linarith
lemma bx_eq (l u : Fin 3 → ℝ) (x : Space) : bx l u x = if ∀ d, l d < x d ∧ x d ≤ u d then 1 else 0 := by
  simp [bx, iv, Set.indicator_apply, prod_boole]
lemma bx_nn (l u x) : 0 ≤ bx l u x := by rw [bx_eq]; /-> ⊢ 0 ≤ if ∀ (d : Fin 3), l d < x.ofLp d ∧ x.ofLp d ≤ u d then 1 else 0 -/ positivity
lemma bx_int (l u : Fin 3 → ℝ) (F : Space → ℝ) : ∫ y, F (WithLp.toLp 2 y) ∂Measure.pi (fun d => volume.restrict (Set.Ioc (l d) (u d))) = ∫ x, bx l u x * F x := by
  rw [← Measure.restrict_pi_pi, ← integral_indicator (MeasurableSet.univ_pi fun _ => measurableSet_Ioc), ← volume_pi,
    ← (EuclideanSpace.volume_preserving_symm_measurableEquiv_toLp (Fin 3)).integral_comp']
  --> ⊢ ∫ (x : WithLp 2 (Fin 3 → ℝ)), (Set.univ.pi fun x => Set.Ioc (l x) (u x)).indicator (fun y => F (WithLp.toLp 2 y)) ((MeasurableEquiv.toLp 2 (Fin 3 → ℝ)).symm x) ∂volume = ∫ (x : Space), bx l u x * F x
  congr 1; ext x; /-> x : WithLp 2 (Fin 3 → ℝ)  ⊢ … = bx l u x * F x -/ simp [bx_eq, Set.indicator]
lemma bx_vol {l u : Fin 3 → ℝ} (h : ∀ d, l d < u d) : HI (bx l u) (∏ d, (u d - l d)) :=
  (HI.prod3 fun d => iv_hi (h d).le continuous_const hasDerivAt_id').cg (by simp [bx]) rfl
lemma bx_bd (l u) : Dm (fun _ => 1) (bx l u) :=
  ⟨Finset.measurable_prod _ fun d _ => (measurable_const.indicator measurableSet_Ioc).comp (by fun_prop), 1, zero_le_one, fun x => by rw [bx_eq]; /-> ⊢ |if ∀ (d : Fin 3), l d < x.ofLp d ∧ x.ofLp d ≤ u d then 1 else 0| ≤ 1 * (fun x => 1) x -/ split_ifs <;> simp⟩
def gr (f : Space → ℝ) (x : Space) : ℝ := ∑ d, 1 / 2 * (pd d f x * pd d f x)
lemma gr_nn (f x) : 0 ≤ gr f x := sum_nonneg fun _ _ => mul_nonneg (by norm_num) (mul_self_nonneg _)
section
variable {f : Space → ℝ}
lemma Nice.grd (h : Nice f) : Dm wt (gr f) := Dm.sum _ fun d _ => (((h.dd d).mono wt_le).bmul (h.dd d)).smul _
lemma Nice.sq (h : Nice f) : Dm wt (fun x => f x ^ 2) := by simpa only [pow_two] using (h.dm.mono wt_le).bmul h.dm
lemma poin3 (h : Nice f) {l u : Fin 3 → ℝ} (lu : ∀ d, l d < u d) {k : ℝ} (k0 : 0 < k) (k1 : ∀ d, k * (u d - l d) < π) :
    (∫ x, bx l u x * f x ^ 2) - ip (bx l u) f ^ 2 / ∏ d, (u d - l d) ≤ 2 / k ^ 2 * ∫ x, bx l u x * gr f x := by
  have m : Measurable (WithLp.toLp 2 : (Fin 3 → ℝ) → Space) := by fun_prop
  have := Vr_pi 3 (fun d => volume.restrict (Set.Ioc (l d) (u d))) (fun d => by simp [lu d]) _ (fun d y => (k ^ 2)⁻¹ * pd d f (WithLp.toLp 2 y) ^ 2)
    ((h.dm.mono wt_le).comp m) (fun d => (((h.dd d).mono wt_le).comp m).sq.smul _) fun d x => by
      --> d : Fin 3;  x : Fin 3 → ℝ
      --> ⊢ (Vr (volume.restrict (Set.Ioc (l d) (u d))) fun t => f (WithLp.toLp 2 (Function.update x d t))) ≤ ∫ (t : ℝ) in Set.Ioc (l d) (u d), (k ^ 2)⁻¹ * pd d f (WithLp.toLp 2 (Function.update x d t)) ^ 2 ∂volume
      have e (t : ℝ) : WithLp.toLp 2 (Function.update x d t) = (WithLp.toLp 2 x - x d • ev d) + t • ev d := by
        ext c; /-> c : Fin 3  ⊢ (WithLp.toLp 2 (Function.update x d t)).ofLp c = (WithLp.toLp 2 x - x d • ev d + t • ev d).ofLp c -/ by_cases h : c = d <;> simp [ev, h]
      simp only [e]
      --> ⊢ (Vr … fun t => f (WithLp.toLp 2 x - x d • ev d + t • ev d)) ≤ ∫ (t : ℝ) in Set.Ioc (l d) (u d), (k ^ 2)⁻¹ * pd d f (WithLp.toLp 2 x - x d • ev d + t • ev d) ^ 2 ∂volume
      exact poin1 (pd_line h.df d _) ((h.dc d).comp (by fun_prop)) (lu d) k0 (k1 d)
  --> this : (Vr (Measure.pi fun d => volume.restrict (Set.Ioc (l d) (u d))) fun x => f (WithLp.toLp 2 x)) ≤ ∫ (x : Fin 3 → ℝ), ∑ d, (k ^ 2)⁻¹ * pd d f (WithLp.toLp 2 x) ^ 2 ∂Measure.pi fun d => volume.restrict (Set.Ioc (l d) (u d))
  have v := bx_int l u fun _ => 1
  --> v : (∫ (y : Fin 3 → ℝ), 1 ∂Measure.pi fun d => volume.restrict (Set.Ioc (l d) (u d))) = ∫ (x : Space), bx l u x * 1
  simp only [integral_const, smul_eq_mul, mul_one, (bx_vol lu).2] at v
  --> v : (Measure.pi fun d => volume.restrict (Set.Ioc (l d) (u d))).real Set.univ = ∏ d, (u d - l d)
  rw [Vr, bx_int l u f, bx_int l u (fun x => f x ^ 2), bx_int l u (fun x => ∑ d, (k ^ 2)⁻¹ * pd d f x ^ 2), v] at this
  --> this : (∫ (x : Space), bx l u x * f x ^ 2) - (∫ (x : Space), bx l u x * f x) ^ 2 / ∏ d, (u d - l d) ≤ ∫ (x : Space), bx l u x * ∑ d, (k ^ 2)⁻¹ * pd d f x ^ 2
  refine this.trans (le_of_eq ?_)
  --> ⊢ ∫ (x : Space), bx l u x * ∑ d, (k ^ 2)⁻¹ * pd d f x ^ 2 = 2 / k ^ 2 * ∫ (x : Space), bx l u x * gr f x
  rw [← integral_const_mul]; congr 1; ext x; simp only [gr, Fin.sum_univ_three]; /-> x : Space  ⊢ bx l u x * ((k ^ 2)⁻¹ * pd 0 f x ^ 2 + (k ^ 2)⁻¹ * pd 1 f x ^ 2 + (k ^ 2)⁻¹ * pd 2 f x ^ 2) = 2 / k ^ 2 * (bx l u x * (1 / 2 * (pd 0 f x * pd 0 f x) + 1 / 2 * (pd 1 f x * pd 1 f x) + 1 / 2 * (pd 2 f x * pd 2 f x))) -/ ring
lemma cell (h : Nice f) {l u : Fin 3 → ℝ} (lu : ∀ d, l d < u d) {V : Space → ℝ} (hV : Dm (fun _ => 1) V) {w lam kp s i1 i2 U : ℝ} (hw : ∀ d, u d - l d ≤ w) (hl : 0 < lam)
    (hs : ∀ x : Space, (∀ d, l d < x d ∧ x d ≤ u d) → V x - kp ≤ s) (hL : s < lam * 4.9298 / w ^ 2)
    (I1 : HI (fun x => bx l u x * V x) i1) (I2 : HI (fun x => bx l u x * V x ^ 2) i2)
    (hU : i1 - kp * ∏ d, (u d - l d) + (i2 - i1 ^ 2 / ∏ d, (u d - l d)) / (lam * 4.9298 / w ^ 2 - s) ≤ U * (∏ d, (u d - l d)) ^ 2) :
    ∫ x, bx l u x * ((V x - kp) * f x ^ 2 - lam * gr f x) ≤ U * ip (bx l u) f ^ 2 := by
  have w0 : 0 < w := by linarith [hw 0, lu 0]
  have P := poin3 h lu (k := 3.14 / w) (by positivity) fun d => lt_of_le_of_lt (by rw [div_mul_eq_mul_div, div_le_iff₀ w0]; linarith [hw d]) pi_gt_d2
  --> P : (∫ (x : Space), bx l u x * f x ^ 2) - ip (bx l u) f ^ 2 / ∏ d, (u d - l d) ≤ 2 / (3.14 / w) ^ 2 * ∫ (x : Space), bx l u x * gr f x
  have I0 := bx_vol lu
  --> I0 : HI (bx l u) (∏ d, (u d - l d))
  have v0 : 0 < ∏ d, (u d - l d) := prod_pos fun d _ => sub_pos.2 (lu d)
  generalize ∏ d, (u d - l d) = v at *
  --> v : ℝ;  hU : i1 - kp * v + (i2 - i1 ^ 2 / v) / (lam * 4.9298 / w ^ 2 - s) ≤ U * v ^ 2
  --> P : (∫ (x : Space), bx l u x * f x ^ 2) - ip (bx l u) f ^ 2 / v ≤ …;  I0 : HI (bx l u) v;  v0 : 0 < v
  have P := mul_le_mul_of_nonneg_left P (show 0 ≤ lam * 4.9298 / w ^ 2 by positivity)
  --> P : lam * 4.9298 / w ^ 2 * ((∫ (x : Space), bx l u x * f x ^ 2) - ip (bx l u) f ^ 2 / v) ≤ lam * 4.9298 / w ^ 2 * (2 / (3.14 / w) ^ 2 * ∫ (x : Space), bx l u x * gr f x)
  rw [← mul_assoc, show lam * 4.9298 / w ^ 2 * (2 / (3.14 / w) ^ 2) = lam by field_simp; norm_num] at P
  --> P : … ≤ lam * ∫ (x : Space), bx l u x * gr f x
  generalize lam * 4.9298 / w ^ 2 = L at *
  --> L : ℝ;  hL : s < L;  hU : i1 - kp * v + (i2 - i1 ^ 2 / v) / (L - s) ≤ U * v ^ 2
  --> P : L * ((∫ (x : Space), bx l u x * f x ^ 2) - ip (bx l u) f ^ 2 / v) ≤ lam * ∫ (x : Space), bx l u x * gr f x
  have B {g : Space → ℝ} (k : Dm wt g) := HI.of (((bx_bd l u).bmul k).int wt_int)
  --> B : ∀ {g : Space → ℝ}, Dm wt g → HI (fun x => bx l u x * g x) (∫ (x : Space), bx l u x * g x)
  obtain ⟨c, hc⟩ : ∃ c, ip (bx l u) f = c * v := ⟨_, (div_mul_cancel₀ _ v0.ne').symm⟩
  have Im : HI (fun x => bx l u x * f x) (c * v) := hc ▸ B h.dm
  have Ls := sub_pos.2 hL
  --> Ls : 0 < L - s
  have J : HI (fun x => bx l u x * (c ^ 2 * (V x - kp + (V x - i1 / v) ^ 2 / (L - s)) + 2 * c * (i1 / v - kp) * (f x - c) + L * (f x - c) ^ 2 - lam * gr f x))
      (c ^ 2 * (i1 - kp * v + (i2 - i1 ^ 2 / v) / (L - s)) + L * ((∫ x, bx l u x * f x ^ 2) - (c * v) ^ 2 / v) - lam * ∫ x, bx l u x * gr f x) :=
    ((((((I0.smul (c ^ 2 * (kp + (i1 / v) ^ 2 / (L - s) - 2 * i1 / v + L))).add (I1.smul (c ^ 2 * (1 - 2 * i1 / v / (L - s))))).add (I2.smul (c ^ 2 / (L - s)))).add
      (Im.smul (2 * c * (i1 / v - kp - L)))).add ((B h.sq).smul L)).sub ((B h.grd).smul lam)).cg (fun x => by ring) (by field_simp; ring)
  refine ((B (((hV.sub (Dm.const kp)).bmul h.sq).sub (h.grd.smul lam))).le J fun x => ?_).trans ?_
  --> x : Space
  --> ⊢ … ≤ bx l u x * (c ^ 2 * (V x - kp + (V x - i1 / v) ^ 2 / (L - s)) + 2 * c * (i1 / v - kp) * (f x - c) + L * (f x - c) ^ 2 - lam * gr f x)
  · rw [bx_eq]; split_ifs with hx
    --> hx : ∀ (d : Fin 3), l d < x.ofLp d ∧ x.ofLp d ≤ u d
    --> ⊢ 1 * ((V x - kp) * f x ^ 2 - lam * gr f x) ≤ 1 * (c ^ 2 * (V x - kp + (V x - i1 / v) ^ 2 / (L - s)) + 2 * c * (i1 / v - kp) * (f x - c) + L * (f x - c) ^ 2 - lam * gr f x)
    · have a := mul_le_mul_of_nonneg_right (hs x hx) (sq_nonneg (f x - c))
      --> a : (V x - kp) * (f x - c) ^ 2 ≤ s * (f x - c) ^ 2
      have b : 0 ≤ (c * (V x - i1 / v) - (L - s) * (f x - c)) ^ 2 / (L - s) := by positivity
      rw [show (c * (V x - i1 / v) - (L - s) * (f x - c)) ^ 2 / (L - s) = c ^ 2 * ((V x - i1 / v) ^ 2 / (L - s)) - 2 * c * (V x - i1 / v) * (f x - c) + (L - s) * (f x - c) ^ 2 by field_simp; ring] at b
      --> b : 0 ≤ c ^ 2 * ((V x - i1 / v) ^ 2 / (L - s)) - 2 * c * (V x - i1 / v) * (f x - c) + (L - s) * (f x - c) ^ 2
      linarith
    --> hx : ¬∀ (d : Fin 3), l d < x.ofLp d ∧ x.ofLp d ≤ u d
    --> ⊢ 0 * ((V x - kp) * f x ^ 2 - lam * gr f x) ≤ 0 * (c ^ 2 * (V x - kp + (V x - i1 / v) ^ 2 / (L - s)) + 2 * c * (i1 / v - kp) * (f x - c) + L * (f x - c) ^ 2 - lam * gr f x)
    · simp
  --> ⊢ c ^ 2 * (i1 - kp * v + (i2 - i1 ^ 2 / v) / (L - s)) + L * ((∫ (x : Space), bx l u x * f x ^ 2) - (c * v) ^ 2 / v) - lam * ∫ (x : Space), bx l u x * gr f x ≤ U * ip (bx l u) f ^ 2
  · rw [hc] at P ⊢; /-> P : L * ((∫ (x : Space), bx l u x * f x ^ 2) - (c * v) ^ 2 / v) ≤ lam * ∫ (x : Space), bx l u x * gr f x  ⊢ … ≤ U * (c * v) ^ 2 -/ linarith [mul_le_mul_of_nonneg_left hU (sq_nonneg c)]

lemma dm_cs (c : Continuous f) (s : HasCompactSupport f) : Dm wt f := by
  obtain ⟨C, h⟩ := (c.mul (by fun_prop : Continuous fun x : Space => exp ‖x‖)).bounded_above_of_compact_support s.mul_right
  --> C : ℝ;  h : ∀ (x : Space), ‖(f * fun x => rexp ‖x‖) x‖ ≤ C
  refine ⟨c.measurable, C, (norm_nonneg _).trans (h 0), fun x => ?_⟩
  --> x : Space  ⊢ |f x| ≤ C * wt x
  rw [wt, exp_neg, le_mul_inv_iff₀ (exp_pos _)]; /-> ⊢ |f x| * rexp ‖x‖ ≤ C -/ simpa using h x
lemma nice_cs (c : ContDiff ℝ (⊤ : ℕ∞) f) (s : HasCompactSupport f) : Nice f :=
  ⟨c, dm_cs c.continuous s, fun d => dm_cs ((c.continuous_fderiv (by simp)).clm_apply continuous_const) (s.fderiv_apply ℝ _)⟩
lemma hardy (h : Nice f) (s : HasCompactSupport f) (R : Space) {D : Space → ℝ} {ε v : ℝ} (hε : 0 ≤ ε) (i : HI (fun x => D x * f x ^ 2) v) (b : ∀ x, D x * d2 x R ≤ ε) : v ≤ 8 * ε * TT f f := by
  have K (η : ℝ) (hη : 0 < η) : ∫ x, d2 x R / (d2 x R + η) * (D x * f x ^ 2) ≤ 8 * ε * TT f f := by
    have p (x) : 0 < d2 x R + η := by linarith [d2_nn x R]
    have p' (x) := (p x).ne'
    --> p' : ∀ (x : Space), d2 x R + η ≠ 0
    have c2 : Differentiable ℝ fun x => d2 x R := by unfold d2; /-> ⊢ Differentiable ℝ fun x => (x.ofLp 0 - R.ofLp 0) ^ 2 + (x.ofLp 1 - R.ofLp 1) ^ 2 + (x.ofLp 2 - R.ofLp 2) ^ 2 -/ fun_prop
    have c3 := c2.continuous
    --> c3 : Continuous fun x => d2 x R
    have dA (d : Fin 3) : Differentiable ℝ fun x : Space => (x d - R d) / (d2 x R + η) := by simp only [div_eq_mul_inv]; /-> ⊢ Differentiable ℝ fun x => (x.ofLp d - R.ofLp d) * (d2 x R + η)⁻¹ -/ exact Differentiable.mul (by fun_prop) ((c2.add_const η).inv p')
    have pA (d x) : pd d (fun x : Space => (x d - R d) / (d2 x R + η)) x = 1 / (d2 x R + η) - 2 * ((x d - R d) / (d2 x R + η)) ^ 2 := by
      refine pd_of (dA d) ?_
      --> ⊢ HasDerivAt (fun t => ((x + t • ev d).ofLp d - R.ofLp d) / (d2 (x + t • ev d) R + η)) (1 / (d2 x R + η) - …) 0
      have e (t : ℝ) : d2 (x + t • ev d) R = d2 x R + (2 * (x d - R d) + t) * t := by fin_cases d <;> simp [d2, ev] <;> ring
      have e2 (t : ℝ) : (x + t • ev d) d = x d + t := by simp [ev]
      simp only [e, e2]
      --> ⊢ HasDerivAt (fun t => (x.ofLp d + t - R.ofLp d) / (d2 x R + (2 * (x.ofLp d - R.ofLp d) + t) * t + η)) … 0
      refine ((((hasDerivAt_id' 0).const_add _).sub_const _).fun_div (((((hasDerivAt_id' 0).const_add _).fun_mul (hasDerivAt_id' 0)).const_add _).add_const η) (by simpa using p' x)).congr_deriv ?_
      --> ⊢ (1 * (d2 x R + (2 * (x.ofLp d - R.ofLp d) + 0) * 0 + η) - (x.ofLp d + 0 - R.ofLp d) * (1 * 0 + (2 * (x.ofLp d - R.ofLp d) + 0) * 1)) / (d2 x R + (2 * (x.ofLp d - R.ofLp d) + 0) * 0 + η) ^ 2 = 1 / (d2 x R + η) - …
      have := p x
      --> this : 0 < d2 x R + η
      simp; /-> ⊢ (d2 x R + η - (x.ofLp d - R.ofLp d) * (2 * (x.ofLp d - R.ofLp d))) / (d2 x R + η) ^ 2 = (d2 x R + η)⁻¹ - … -/ field_simp
    have Z (d : Fin 3) : HI (fun x : Space => (x d - R d) / (d2 x R + η) * pd d (fun x => f x * f x) x + pd d (fun x : Space => (x d - R d) / (d2 x R + η)) x * (f x * f x)) 0 := by
      have cf := h.df.continuous
      --> cf : Continuous f
      have cA := (dA d).continuous
      --> cA : Continuous fun x => (x.ofLp d - R.ofLp d) / (d2 x R + η)
      have ff : Nice fun x => f x * f x := nice_cs (h.cd.mul h.cd) s.mul_left
      have i1 : Integrable fun x : Space => (x d - R d) / (d2 x R + η) * pd d (fun x => f x * f x) x :=
        (cA.mul (ff.dc d)).integrable_of_hasCompactSupport ((s.mul_left (f := f)).fderiv_apply ℝ _).mul_left
      have i2 : Integrable fun x : Space => pd d (fun x : Space => (x d - R d) / (d2 x R + η)) x * (f x * f x) := by
        simp only [pA]; /-> ⊢ Integrable (fun x => (1 / (d2 x R + η) - 2 * ((x.ofLp d - R.ofLp d) / (d2 x R + η)) ^ 2) * (f x * f x)) volume -/ exact Continuous.integrable_of_hasCompactSupport (by fun_prop (disch := exact p')) s.mul_left.mul_left
      refine ((HI.of i1).add (HI.of i2)).cg (fun _ => rfl) (add_eq_zero_iff_eq_neg.2 ?_).symm
      --> ⊢ ∫ (x : Space), … = -∫ (x : Space), …
      exact integral_mul_fderiv_eq_neg_fderiv_mul_of_integrable i2 i1 ((cA.mul ff.df.continuous).integrable_of_hasCompactSupport s.mul_left.mul_left) (fun x _ => dA d x) (fun x _ => ff.df x)
    have j : Integrable fun x => d2 x R / (d2 x R + η) * (D x * f x ^ 2) := i.1.bdd_mul (c := 1) (Measurable.aestronglyMeasurable (by fun_prop)) (.of_forall fun x => by
      --> x : Space  ⊢ ‖d2 x R / (d2 x R + η)‖ ≤ 1
      rw [norm_of_nonneg (div_nonneg (d2_nn _ _) (p x).le), div_le_one (p x)]; /-> ⊢ d2 x R ≤ d2 x R + η -/ linarith)
    refine ((HI.of j).le (((h.tt h).smul (8 * ε)).add ((HI.sum univ fun d _ => Z d).smul (2 * ε))) fun x => ?_).trans (by simp)
    --> x : Space
    --> ⊢ … ≤ 8 * ε * ∑ d, 1 / 2 * (pd d f x * pd d f x) + 2 * ε * ∑ i, ((x.ofLp i - R.ofLp i) / (d2 x R + η) * pd i (fun x => f x * f x) x + pd i (fun x => (x.ofLp i - R.ofLp i) / (d2 x R + η)) x * (f x * f x))
    have q := p x
    --> q : 0 < d2 x R + η
    refine le_trans (b := D x * d2 x R * (f x ^ 2 / (d2 x R + η))) (le_of_eq (by ring)) ((mul_le_mul_of_nonneg_right (b x) (by positivity)).trans ?_)
    --> ⊢ ε * (f x ^ 2 / (d2 x R + η)) ≤ …
    refine (le_add_of_nonneg_right (show 0 ≤ ε * (∑ d, (2 * pd d f x + (x d - R d) / (d2 x R + η) * f x) ^ 2 + 5 * η * f x ^ 2 / (d2 x R + η) ^ 2) by positivity)).trans (le_of_eq ?_)
    --> ⊢ ε * (f x ^ 2 / (d2 x R + η)) + ε * (∑ d, (2 * pd d f x + (x.ofLp d - R.ofLp d) / (d2 x R + η) * f x) ^ 2 + 5 * η * f x ^ 2 / (d2 x R + η) ^ 2) = …
    simp only [pA, pd_mul h.df h.df, Fin.sum_univ_three]; field_simp; unfold d2; ring
  rw [← i.2]
  --> ⊢ ∫ (x : Space), (fun x => D x * f x ^ 2) x ≤ 8 * ε * TT f f
  refine le_of_tendsto (x := 𝓝[>] (0:ℝ)) (tendsto_integral_filter_of_dominated_convergence _ (.of_forall fun η => ?_) ?_ i.1.norm ?_) (eventually_nhdsWithin_of_forall K)
  --> η : ℝ  ⊢ AEStronglyMeasurable (fun a => d2 a R / (d2 a R + η) * (D a * f a ^ 2)) volume
  · exact (Measurable.aestronglyMeasurable (by unfold d2; fun_prop)).mul i.1.1
  --> ⊢ ∀ᶠ (n : ℝ) in 𝓝[>] 0, ∀ᵐ (a : Space), ‖d2 a R / (d2 a R + n) * (D a * f a ^ 2)‖ ≤ ‖D a * f a ^ 2‖
  · refine eventually_nhdsWithin_of_forall fun η (hη : 0 < η) => .of_forall fun x => ?_
    --> η : ℝ;  hη : 0 < η;  x : Space  ⊢ ‖d2 x R / (d2 x R + η) * (D x * f x ^ 2)‖ ≤ ‖D x * f x ^ 2‖
    have := d2_nn x R
    --> this : 0 ≤ d2 x R
    rw [norm_mul]; refine mul_le_of_le_one_left (norm_nonneg _) ?_
    --> ⊢ ‖d2 x R / (d2 x R + η)‖ ≤ 1
    rw [norm_of_nonneg (by positivity), div_le_one (by positivity)]; linarith
  --> ⊢ ∀ᵐ (a : Space), Tendsto (fun n => d2 a R / (d2 a R + n) * (D a * f a ^ 2)) (𝓝[>] 0) (𝓝 (D a * f a ^ 2))
  · filter_upwards [Measure.ae_ne volume R] with x hx
    --> x : Space;  hx : x ≠ R
    --> ⊢ Tendsto (fun n => d2 x R / (d2 x R + n) * (D x * f x ^ 2)) (𝓝[>] 0) (𝓝 (D x * f x ^ 2))
    have : d2 x R ≠ 0 := by simpa [d2_eq, sub_eq_zero] using hx
    have c : ContinuousAt (fun η => d2 x R / (d2 x R + η) * (D x * f x ^ 2)) 0 := by fun_prop (disch := simpa)
    simpa [this] using c.tendsto.mono_left nhdsWithin_le_nhds
end
end Q
end

noncomputable section
namespace Q
open MeasureTheory Finset Function
open scoped RealInnerProductSpace

lemma int_perm {Y : Type} [MeasureSpace Y] [SigmaFinite (volume : Measure Y)] {n : ℕ} (p : Equiv.Perm (Fin n)) (F : (Fin n → Y) → ℝ) : ∫ x : Fin n → Y, F (x ∘ p) = ∫ x, F x :=
  (volume_measurePreserving_piCongrLeft (fun _ : Fin n => Y) p).symm.integral_comp' F
lemma gr_smul (c : ℝ) (f : Space → ℝ) (x) : gr (fun y => c * f y) x = c ^ 2 * gr f x := by
  have : fderiv ℝ (fun y => c * f y) = c • fderiv ℝ f := fderiv_const_smul_field (f := f) c
  simp [gr, pd, this, Fin.sum_univ_three]; /-> ⊢ 2⁻¹ * (c * (fderiv ℝ f x) (ev 0) * (c * (fderiv ℝ f x) (ev 0))) + 2⁻¹ * (c * (fderiv ℝ f x) (ev 1) * (c * (fderiv ℝ f x) (ev 1))) + 2⁻¹ * (c * (fderiv ℝ f x) (ev 2) * (c * (fderiv ℝ f x) (ev 2))) = c ^ 2 * (2⁻¹ * ((fderiv ℝ f x) (ev 0) * (fderiv ℝ f x) (ev 0)) + 2⁻¹ * ((fderiv ℝ f x) (ev 1) * (fderiv ℝ f x) (ev 1)) + 2⁻¹ * ((fderiv ℝ f x) (ev 2) * (fderiv ℝ f x) (ev 2))) -/ ring
def KX {n : ℕ} (f : (Fin n → X) → ℝ) (i : Fin n) (x : Fin n → X) : ℝ := gr (fun y => f (update x i (y, (x i).2))) (x i).1
def sg {n : ℕ} (p : Equiv.Perm (Fin n)) : ℝ := (Equiv.Perm.sign p : ℤ)
lemma sg_sq {n} (p : Equiv.Perm (Fin n)) : sg p ^ 2 = 1 := by rcases Int.units_eq_one_or (Equiv.Perm.sign p) with h | h <;> simp [sg, h]
lemma sg_mul {n} (p q : Equiv.Perm (Fin n)) : sg (p * q) = sg p * sg q := by simp [sg]
lemma sg_swap {n} {i j : Fin n} (h : i ≠ j) : sg (Equiv.swap i j) = -1 := by simp [sg, h]
def PS {n : ℕ} (S : Space → Space → ℝ) (x : Fin n → Space) : ℝ := ∑ i, ∑ j ∈ univ.erase i, S (x i) (x j)
structure St (n : ℕ) where
  f : (Fin (n+2) → X) → ℝ
  dm : Dm pw f
  anti : ∀ (p : Equiv.Perm (Fin (n+2))) x, f (x ∘ p) = sg p * f x
  sm : ∀ σ z, Nice fun y => f (Fin.cons (y, σ) z)
  kd : ∀ i, Integrable (KX f i)
  nrm : ∫ x, f x ^ 2 = (n+2).factorial
def gam (Ψ : Fk) (u v : TF) : ℝ := ∑ σ, ⟪fock.a (σ, u) Ψ, fock.a (σ, v) Ψ⟫
def DD (Ψ : Fk) (p q r s : TF) : ℝ := ∑ σ, ∑ τ, ⟪fock.a (τ, q) (fock.a (σ, p) Ψ), fock.a (τ, s) (fock.a (σ, r) Ψ)⟫
def EE (Ψ : Fk) (p q : TF) : Fk := ∑ σ, fock.d (σ, q) (fock.a (σ, p) Ψ)
lemma Fk.hi (u v : Fk) (n) : HI (fun z : Fin n → X => u.f (List.ofFn z) * v.f (List.ofFn z)) (II n u.f v.f) := HI.of (u.good.mi v.good n)
lemma level_le (m n : ℕ) (G : ℕ → ℕ → ℝ) (h : Numerics.psd m G) (T : ℕ → Fk) :
    (∑ i ∈ range m, ∑ j ∈ range m, G i j * II n (T i).f (T j).f) ≤ n.factorial * ∑ i ∈ range m, ∑ j ∈ range m, G i j * ⟪T i, T j⟫ := by
  have s := hasSum_sum (s := range m) fun i _ => hasSum_sum (s := range m) fun j _ => ((T i).summ (T j)).hasSum.mul_left (G i j)
  --> s : HasSum (fun b => ∑ i ∈ range m, ∑ i_1 ∈ range m, G i i_1 * (II b (T i).f (T i_1).f / ↑b.factorial)) (∑ i ∈ range m, ∑ i_1 ∈ range m, G i i_1 * ∑' (b : ℕ), II b (T i).f (T i_1).f / ↑b.factorial)
  simp only [← mul_div_assoc, ← sum_div] at s
  --> s : HasSum (fun b => (∑ i ∈ range m, ∑ i_1 ∈ range m, G i i_1 * II b (T i).f (T i_1).f) / ↑b.factorial) …
  rw [← div_le_iff₀' (by positivity)]
  --> ⊢ (∑ i ∈ range m, …) / ↑n.factorial ≤ …
  refine le_hasSum s n fun k _ => div_nonneg ?_ (by positivity)
  --> k : ℕ;  x✝ : k ≠ n  ⊢ 0 ≤ ∑ i ∈ range m, ∑ i_1 ∈ range m, G i i_1 * II k (T i).f (T i_1).f
  refine (HI.sum _ fun i _ => HI.sum _ fun j _ => ((T i).hi (T j) k).smul (G i j)).nn fun z => (h fun i => (T i).f (List.ofFn z)).trans (le_of_eq ?_)
  --> z : Fin k → X
  --> ⊢ ∑ i ∈ range m, ∑ j ∈ range m, (T i).f (List.ofFn z) * G i j * (T j).f (List.ofFn z) = ∑ i ∈ range m, ∑ i_1 ∈ range m, G i i_1 * ((T i).f (List.ofFn z) * (T i_1).f (List.ofFn z))
  congr! 2; /-> a✝¹ : x✝¹ ∈ range m;  a✝ : x✝ ∈ range m  ⊢ (T x✝¹).f (List.ofFn z) * G x✝¹ x✝ * (T x✝).f (List.ofFn z) = G x✝¹ x✝ * ((T x✝¹).f (List.ofFn z) * (T x✝).f (List.ofFn z)) -/ ring
namespace St
variable {n : ℕ} (S : St n)
def L (l : List X) : ℝ := if l.length = n + 2 then S.f fun i => l.getD i (0, true) else 0
lemma L_of (x : Fin (n+2) → X) : S.L (List.ofFn x) = S.f x := by
  rw [L, if_pos List.length_ofFn]; congr 1; funext i; /-> i : Fin (n + 2)  ⊢ (List.ofFn x).getD ↑i (0, true) = x i -/ rw [List.getD_eq_getElem _ _ (by rw [List.length_ofFn]; exact i.2), List.getElem_ofFn]
lemma L_z {l : List X} (h : l.length ≠ n + 2) : S.L l = 0 := if_neg h
def P : Fk := (⟨S.L, by
  --> ⊢ S.L ∈ FS
  refine ⟨fun m => ?_, fun k x y l => ?_, n + 3, fun l h => S.L_z (by omega)⟩
  --> m : ℕ  ⊢ Dm pw fun x => S.L (List.ofFn x)
  · by_cases h : m = n + 2
    --> h : m = n + 2
    · subst h; simp only [L_of]; /-> ⊢ Dm pw fun x => S.f x -/ exact S.dm
    --> h : ¬m = n + 2
    · simpa only [L, List.length_ofFn, if_neg h] using Dm.zero
  --> k : List X;  x y : X;  l : List X  ⊢ S.L (k ++ x :: y :: l) = -S.L (k ++ y :: x :: l)
  · simp only [L, List.length_append, List.length_cons]; split_ifs with h
    --> h : k.length + (l.length + 1 + 1) = n + 2
    --> ⊢ (S.f fun i => (k ++ x :: y :: l).getD ↑i (0, true)) = -S.f fun i => (k ++ y :: x :: l).getD ↑i (0, true)
    · rw [← neg_one_mul, ← sg_swap (n := n + 2) (i := ⟨k.length, by omega⟩) (j := ⟨k.length + 1, by omega⟩) (by simp), ← S.anti]
      --> ⊢ … = S.f ((fun i => …) ∘ ⇑(Equiv.swap ⟨k.length, ⋯⟩ ⟨k.length + 1, ⋯⟩))
      congr 1; funext i; simp only [comp, Equiv.swap_apply_def, Fin.ext_iff]; split_ifs with a b
      --> i : Fin (n + 2);  a : ↑i = k.length
      --> ⊢ (k ++ x :: y :: l).getD ↑i (0, true) = (k ++ y :: x :: l).getD ↑⟨k.length + 1, ⋯⟩ (0, true)
      · simp [a]
      --> i : Fin (n + 2);  a : ¬↑i = k.length;  b : ↑i = k.length + 1
      --> ⊢ (k ++ x :: y :: l).getD ↑i (0, true) = (k ++ y :: x :: l).getD ↑⟨k.length, ⋯⟩ (0, true)
      · simp [b]
      --> i : Fin (n + 2);  a : ¬↑i = k.length;  b : ¬↑i = k.length + 1
      --> ⊢ (k ++ x :: y :: l).getD ↑i (0, true) = (k ++ y :: x :: l).getD ↑i (0, true)
      · simp only [List.getD_eq_getElem?_getD, List.getElem?_append]; split_ifs
        --> h✝ : ↑i < k.length  ⊢ k[↑i]?.getD (0, true) = k[↑i]?.getD (0, true)
        · rfl
        --> h✝ : ¬↑i < k.length
        --> ⊢ (x :: y :: l)[↑i - k.length]?.getD (0, true) = (y :: x :: l)[↑i - k.length]?.getD (0, true)
        · rw [show (i:ℕ) - k.length = (i - k.length - 2) + 2 by omega]; /-> ⊢ (x :: y :: l)[↑i - k.length - 2 + 2]?.getD (0, true) = (y :: x :: l)[↑i - k.length - 2 + 2]?.getD (0, true) -/ rfl
    --> h : ¬k.length + (l.length + 1 + 1) = n + 2  ⊢ 0 = -0
    · simp⟩ : FS)
lemma P_f : S.P.f = S.L := rfl
lemma lev {u : Fk} (m : ℕ) (h : ∀ l : List X, l.length ≠ m → u.f l = 0) (v : Fk) : HI (fun z : Fin m → X => u.f (List.ofFn z) * v.f (List.ofFn z)) (m.factorial * ⟪u, v⟫) := by
  refine (u.hi v m).cg (fun _ => rfl) ?_
  --> ⊢ ↑m.factorial * ⟪u, v⟫ = II m u.f v.f
  rw [Fk.inner, tsum_eq_single m]
  --> ⊢ ↑m.factorial * (II m u.f v.f / ↑m.factorial) = II m u.f v.f
  · field_simp
  --> ⊢ ∀ (b' : ℕ), b' ≠ m → II b' u.f v.f / ↑b'.factorial = 0
  · intro k hk; have e (z : Fin k → X) := h (List.ofFn z) (by simpa); /-> k : ℕ;  hk : k ≠ m;  e : ∀ (z : Fin k → X), u.f (List.ofFn z) = 0  ⊢ II k u.f v.f / ↑k.factorial = 0 -/ simp [II, e]
lemma P_norm : ⟪S.P, S.P⟫ = 1 := by
  have := (lev (u := S.P) (n+2) (fun _ => S.L_z) S.P).2
  --> this : ∫ (x : Fin (n + 2) → X), (fun z => S.P.f (List.ofFn z) * S.P.f (List.ofFn z)) x = ↑(n + 2).factorial * ⟪S.P, S.P⟫
  simp only [P_f, L_of, ← pow_two, S.nrm] at this
  --> this : ↑(n + 2).factorial = ↑(n + 2).factorial * ⟪S.P, S.P⟫
  exact mul_left_cancel₀ (by positivity) (this.symm.trans (mul_one _).symm)
def mn (U : (Fin (n+2) → Space) → ℝ) : ℝ := (∫ x : Fin (n+2) → X, U (fun i => (x i).1) * S.f x ^ 2) / (n+2).factorial
def KE : ℝ := (∫ x, ∑ i, KX S.f i x) / (n+2).factorial
lemma dU {U : (Fin (n+2) → Space) → ℝ} (h : Dm (fun _ => 1) U) : Dm pw fun x : Fin (n+2) → X => U (fun i => (x i).1) * S.f x ^ 2 := by
  simp only [pow_two]; /-> ⊢ Dm pw fun x => (U fun i => (x i).1) * (S.f x * S.f x) -/ exact (h.comp (g := fun (x : Fin (n+2) → X) i => (x i).1) (by fun_prop)).bmul ((S.dm.mono pw_le).bmul S.dm)
lemma hU {U : (Fin (n+2) → Space) → ℝ} (h : Dm (fun _ => 1) U) : HI (fun x : Fin (n+2) → X => U (fun i => (x i).1) * S.f x ^ 2) ((n+2).factorial * S.mn U) :=
  ⟨(S.dU h).int pw_int, by rw [mn]; /-> ⊢ ∫ (x : Fin (n + 2) → X), (fun x => (U fun i => (x i).1) * S.f x ^ 2) x = ↑(n + 2).factorial * ((∫ (x : Fin (n + 2) → X), (U fun i => (x i).1) * S.f x ^ 2) / ↑(n + 2).factorial) -/ field_simp⟩
lemma mn_add {U V : (Fin (n+2) → Space) → ℝ} (h : Dm (fun _ => 1) U) (k : Dm (fun _ => 1) V) : S.mn (fun x => U x + V x) = S.mn U + S.mn V := by
  simp only [mn, add_mul]; /-> ⊢ (∫ (x : Fin (n + 2) → X), (U fun i => (x i).1) * S.f x ^ 2 + (V fun i => (x i).1) * S.f x ^ 2) / ↑(n + 2).factorial = (∫ (x : Fin (n + 2) → X), (U fun i => (x i).1) * S.f x ^ 2) / ↑(n + 2).factorial + (∫ (x : Fin (n + 2) → X), (V fun i => (x i).1) * S.f x ^ 2) / ↑(n + 2).factorial -/ rw [integral_add (S.hU h).1 (S.hU k).1, add_div]
lemma mn_smul (U : (Fin (n+2) → Space) → ℝ) (c : ℝ) : S.mn (fun x => c * U x) = c * S.mn U := by
  simp only [mn, mul_assoc, integral_const_mul, mul_div_assoc]
lemma mn_const (c : ℝ) : S.mn (fun _ => c) = c := by rw [mn, integral_const_mul, S.nrm]; /-> ⊢ c * ↑(n + 2).factorial / ↑(n + 2).factorial = c -/ field_simp
lemma sym (p : Equiv.Perm (Fin (n+2))) (g : (Fin (n+2) → X) → ℝ) : ∫ x : Fin (n+2) → X, g (x ∘ p) * S.f x ^ 2 = ∫ x, g x * S.f x ^ 2 := by
  rw [← int_perm p fun x => g x * S.f x ^ 2]; /-> ⊢ ∫ (x : Fin (n + 2) → X), g (x ∘ ⇑p) * S.f x ^ 2 = ∫ (x : Fin (n + 2) → X), g (x ∘ ⇑p) * S.f (x ∘ ⇑p) ^ 2 -/ simp only [S.anti, mul_pow, sg_sq, one_mul]
def sl (σ : Bool) (z : Fin (n+1) → X) (y : Space) : ℝ := S.f (Fin.cons (y, σ) z)
def Q1 (q : (Space → ℝ) → ℝ) (v : ℝ) : Prop := HI (fun z => ∑ σ, q (S.sl σ z)) ((n+1).factorial * v)
lemma hi_cons {m} {F : (Fin (m+1) → X) → ℝ} {v} (h : HI F v) : HI (fun z : Fin m → X => ∑ σ, ∫ y, F (Fin.cons (y, σ) z)) v := by
  have i := cons_int h.1
  --> i : Integrable (fun p => F (Fin.cons p.1 p.2)) (volume.prod volume)
  have e : (fun z : Fin m → X => ∫ x, F (Fin.cons x z)) =ᵐ[volume] fun z => ∑ σ, ∫ y, F (Fin.cons (y, σ) z) := by
    filter_upwards [i.prod_left_ae] with z hz using intX hz
  exact ⟨i.integral_prod_right.congr e, by rw [← integral_congr_ae e, ← int_cons' h.1, h.2]⟩
lemma qT : S.Q1 (fun f => TT f f) S.KE := by
  refine (hi_cons (HI.of (S.kd 0))).cg (fun z => ?_) ?_
  --> z : Fin (n + 1) → X
  --> ⊢ ∑ σ, (fun f => TT f f) (S.sl σ z) = ∑ σ, ∫ (y : Space), KX S.f 0 (Fin.cons (y, σ) z)
  · simp only [KX, Fin.update_cons_zero, Fin.cons_zero]; /-> ⊢ ∑ x, TT (S.sl x z) (S.sl x z) = ∑ x, ∫ (y : Space), gr (fun y => S.f (Fin.cons (y, x) z)) y -/ rfl
  --> ⊢ ↑(n + 1).factorial * S.KE = ∫ (x : Fin (n + 1 + 1) → X), KX S.f 0 x
  · have e (i) : ∫ x, KX S.f i x = ∫ x, KX S.f 0 x := by
      rw [← int_perm (Equiv.swap 0 i) (KX S.f 0)]; congr 1; ext x
      --> x : Fin (n + 2) → X  ⊢ KX S.f i x = KX S.f 0 (x ∘ ⇑(Equiv.swap 0 i))
      have u (y) : update (x ∘ Equiv.swap 0 i) 0 y = update x i y ∘ Equiv.swap 0 i := by simp [update_comp_equiv]
      simp only [KX, u, S.anti, gr_smul, sg_sq]; /-> ⊢ gr (fun y => S.f (update x i (y, (x i).2))) (x i).1 = 1 * gr (fun y => S.f (update x i (y, ((x ∘ ⇑(Equiv.swap 0 i)) 0).2))) ((x ∘ ⇑(Equiv.swap 0 i)) 0).1 -/ simp
    rw [KE, integral_finsetSum _ fun i _ => S.kd i, sum_congr rfl fun i _ => e i, Nat.factorial_succ (n+1)]
    --> ⊢ ↑(n + 1).factorial * ((∑ i, ∫ (x : Fin (n + 2) → X), KX S.f 0 x) / ↑((n + 1 + 1) * (n + 1).factorial)) = …
    simp only [sum_const, card_univ, Fintype.card_fin, nsmul_eq_mul]; push_cast; field_simp; /-> ⊢ (↑n + 2) * ∫ (x : Fin (n + 2) → X), KX S.f 0 x = (∫ (x : Fin (n + 2) → X), KX S.f 0 x) * (↑n + 1 + 1) -/ ring
lemma qU {U : Space → ℝ} (h : Dm (fun _ => 1) U) : S.Q1 (fun f => ∫ x, U x * f x ^ 2) (S.mn fun x => ∑ i, U (x i)) := by
  have I (i : Fin (n+2)) := (S.hU (h.comp (measurable_pi_apply i))).1
  --> I : ∀ (i : Fin (n + 2)), Integrable (fun x => U ((fun i => (x i).1) i) * S.f x ^ 2) volume
  refine (hi_cons (HI.of (I 0))).cg (fun z => rfl) ?_
  --> ⊢ (↑(n + 1).factorial * S.mn fun x => ∑ i, U (x i)) = ∫ (x : Fin (n + 1 + 1) → X), U ((fun i => (x i).1) 0) * S.f x ^ 2
  have e (i) := S.sym (Equiv.swap 0 i) fun x => U (x 0).1
  --> e : ∀ (i : Fin (n + 2)), ∫ (x : Fin (n + 2) → X), U ((x ∘ ⇑(Equiv.swap 0 i)) 0).1 * S.f x ^ 2 = ∫ (x : Fin (n + 2) → X), U (x 0).1 * S.f x ^ 2
  simp only [comp, Equiv.swap_apply_left] at e
  --> e : ∀ (i : Fin (n + 2)), ∫ (x : Fin (n + 2) → X), U (x i).1 * S.f x ^ 2 = …
  simp only [mn, sum_mul]
  --> ⊢ ↑(n + 1).factorial * ((∫ (x : Fin (n + 2) → X), ∑ i, U (x i).1 * S.f x ^ 2) / ↑(n + 2).factorial) = ∫ (x : Fin (n + 1 + 1) → X), U (x 0).1 * S.f x ^ 2
  rw [integral_finsetSum _ fun i _ => I i, sum_congr rfl fun i _ => e i, Nat.factorial_succ (n+1)]
  --> ⊢ ↑(n + 1).factorial * ((∑ i, ∫ (x : Fin (n + 2) → X), U (x 0).1 * S.f x ^ 2) / ↑((n + 1 + 1) * (n + 1).factorial)) = …
  simp only [sum_const, card_univ, Fintype.card_fin, nsmul_eq_mul]; push_cast; field_simp; /-> ⊢ (↑n + 2) * … = (∫ (x : Fin (n + 2) → X), U (x 0).1 * S.f x ^ 2) * (↑n + 1 + 1) -/ ring
lemma a_f (σ) (u : TF) (z : Fin (n+1) → X) : (fock.a (σ, u) S.P).f (List.ofFn z) = ip u.f (S.sl σ z) := by
  rw [fock_a]; congr 1; ext y; rw [sl, ← L_of, List.ofFn_cons]; /-> y : Space  ⊢ S.P.f ((y, σ) :: List.ofFn z) = S.L ((y, σ) :: List.ofFn z) -/ rfl
lemma a_lev (σ) (u : TF) (l : List X) (h : l.length ≠ n + 1) : (fock.a (σ, u) S.P).f l = 0 := by
  have e (x) : S.P.f (x :: l) = 0 := S.L_z (by simpa)
  simp [fock_a, e, ip]
lemma qG (u v : TF) : S.Q1 (fun f => ip u.f f * ip v.f f) (gam S.P u v) :=
  (HI.sum univ fun σ _ => lev _ (S.a_lev σ u) (fock.a (σ, v) S.P)).cg (fun z => by simp only [a_f]) (mul_sum _ _ _)
variable {S} in
lemma Q1.add {q r u v} (h : S.Q1 q u) (k : S.Q1 r v) : S.Q1 (fun f => q f + r f) (u + v) := (HI.add h k).cg (fun _ => sum_add_distrib) (mul_add _ _ _)
variable {S} in
lemma Q1.smul {q u} (h : S.Q1 q u) (c : ℝ) : S.Q1 (fun f => c * q f) (c * u) := (HI.smul h c).cg (fun _ => (mul_sum _ _ _).symm) (by ring)
variable {S} in
lemma Q1.sum {q : ℕ → _} {u : ℕ → ℝ} (s : Finset ℕ) (h : ∀ i, S.Q1 (q i) (u i)) : S.Q1 (fun f => ∑ i ∈ s, q i f) (∑ i ∈ s, u i) :=
  (HI.sum s fun i _ => h i).cg (fun _ => sum_comm) (mul_sum _ _ _)
lemma lift1 {q v} (h : S.Q1 q v) (m : ℕ) (F : ℕ → TF) (G : ℕ → ℕ → ℝ) (hG : Numerics.psd m G)
    (k : ∀ f, Nice f → ∀ z : ℕ → ℝ, 0 ≤ q f + 2 * ∑ i ∈ range m, ip (F i).f f * z i + ∑ i ∈ range m, ∑ j ∈ range m, G i j * (z i * z j)) (T : Bool → ℕ → Fk) :
    0 ≤ v + ∑ σ, (2 * ∑ i ∈ range m, ⟪fock.a (σ, F i) S.P, T σ i⟫ + ∑ i ∈ range m, ∑ j ∈ range m, G i j * ⟪T σ i, T σ j⟫) := by
  have A := (HI.add h (HI.sum univ fun σ _ => ((HI.sum (range m) fun i _ => lev _ (S.a_lev σ (F i)) (T σ i)).smul 2).add
    (HI.sum (range m) fun i _ => HI.sum (range m) fun j _ => ((T σ i).hi (T σ j) (n+1)).smul (G i j)))).nn fun z => by
      --> z : Fin (n + 1) → X
      --> ⊢ 0 ≤ ∑ σ, q (S.sl σ z) + ∑ i, (2 * ∑ i_1 ∈ range m, ((fock.a (i, F i_1)) S.P).f (List.ofFn z) * (T i i_1).f (List.ofFn z) + ∑ i_1 ∈ range m, ∑ i_2 ∈ range m, G i_1 i_2 * ((T i i_1).f (List.ofFn z) * (T i i_2).f (List.ofFn z)))
      rw [← sum_add_distrib]; refine sum_nonneg fun σ _ => ?_
      --> σ : Bool;  x✝ : σ ∈ univ
      --> ⊢ 0 ≤ q (S.sl σ z) + (2 * ∑ i ∈ range m, ((fock.a (σ, F i)) S.P).f (List.ofFn z) * (T σ i).f (List.ofFn z) + ∑ i ∈ range m, ∑ i_1 ∈ range m, G i i_1 * ((T σ i).f (List.ofFn z) * (T σ i_1).f (List.ofFn z)))
      simp only [a_f, ← add_assoc]; /-> ⊢ 0 ≤ q (S.sl σ z) + 2 * ∑ x ∈ range m, ip (F x).f (S.sl σ z) * (T σ x).f (List.ofFn z) + … -/ exact k _ (S.sm σ z) _
  --> A : 0 ≤ ↑(n + 1).factorial * v + ∑ i, (2 * ∑ i_1 ∈ range m, ↑(n + 1).factorial * ⟪(fock.a (i, F i_1)) S.P, T i i_1⟫ + ∑ i_1 ∈ range m, ∑ i_2 ∈ range m, G i_1 i_2 * II (n + 1) (T i i_1).f (T i i_2).f)
  have B (σ) := level_le m (n+1) G hG (T σ)
  --> B : ∀ (σ : Bool), ∑ i ∈ range m, ∑ j ∈ range m, G i j * II (n + 1) (T σ i).f (T σ j).f ≤ ↑(n + 1).factorial * ∑ i ∈ range m, ∑ j ∈ range m, G i j * ⟪T σ i, T σ j⟫
  simp only [Fintype.sum_bool, ← mul_sum] at A
  --> A : 0 ≤ ↑(n + 1).factorial * v + (2 * (↑(n + 1).factorial * ∑ i ∈ range m, ⟪(fock.a (true, F i)) S.P, T true i⟫) + ∑ i ∈ range m, ∑ i_1 ∈ range m, G i i_1 * II (n + 1) (T true i).f (T true i_1).f + (2 * (↑(n + 1).factorial * ∑ i ∈ range m, ⟪(fock.a (false, F i)) S.P, T false i⟫) + ∑ i ∈ range m, ∑ i_1 ∈ range m, G i i_1 * II (n + 1) (T false i).f (T false i_1).f))
  simp only [Fintype.sum_bool]
  --> ⊢ 0 ≤ v + (2 * ∑ i ∈ range m, ⟪(fock.a (true, F i)) S.P, T true i⟫ + ∑ i ∈ range m, ∑ j ∈ range m, G i j * ⟪T true i, T true j⟫ + (2 * ∑ i ∈ range m, ⟪(fock.a (false, F i)) S.P, T false i⟫ + ∑ i ∈ range m, ∑ j ∈ range m, G i j * ⟪T false i, T false j⟫))
  refine le_of_mul_le_mul_left ?_ (show (0:ℝ) < (n+1).factorial by positivity)
  --> ⊢ ↑(n + 1).factorial * 0 ≤ ↑(n + 1).factorial * (v + …)
  linarith [B true, B false]
def w2 (p : Space × Space) : ℝ := wt p.1 * wt p.2
lemma w2_int : Integrable w2 := wt_int.mul_prod wt_int
def xx (u v : TF) (F : Space × Space → ℝ) : ℝ := ∫ p : Space × Space, u.f p.1 * v.f p.2 * F p
lemma xx_hi (u v : TF) {F} (h : Dm w2 F) : HI (fun p : Space × Space => u.f p.1 * v.f p.2 * F p) (xx u v F) :=
  HI.of ((((u.bd.comp measurable_fst).bmul (v.bd.comp measurable_snd)).bmul h).int w2_int)
def s2 (σ τ : Bool) (z : Fin n → X) (p : Space × Space) : ℝ := S.f (Fin.cons (p.1, σ) (Fin.cons (p.2, τ) z))
lemma s2_eq (σ τ z p) : S.s2 σ τ z p = S.P.f ((p.1, σ) :: (p.2, τ) :: List.ofFn z) := by rw [s2, ← L_of, List.ofFn_cons, List.ofFn_cons]; /-> ⊢ S.L ((p.1, σ) :: (p.2, τ) :: List.ofFn z) = S.P.f ((p.1, σ) :: (p.2, τ) :: List.ofFn z) -/ rfl
lemma s2_dm (σ τ z) : Dm w2 (S.s2 σ τ z) := by
  rw [funext (S.s2_eq σ τ z)]; /-> ⊢ Dm w2 fun x => S.P.f ((x.1, σ) :: (x.2, τ) :: List.ofFn z) -/ exact (S.P.good.two _).comp (g := fun p : Space × Space => ((p.1, σ), (p.2, τ))) (by fun_prop)
def Q2 (q : (Space × Space → ℝ) → ℝ) (v : ℝ) : Prop := HI (fun z => ∑ σ, ∑ τ, q (S.s2 σ τ z)) (n.factorial * v)
lemma qD (p q r s : TF) : S.Q2 (fun F => xx p q F * xx r s F) (DD S.P p q r s) := by
  have e (σ τ p q) (z : Fin n → X) : (fock.a (τ, q) (fock.a (σ, p) S.P)).f (List.ofFn z) = xx p q (S.s2 σ τ z) := by
    rw [xx, Measure.volume_eq_prod, integral_prod_symm _ (xx_hi p q (S.s2_dm σ τ z)).1]
    --> ⊢ … = ∫ (y : Space) (x : Space), p.f (x, y).1 * q.f (x, y).2 * S.s2 σ τ z (x, y)
    simp only [fock_a, ip, s2_eq, ← integral_const_mul]; congr! 4; /-> x✝¹ x✝ : Space  ⊢ q.f x✝¹ * (p.f x✝ * S.P.f ((x✝, σ) :: (x✝¹, τ) :: List.ofFn z)) = p.f x✝ * q.f x✝¹ * S.P.f ((x✝, σ) :: (x✝¹, τ) :: List.ofFn z) -/ ring
  refine (HI.sum univ fun σ _ => HI.sum univ fun τ _ => lev (u := fock.a (τ, q) (fock.a (σ, p) S.P)) n (fun l h => ?_) (fock.a (τ, s) (fock.a (σ, r) S.P))).cg
    (fun z => by simp only [e]) (by simp only [DD, mul_sum])
  --> σ : Bool;  x✝¹ : σ ∈ univ;  τ : Bool;  x✝ : τ ∈ univ;  l : List X;  h : l.length ≠ n
  --> ⊢ ((fock.a (τ, q)) ((fock.a (σ, p)) S.P)).f l = 0
  have e (x) := S.a_lev σ p (x :: l) (by simpa)
  --> e : ∀ (x : X), ((fock.a (σ, p)) S.P).f (x :: l) = 0
  rw [fock_a]; /-> ⊢ (ip q.f fun x => ((fock.a (σ, p)) S.P).f ((x, τ) :: l)) = 0 -/ simp [e, ip]
lemma w2_le (p) : w2 p ≤ 1 := mul_le_one₀ (wt_le _) (wt_pos _).le (wt_le _)
lemma V_hi {V F : Space × Space → ℝ} (h : Dm (fun _ => 1) V) (k : Dm w2 F) : HI (fun p => V p * F p ^ 2) (∫ p, V p * F p ^ 2) := by
  simp only [pow_two]; /-> ⊢ HI (fun p => V p * (F p * F p)) (∫ (p : Space × Space), V p * (F p * F p)) -/ exact HI.of ((h.bmul ((k.mono w2_le).bmul k)).int w2_int)
lemma qS {V : Space → Space → ℝ} (h : Dm (fun _ => 1) fun p : Space × Space => V p.1 p.2) : S.Q2 (fun F => ∫ p : Space × Space, V p.1 p.2 * F p ^ 2) (S.mn (PS V)) := by
  have I (i j : Fin (n+2)) := (S.hU (h.comp (g := fun x : Fin (n+2) → Space => (x i, x j)) (by fun_prop))).1
  --> I : ∀ (i j : Fin (n + 2)), Integrable (fun x => V ((fun i => (x i).1) i, (fun i => (x i).1) j).1 ((fun i => (x i).1) i, (fun i => (x i).1) j).2 * S.f x ^ 2) volume
  refine (hi_cons (hi_cons (HI.of (I 0 1)))).cg (fun z => ?_) ?_
  --> z : Fin n → X
  --> ⊢ ∑ σ, ∑ τ, … (S.s2 σ τ z) = ∑ σ, ∫ (y : Space), ∑ σ_1, ∫ (y_1 : Space), V ((fun i => (Fin.cons (y_1, σ_1) (Fin.cons (y, σ) z) i).1) 0, (fun i => (Fin.cons (y_1, σ_1) (Fin.cons (y, σ) z) i).1) 1).1 ((fun i => (Fin.cons (y_1, σ_1) (Fin.cons (y, σ) z) i).1) 0, (fun i => (Fin.cons (y_1, σ_1) (Fin.cons (y, σ) z) i).1) 1).2 * S.f (Fin.cons (y_1, σ_1) (Fin.cons (y, σ) z)) ^ 2
  · rw [sum_comm]; refine sum_congr rfl fun τ _ => ?_
    --> τ : Bool;  x✝ : τ ∈ univ
    --> ⊢ ∑ x, … (S.s2 x τ z) = ∫ (y : Space), ∑ σ, ∫ (y_1 : Space), V ((fun i => (Fin.cons (y_1, σ) (Fin.cons (y, τ) z) i).1) 0, (fun i => (Fin.cons (y_1, σ) (Fin.cons (y, τ) z) i).1) 1).1 ((fun i => (Fin.cons (y_1, σ) (Fin.cons (y, τ) z) i).1) 0, (fun i => (Fin.cons (y_1, σ) (Fin.cons (y, τ) z) i).1) 1).2 * S.f (Fin.cons (y_1, σ) (Fin.cons (y, τ) z)) ^ 2
    have i (σ) := (V_hi h (S.s2_dm σ τ z)).1
    --> i : ∀ (σ : Bool), Integrable (fun p => V p.1 p.2 * S.s2 σ τ z p ^ 2) volume
    exact (sum_congr rfl fun σ _ => integral_prod_symm _ (i σ)).trans (integral_finsetSum _ fun σ _ => (i σ).integral_prod_right).symm
  --> ⊢ ↑n.factorial * S.mn (PS V) = ∫ (x : Fin (n + 1 + 1) → X), V ((fun i => (x i).1) 0, (fun i => (x i).1) 1).1 ((fun i => (x i).1) 0, (fun i => (x i).1) 1).2 * S.f x ^ 2
  have e (i j : Fin (n+2)) (hj : j ∈ univ.erase i) : ∫ x : Fin (n+2) → X, V (x i).1 (x j).1 * S.f x ^ 2 = ∫ x : Fin (n+2) → X, V (x 0).1 (x 1).1 * S.f x ^ 2 := by
    rw [← S.sym (Equiv.swap 0 i * Equiv.swap 1 (Equiv.swap 0 i j)) fun x => V (x 0).1 (x 1).1]
    --> ⊢ … = ∫ (x : Fin (n + 2) → X), V ((x ∘ ⇑(Equiv.swap 0 i * Equiv.swap 1 ((Equiv.swap 0 i) j))) 0).1 ((x ∘ ⇑(Equiv.swap 0 i * Equiv.swap 1 ((Equiv.swap 0 i) j))) 1).1 * S.f x ^ 2
    have : Equiv.swap 1 (Equiv.swap 0 i j) 0 = 0 := Equiv.swap_apply_of_ne_of_ne (by simp) (by rw [ne_comm, Ne, Equiv.swap_apply_eq_iff]; /-> ⊢ ¬j = (Equiv.swap 0 i) 0 -/ simpa using hj)
    simp [this]
  simp only [mn, PS, sum_mul]
  --> ⊢ ↑n.factorial * ((∫ (x : Fin (n + 2) → X), ∑ x_1, ∑ i ∈ univ.erase x_1, V (x x_1).1 (x i).1 * S.f x ^ 2) / ↑(n + 2).factorial) = ∫ (x : Fin (n + 1 + 1) → X), V (x 0).1 (x 1).1 * S.f x ^ 2
  rw [(HI.sum _ fun i _ => HI.sum _ fun j hj => ⟨I i j, e i j hj⟩).2, Nat.factorial_succ (n+1), Nat.factorial_succ n]
  --> ⊢ ↑n.factorial * ((∑ i, ∑ i ∈ univ.erase i, ∫ (x : Fin (n + 2) → X), V (x 0).1 (x 1).1 * S.f x ^ 2) / ↑((n + 1 + 1) * ((n + 1) * n.factorial))) = …
  simp only [sum_const, card_erase_of_mem (mem_univ _), card_univ, Fintype.card_fin, nsmul_eq_mul]; push_cast; field_simp; /-> ⊢ (↑n + 2) * … = (∫ (x : Fin (n + 2) → X), V (x 0).1 (x 1).1 * S.f x ^ 2) * (↑n + 1 + 1) -/ ring
lemma lift2 {q v} (h : S.Q2 q v) {ι : Type} (s : Finset ι) (a b : ι → TF) (Z : ι → ι → ℝ)
    (k : ∀ F, Dm w2 F → ∑ i ∈ s, ∑ j ∈ s, Z i j * (xx (a i) (b i) F * xx (a j) (b j) F) ≤ q F) : ∑ i ∈ s, ∑ j ∈ s, Z i j * DD S.P (a i) (b i) (a j) (b j) ≤ v := by
  refine le_of_mul_le_mul_left ?_ (show (0:ℝ) < n.factorial by positivity)
  --> ⊢ ↑n.factorial * ∑ i ∈ s, ∑ j ∈ s, Z i j * DD S.P (a i) (b i) (a j) (b j) ≤ ↑n.factorial * v
  refine ((HI.sum s fun i _ => HI.sum s fun j _ => HI.smul (S.qD (a i) (b i) (a j) (b j)) (Z i j)).cg (fun z => ?_) ?_).le h
    fun z => sum_le_sum fun σ _ => sum_le_sum fun τ _ => k _ (S.s2_dm σ τ z)
  --> z : Fin n → X
  --> ⊢ ∑ i, ∑ i_1, ∑ i_2 ∈ s, ∑ j ∈ s, Z i_2 j * (xx (a i_2) (b i_2) (S.s2 i i_1 z) * xx (a j) (b j) (S.s2 i i_1 z)) = ∑ i ∈ s, ∑ i_1 ∈ s, Z i i_1 * ∑ σ, ∑ τ, (fun F => xx (a i) (b i) F * xx (a i_1) (b i_1) F) (S.s2 σ τ z)
  · simp only [Fintype.sum_bool, mul_add, sum_add_distrib]
  --> ⊢ … = ∑ i ∈ s, ∑ i_1 ∈ s, Z i i_1 * (↑n.factorial * DD S.P (a i) (b i) (a i_1) (b i_1))
  · simp only [mul_sum]; congr! 2; /-> x✝¹ : ι;  a✝¹ : x✝¹ ∈ s;  x✝ : ι;  a✝ : x✝ ∈ s  ⊢ ↑n.factorial * (Z x✝¹ x✝ * DD S.P (a x✝¹) (b x✝¹) (a x✝) (b x✝)) = Z x✝¹ x✝ * (↑n.factorial * DD S.P (a x✝¹) (b x✝¹) (a x✝) (b x✝)) -/ ring
variable {S} in
lemma Q2.add {q r u v} (h : S.Q2 q u) (k : S.Q2 r v) : S.Q2 (fun f => q f + r f) (u + v) := (HI.add h k).cg (fun _ => by simp only [sum_add_distrib]) (mul_add _ _ _)
variable {S} in
lemma Q2.smul {q u} (h : S.Q2 q u) (c : ℝ) : S.Q2 (fun f => c * q f) (c * u) := (HI.smul h c).cg (fun _ => by simp only [mul_sum]) (by ring)
variable {S} in
lemma Q2.sum {q : ℕ → _} {u : ℕ → ℝ} (s : Finset ℕ) (h : ∀ i, S.Q2 (q i) (u i)) : S.Q2 (fun f => ∑ i ∈ s, q i f) (∑ i ∈ s, u i) := …  -- left out, as it's much like another proof
variable {S} in
lemma Q2.le {q r u v} (h : S.Q2 q u) (k : S.Q2 r v) (e : ∀ F, Dm w2 F → q F ≤ r F) : u ≤ v :=
  le_of_mul_le_mul_left (HI.le h k fun z => sum_le_sum fun σ _ => sum_le_sum fun τ _ => e _ (S.s2_dm σ τ z)) (by positivity)
lemma liftW {U : (Fin (n+2) → Space) → ℝ} (h : Dm (fun _ => 1) U) (m : ℕ) (F : ℕ → TF) (c : ℕ → ℝ) (G : ℕ → ℕ → ℝ) (hG : Numerics.psd m G)
    (k : ∀ x (t : ℝ) (z : ℕ → ℝ), 0 ≤ U x * t ^ 2 + 2 * ∑ i ∈ range m, (∑ j, (F i).f (x j) - c i) * t * z i + ∑ i ∈ range m, ∑ j ∈ range m, G i j * (z i * z j)) (T : ℕ → Fk) :
    0 ≤ S.mn U + 2 * ∑ i ∈ range m, (⟪mulF (F i) S.P, T i⟫ - c i * ⟪S.P, T i⟫) + ∑ i ∈ range m, ∑ j ∈ range m, G i j * ⟪T i, T j⟫ := by
  have e (i) : HI (fun x : Fin (n+2) → X => (∑ j, (F i).f (x j).1 - c i) * S.f x * (T i).f (List.ofFn x)) ((n+2).factorial * (⟪mulF (F i) S.P, T i⟫ - c i * ⟪S.P, T i⟫)) :=
    ((lev (u := mulF (F i) S.P) (n+2) (fun l h => by rw [mulF_f, P_f, S.L_z h, mul_zero]) (T i)).sub ((lev (u := S.P) (n+2) (fun _ => S.L_z) (T i)).smul (c i))).cg
      (fun x => by simp only [mulF_f, P_f, L_of, List.map_ofFn, List.sum_ofFn, comp]; ring) (by ring)
  have A := (((S.hU h).add ((HI.sum (range m) fun i _ => e i).smul 2)).add
    (HI.sum (range m) fun i _ => HI.sum (range m) fun j _ => ((T i).hi (T j) (n+2)).smul (G i j))).nn fun x => k _ _ _
  --> A : 0 ≤ ↑(n + 2).factorial * S.mn U + 2 * ∑ i ∈ range m, ↑(n + 2).factorial * (⟪mulF (F i) S.P, T i⟫ - c i * ⟪S.P, T i⟫) + ∑ i ∈ range m, ∑ i_1 ∈ range m, G i i_1 * II (n + 2) (T i).f (T i_1).f
  rw [← mul_sum] at A
  --> A : 0 ≤ ↑(n + 2).factorial * S.mn U + 2 * (↑(n + 2).factorial * ∑ i ∈ range m, …) + …
  refine le_of_mul_le_mul_left ?_ (show (0:ℝ) < (n+2).factorial by positivity)
  --> ⊢ ↑(n + 2).factorial * 0 ≤ ↑(n + 2).factorial * (… + …)
  linarith [level_le m (n+2) G hG T]
end St
end Q
end

noncomputable section
namespace Q
open MeasureTheory Finset Function

section
variable {n : ℕ}
def qw (x : Fin n → Space) : ℝ := ∏ i, wt (x i)
lemma qw_pos (x : Fin n → Space) : 0 < qw x := prod_pos fun _ _ => wt_pos _
lemma qw_le (x : Fin n → Space) : qw x ≤ 1 := prod_le_one (fun _ _ => (wt_pos _).le) fun _ _ => wt_le _
lemma qw_int : Integrable (qw (n := n)) := Integrable.fintype_prod (f := fun _ => wt) fun _ => wt_int
lemma qdm_cs {f : (Fin n → Space) → ℝ} (c : Continuous f) (s : HasCompactSupport f) : Dm qw f := by
  obtain ⟨C, h⟩ := (c.mul (Continuous.inv₀ (f := qw) (by unfold qw; fun_prop) fun x => (qw_pos x).ne')).bounded_above_of_compact_support s.mul_right
  --> C : ℝ;  h : ∀ (x : Fin n → Space), ‖(f * qw⁻¹) x‖ ≤ C
  refine ⟨c.measurable, C, (norm_nonneg _).trans (h 0), fun x => ?_⟩
  --> x : Fin n → Space  ⊢ |f x| ≤ C * qw x
  rw [← mul_inv_le_iff₀ (qw_pos _)]; /-> ⊢ |f x| * (qw x)⁻¹ ≤ C -/ simpa [abs_of_pos (qw_pos x)] using h x
lemma int_ins (i : Fin (n+1)) {F : (Fin (n+1) → Space) → ℝ} (h : Integrable F) : ∫ x, F x = ∫ z : Fin n → Space, ∫ y, F (i.insertNth y z) := …  -- left out, as it's much like another proof
lemma sing_int (i : Fin (n+1)) {R : (Fin n → Space) → Space} (hR : Measurable R) {F : (Fin (n+1) → Space) → ℝ} (h : Dm qw F) :
    Integrable fun x => 1 / ‖x i - R (i.removeNth x)‖ * F x := by
  have b (R : Space) := (HI.of wt_int).add ((H_coul one_pos R R).smul (hk 1 1)⁻¹)
  --> b : ∀ (R : Space), HI (fun x => wt x + (hk 1 1)⁻¹ * (H 1 R x * (1 / ‖x - R‖))) ((∫ (x : Space), wt x) + (hk 1 1)⁻¹ * Cs 1 (d2 R R))
  have p := hk_pos one_pos 1
  --> p : 0 < hk 1 1
  have le (R x : Space) : ‖1 / ‖x - R‖ * wt x‖ ≤ wt x + (hk 1 1)⁻¹ * (H 1 R x * (1 / ‖x - R‖)) := by
    have w := wt_pos x
    --> w : 0 < wt x
    have q : 0 < H 1 R x := hk_pos one_pos _
    rw [Real.norm_of_nonneg (by positivity)]
    --> ⊢ 1 / ‖x - R‖ * wt x ≤ wt x + (hk 1 1)⁻¹ * (H 1 R x * (1 / ‖x - R‖))
    rcases le_total 1 ‖x - R‖ with c | c
    --> c : 1 ≤ ‖x - R‖
    · exact le_add_of_le_of_nonneg (mul_le_of_le_one_left w.le (div_le_one_of_le₀ c (norm_nonneg _))) (by positivity)
    --> c : ‖x - R‖ ≤ 1
    · refine le_add_of_nonneg_of_le w.le ?_
      --> ⊢ 1 / ‖x - R‖ * wt x ≤ (hk 1 1)⁻¹ * (H 1 R x * (1 / ‖x - R‖))
      rw [← mul_assoc, mul_comm]; gcongr; refine (wt_le x).trans ?_
      --> ⊢ 1 ≤ (hk 1 1)⁻¹ * H 1 R x
      rw [one_le_inv_mul₀ p, H, hk, hk, d2_eq]; gcongr; /-> ⊢ ‖x - R‖ ^ 2 ≤ 1 -/ exact pow_le_one₀ (norm_nonneg _) c
  have j (R : Space) := (b R).1.mono' (Measurable.aestronglyMeasurable (by fun_prop)) (.of_forall (le R))
  --> j : ∀ (R : Space), Integrable (fun x => 1 / ‖x - R‖ * wt x) volume
  have ms : Measurable fun p : Space × (Fin n → Space) => 1 / ‖p.1 - R p.2‖ * wt p.1 * qw p.2 := by unfold qw; /-> ⊢ Measurable fun p => 1 / ‖p.1 - R p.2‖ * wt p.1 * ∏ i, wt (p.2 i) -/ fun_prop
  have I : Integrable (fun p : Space × (Fin n → Space) => 1 / ‖p.1 - R p.2‖ * wt p.1 * qw p.2) := by
    refine (integrable_prod_iff' ms.aestronglyMeasurable).2 ⟨.of_forall fun z => (j (R z)).mul_const (qw z), ?_⟩
    --> ⊢ Integrable (fun y => ∫ (x : Space), ‖1 / ‖(x, y).1 - R (x, y).2‖ * wt (x, y).1 * qw (x, y).2‖ ∂volume) volume
    refine (qw_int.const_mul ((∫ x, wt x) + (hk 1 1)⁻¹ * Cs 1 0)).mono' ms.norm.stronglyMeasurable.integral_prod_left'.aestronglyMeasurable (.of_forall fun z => ?_)
    --> z : Fin n → Space
    --> ⊢ ‖∫ (x : Space), ‖1 / ‖(x, z).1 - R (x, z).2‖ * wt (x, z).1 * qw (x, z).2‖ ∂volume‖ ≤ ((∫ (x : Space), wt x) + (hk 1 1)⁻¹ * Cs 1 0) * qw z
    rw [Real.norm_of_nonneg (by positivity)]
    --> ⊢ ∫ (x : Space), ‖1 / ‖(x, z).1 - R (x, z).2‖ * wt (x, z).1 * qw (x, z).2‖ ∂volume ≤ ((∫ (x : Space), wt x) + (hk 1 1)⁻¹ * Cs 1 0) * qw z
    simp only [norm_mul _ (qw z), integral_mul_const, Real.norm_of_nonneg (qw_pos z).le]
    --> ⊢ (∫ (a : Space), ‖1 / ‖a - R z‖ * wt a‖ ∂volume) * qw z ≤ ((∫ (x : Space), wt x) + (hk 1 1)⁻¹ * Cs 1 0) * qw z
    refine mul_le_mul_of_nonneg_right (((HI.of (j (R z)).norm).le (b (R z)) (le _)).trans (by simp [d2])) (qw_pos z).le
  obtain ⟨m, C, _, h⟩ := h
  --> m : Measurable F;  C : ℝ;  left✝ : 0 ≤ C;  h : ∀ (x : Fin (n + 1) → Space), |F x| ≤ C * qw x
  refine (((volume_preserving_piFinSuccAbove (fun _ : Fin (n+1) => Space) i).integrable_comp_of_integrable I).const_mul C).mono'
    (Measurable.aestronglyMeasurable (by unfold Fin.removeNth; fun_prop)) (.of_forall fun x => ?_)
  --> x : Fin (n + 1) → Space
  --> ⊢ ‖1 / ‖x i - R (i.removeNth x)‖ * F x‖ ≤ C * ((fun p => 1 / ‖p.1 - R p.2‖ * wt p.1 * qw p.2) ∘ ⇑(MeasurableEquiv.piFinSuccAbove (fun x => Space) i)) x
  rw [norm_mul, Real.norm_of_nonneg (by positivity)]
  --> ⊢ 1 / ‖x i - R (i.removeNth x)‖ * ‖F x‖ ≤ …
  refine (mul_le_mul_of_nonneg_left (h x) (by positivity)).trans (le_of_eq ?_)
  --> ⊢ 1 / ‖x i - R (i.removeNth x)‖ * (C * qw x) = …
  rw [qw, Fin.prod_univ_succAbove _ i]
  --> ⊢ 1 / ‖x i - R (i.removeNth x)‖ * (C * (wt (x i) * ∏ i_1, wt (x (i.succAbove i_1)))) = …
  show _ = C * (1 / ‖x i - R (i.removeNth x)‖ * wt (x i) * ∏ j, wt (x (i.succAbove j))); /-> ⊢ … = C * (1 / ‖x i - R (i.removeNth x)‖ * wt (x i) * ∏ j, wt (x (i.succAbove j))) -/ ring
lemma sing1 (i : Fin (n+1)) (R : Space) {F : (Fin (n+1) → Space) → ℝ} (h : Dm qw F) : Integrable fun x => 1 / ‖x i - R‖ * F x := sing_int i (R := fun _ => R) measurable_const h
lemma sing2 {i j : Fin (n+1)} (k : j ≠ i) {F : (Fin (n+1) → Space) → ℝ} (h : Dm qw F) : Integrable fun x => 1 / ‖x i - x j‖ * F x := by
  obtain ⟨j, rfl⟩ := Fin.exists_succAbove_eq k
  --> j : Fin n;  k : i.succAbove j ≠ i  ⊢ Integrable (fun x => 1 / ‖x i - x (i.succAbove j)‖ * F x) volume
  exact sing_int i (measurable_pi_apply j) h
lemma slice_nn (i : Fin (n+1)) {F : (Fin (n+1) → Space) → ℝ} {v} (h : HI F v) (k : ∀ x, 0 ≤ ∫ y, F (update x i y)) : 0 ≤ v := by
  rw [← h.2, int_ins i h.1]; /-> ⊢ 0 ≤ ∫ (z : Fin n → Space) (y : Space), F (i.insertNth y z) -/ exact integral_nonneg fun z => by simpa using k (i.insertNth 0 z)
def KI (f : (Fin n → Space) → ℝ) (i : Fin n) (x : Fin n → Space) : ℝ := gr (fun y => f (update x i y)) (x i)
lemma pd_upd {f : (Fin n → Space) → ℝ} (h : Differentiable ℝ f) (i x d) : pd d (fun y => f (update x i y)) (x i) = fderiv ℝ f x (Pi.single i (ev d)) := by
  have := ((h _).hasFDerivAt.comp (x i) (hasFDerivAt_update (i := i) x (x i))).fderiv
  --> this : fderiv ℝ (f ∘ update x i) (x i) = fderiv ℝ f (update x i (x i)) ∘SL ContinuousLinearMap.pi (Pi.single i (ContinuousLinearMap.id ℝ Space))
  simp only [comp_def] at this
  --> this : fderiv ℝ (fun x_1 => f (update x i x_1)) (x i) = …
  rw [pd, this]; simp only [update_eq_self, ContinuousLinearMap.comp_apply]; congr 1; funext j
  --> j : Fin n
  --> ⊢ (ContinuousLinearMap.pi (Pi.single i (ContinuousLinearMap.id ℝ Space))) (ev d) j = Pi.single i (ev d) j
  by_cases e : j = i
  --> e : j = i
  · subst e; /-> this : fderiv ℝ (fun x_1 => f (update x j x_1)) (x j) = fderiv ℝ f (update x j (x j)) ∘SL ContinuousLinearMap.pi (Pi.single j (ContinuousLinearMap.id ℝ Space))  ⊢ (ContinuousLinearMap.pi (Pi.single j (ContinuousLinearMap.id ℝ Space))) (ev d) j = Pi.single j (ev d) j -/ simp
  --> e : ¬j = i
  · simp [e]
def Vc (Z : ℕ → ℝ) (R : ℕ → Space) (e : ℝ) (x : Fin n → Space) : ℝ :=
  1 / 2 * PS (fun x y => 1 / ‖x - y‖) x - ∑ i, ∑ a ∈ range 6, Z a * (1 / ‖x i - R a‖) + e
lemma PS_Iio (S : Space → Space → ℝ) (h : ∀ x y, S x y = S y x) (x : Fin n → Space) : ∑ i, ∑ j ∈ Iio i, S (x i) (x j) = 1 / 2 * PS S x := by
  have a : ∑ i, ∑ j ∈ Ioi i, S (x i) (x j) = ∑ i, ∑ j ∈ Iio i, S (x i) (x j) := by
    rw [sum_comm' (t' := univ) (s' := fun j => Iio j) (by simp)]; /-> ⊢ ∑ y, ∑ x_1 < y, S (x x_1) (x y) = ∑ i, ∑ j < i, S (x i) (x j) -/ exact sum_congr rfl fun _ _ => sum_congr rfl fun _ _ => h _ _
  have b (i : Fin n) : univ.erase i = (Ioi i).disjUnion (Iio i) (disjoint_Ioi_Iio i) := by ext j; simp; /-> j : Fin n  ⊢ ¬j = i ↔ ¬i = j -/ omega
  simp only [PS, b, sum_disjUnion, sum_add_distrib, a]; /-> ⊢ ∑ i, ∑ j < i, S (x i) (x j) = 1 / 2 * (∑ i, ∑ j < i, S (x i) (x j) + ∑ i, ∑ j < i, S (x i) (x j)) -/ ring
lemma Vc_hi (Z R e) {F : (Fin (n+1) → Space) → ℝ} (h : Dm qw F) : HI (fun x => Vc Z R e x * F x)
    (1 / 2 * (∑ i, ∑ j ∈ univ.erase i, ∫ x, 1 / ‖x i - x j‖ * F x) - (∑ i, ∑ a ∈ range 6, Z a * ∫ x, 1 / ‖x i - R a‖ * F x) + e * ∫ x, F x) :=
  ((((HI.sum univ fun i _ => HI.sum (univ.erase i) fun j hj => HI.of (sing2 (ne_of_mem_erase hj) h)).smul (1 / 2)).sub
    (HI.sum univ fun i _ => HI.sum (range 6) fun a _ => (HI.of (sing1 i (R a) h)).smul (Z a))).add ((HI.of (h.int qw_int)).smul e)).cg
    (fun x => by simp only [Vc, PS, add_mul, sub_mul, mul_assoc, sum_mul]) rfl
lemma PS_bd {V : Space → Space → ℝ} (h : Dm (fun _ => 1) fun p : Space × Space => V p.1 p.2) : Dm (fun _ => 1) (PS (n := n) V) :=
  Dm.sum _ fun i _ => Dm.sum _ fun j _ => h.comp (g := fun x : Fin n → Space => (x i, x j)) (by fun_prop)
lemma US_bd {U : Space → ℝ} (h : Dm (fun _ => 1) U) : Dm (fun _ => 1) fun x : Fin n → Space => ∑ i, U (x i) :=
  Dm.sum _ fun i _ => h.comp (measurable_pi_apply i)
structure Sm (f : (Fin n → Space) → ℝ) : Prop where
  cd : ContDiff ℝ (⊤ : ℕ∞) f
  cs : HasCompactSupport f
lemma Sm.kd {f : (Fin n → Space) → ℝ} (h : Sm f) (i) : Dm qw (KI f i) := by
  unfold KI gr; simp only [pd_upd (h.cd.differentiable (by simp))]
  --> ⊢ Dm qw fun x => ∑ x_1, 1 / 2 * ((fderiv ℝ f x) (Pi.single i (ev x_1)) * (fderiv ℝ f x) (Pi.single i (ev x_1)))
  refine Dm.sum _ fun d _ => Dm.smul ?_ _
  --> d : Fin 3;  x✝ : d ∈ univ
  --> ⊢ Dm qw fun x => (fderiv ℝ f x) (Pi.single i (ev d)) * (fderiv ℝ f x) (Pi.single i (ev d))
  have := qdm_cs ((h.cd.continuous_fderiv (by simp)).clm_apply continuous_const) (h.cs.fderiv_apply ℝ (Pi.single i (ev d)))
  --> this : Dm qw fun x => (fderiv ℝ f x) (Pi.single i (ev d))
  exact (this.mono qw_le).bmul this
lemma Sm.dm {f : (Fin n → Space) → ℝ} (h : Sm f) : Dm qw f := qdm_cs h.cd.continuous h.cs
lemma Sm.sq {f : (Fin n → Space) → ℝ} (h : Sm f) : Dm qw fun x => f x ^ 2 := by simpa only [pow_two] using (h.dm.mono qw_le).bmul h.dm
lemma Sm.scs {f : (Fin n → Space) → ℝ} (h : Sm f) (x i) : HasCompactSupport fun y => f (update x i y) := h.cs.comp_isClosedEmbedding (isClosedEmbedding_update x i)
lemma Sm.sl {f : (Fin n → Space) → ℝ} (h : Sm f) (x i) : Nice fun y => f (update x i y) := nice_cs (h.cd.comp (contDiff_update _ x i)) (h.scs x i)
lemma kin_eq {f : (Fin n → Space) → ℝ} (h : Differentiable ℝ f) (x) : kinetic (fun _ => 1) f x = ∑ i, KI f i x := by
  simp only [kinetic, KI, gr, pd_upd h, ev]; congr! 2; /-> x✝¹ : Fin n;  a✝¹ : x✝¹ ∈ univ;  x✝ : Fin 3;  a✝ : x✝ ∈ univ  ⊢ (fderiv ℝ f x) (Pi.single x✝¹ (EuclideanSpace.single x✝ 1)) ^ 2 / (2 * 1) = 1 / 2 * ((fderiv ℝ f x) (Pi.single x✝¹ (EuclideanSpace.single x✝ 1)) * (fderiv ℝ f x) (Pi.single x✝¹ (EuclideanSpace.single x✝ 1))) -/ ring
lemma soften {f : (Fin (n+1) → Space) → ℝ} (h : Sm f) (Z R e) (U : ℕ → Space → ℝ) (ε : ℕ → ℝ) (V : Space → Space → ℝ) (hU : ∀ a < 6, Dm (fun _ => 1) (U a))
    (hV : Dm (fun _ => 1) fun p : Space × Space => V p.1 p.2) (hε : ∀ a < 6, 0 ≤ ε a) (A : ∀ a < 6, ∀ x, (Z a * (1 / ‖x - R a‖) - U a x) * d2 x (R a) ≤ ε a) (B : ∀ x y, x ≠ y → V x y ≤ 1 / ‖x - y‖) :
    (1 - 8 * ∑ a ∈ range 6, ε a) * (∫ x, ∑ i, KI f i x) + ∫ x, (1 / 2 * PS V x - ∑ i, ∑ a ∈ range 6, U a (x i) + e) * f x ^ 2 ≤ ∫ x, ∑ i, KI f i x + Vc Z R e x * f x ^ 2 := by
  have K (i) := HI.of ((h.kd i).int qw_int)
  --> K : ∀ (i : Fin (n + 1)), HI (KI f i) (∫ (x : Fin (n + 1) → Space), KI f i x)
  have v (i j : Fin (n+1)) := HI.of (((hV.comp (g := fun x : Fin (n+1) → Space => (x i, x j)) (by fun_prop)).bmul h.sq).int qw_int)
  --> v : ∀ (i j : Fin (n + 1)), HI (fun x => V (x i, x j).1 (x i, x j).2 * f x ^ 2) (∫ (x : Fin (n + 1) → Space), V (x i, x j).1 (x i, x j).2 * f x ^ 2)
  have u (i : Fin (n+1)) (a) (ha : a ∈ range 6) := HI.of ((((hU a (mem_range.1 ha)).comp (measurable_pi_apply i)).bmul h.sq).int qw_int)
  --> u : ∀ (i : Fin (n + 1)), ∀ a ∈ range 6, HI (fun x => U a (x i) * f x ^ 2) (∫ (x : Fin (n + 1) → Space), U a (x i) * f x ^ 2)
  have E := ((((HI.sum univ fun i _ => HI.sum (univ.erase i) fun j _ => v i j).smul (1 / 2)).sub (HI.sum univ fun i _ => HI.sum (range 6) (u i))).add ((HI.of (h.sq.int qw_int)).smul e)).cg
    (g := fun x => (1 / 2 * PS V x - ∑ i, ∑ a ∈ range 6, U a (x i) + e) * f x ^ 2) (fun x => by simp only [PS, add_mul, sub_mul, mul_assoc, sum_mul]) rfl
  --> E : HI (fun x => (1 / 2 * PS V x - ∑ i, ∑ a ∈ range 6, U a (x i) + e) * f x ^ 2) (((1 / 2 * ∑ i, ∑ i_1 ∈ univ.erase i, ∫ (x : Fin (n + 1) → Space), V (x i, x i_1).1 (x i, x i_1).2 * f x ^ 2) - ∑ i, ∑ i_1 ∈ range 6, ∫ (x : Fin (n + 1) → Space), U i_1 (x i) * f x ^ 2) + e * ∫ (x : Fin (n + 1) → Space), f x ^ 2)
  rw [((HI.sum univ fun i _ => K i).add (Vc_hi Z R e h.sq)).2, (HI.sum univ fun i _ => K i).2, E.2]
  have b := sum_nonneg (s := univ) fun i _ => sum_nonneg (s := univ.erase i) fun j hj => slice_nn i ((HI.of (sing2 (ne_of_mem_erase hj) h.sq)).sub (v i j)) fun x => by
    --> i : Fin (n + 1);  x✝ : i ∈ univ;  j : Fin (n + 1);  hj : j ∈ univ.erase i;  x : Fin (n + 1) → Space
    --> ⊢ 0 ≤ ∫ (y : Space), 1 / ‖update x i y i - update x i y j‖ * f (update x i y) ^ 2 - V (update x i y i, update x i y j).1 (update x i y i, update x i y j).2 * f (update x i y) ^ 2
    refine integral_nonneg_of_ae ?_
    --> ⊢ 0 ≤ᵐ[volume] fun y => …
    filter_upwards [Measure.ae_ne volume (x j)] with y hy
    --> y : Space;  hy : y ≠ x j  ⊢ 0 y ≤ … - V (update x i y i) (update x i y j) * f (update x i y) ^ 2
    simp only [update_self, update_of_ne (ne_of_mem_erase hj), Pi.zero_apply, sub_nonneg]
    --> ⊢ V y (x j) * f (update x i y) ^ 2 ≤ 1 / ‖y - x j‖ * f (update x i y) ^ 2
    exact mul_le_mul_of_nonneg_right (B _ _ hy) (sq_nonneg _)
  --> b : 0 ≤ ∑ i, ∑ i_1 ∈ univ.erase i, ((∫ (x : Fin (n + 1) → Space), 1 / ‖x i - x i_1‖ * f x ^ 2) - ∫ (x : Fin (n + 1) → Space), V (x i, x i_1).1 (x i, x i_1).2 * f x ^ 2)
  --> ⊢ (long)
  have a := sum_nonneg (s := univ) fun i _ => sum_nonneg (s := range 6) fun a ha => slice_nn i (((K i).smul (8 * ε a)).sub (((HI.of (sing1 i (R a) h.sq)).smul (Z a)).sub (u i a ha))) fun x => by
    --> i : Fin (n + 1);  x✝ : i ∈ univ;  a : ℕ;  ha : a ∈ range 6;  x : Fin (n + 1) → Space
    --> ⊢ 0 ≤ ∫ (y : Space), 8 * ε a * KI f i (update x i y) - (Z a * (1 / ‖update x i y i - R a‖ * f (update x i y) ^ 2) - U a (update x i y i) * f (update x i y) ^ 2)
    simp only [KI, update_self, update_idem, ← mul_assoc (Z a), ← sub_mul]
    --> ⊢ 0 ≤ ∫ (y : Space), 8 * ε a * gr (fun y => f (update x i y)) y - (Z a * (1 / ‖y - R a‖) - U a y) * f (update x i y) ^ 2
    have t := ((h.sl x i).tt (h.sl x i)).smul (8 * ε a)
    --> t : HI (fun x_1 => 8 * ε a * ∑ d, 1 / 2 * (pd d (fun y => f (update x i y)) x_1 * pd d (fun y => f (update x i y)) x_1)) (8 * ε a * TT (fun y => f (update x i y)) fun y => f (update x i y))
    by_cases I : Integrable fun y => (Z a * (1 / ‖y - R a‖) - U a y) * f (update x i y) ^ 2
    --> I : Integrable (fun y => (Z a * (1 / ‖y - R a‖) - U a y) * f (update x i y) ^ 2) volume
    · exact le_of_le_of_eq (sub_nonneg.2 (hardy (h.sl x i) (h.scs x i) (R a) (hε a (mem_range.1 ha)) (HI.of I) (A a (mem_range.1 ha)))) (t.sub (HI.of I)).2.symm
    --> I : ¬Integrable (fun y => (Z a * (1 / ‖y - R a‖) - U a y) * f (update x i y) ^ 2) volume
    · refine (integral_undef fun j => I ?_).ge
      --> j : Integrable (fun y => 8 * ε a * gr (fun y => f (update x i y)) y - (Z a * (1 / ‖y - R a‖) - U a y) * f (update x i y) ^ 2) volume
      --> ⊢ Integrable (fun y => (Z a * (1 / ‖y - R a‖) - U a y) * f (update x i y) ^ 2) volume
      exact (t.1.sub j).congr (.of_forall fun y => by simp only [Pi.sub_apply, gr]; /-> y : Space  ⊢ 8 * ε a * ∑ d, 1 / 2 * (pd d (fun y => f (update x i y)) y * pd d (fun y => f (update x i y)) y) - (8 * ε a * ∑ d, 1 / 2 * (pd d (fun y => f (update x i y)) y * pd d (fun y => f (update x i y)) y) - …) = (Z a * (1 / ‖y - R a‖) - U a y) * f (update x i y) ^ 2 -/ ring)
  --> a : 0 ≤ ∑ i, ∑ i_1 ∈ range 6, ((8 * ε i_1 * ∫ (x : Fin (n + 1) → Space), KI f i x) - ((Z i_1 * ∫ (x : Fin (n + 1) → Space), 1 / ‖x i - R i_1‖ * f x ^ 2) - ∫ (x : Fin (n + 1) → Space), U i_1 (x i) * f x ^ 2))
  --> ⊢ (long)
  simp only [sum_sub_distrib, ← sum_mul, ← mul_sum] at a b
  --> a : 0 ≤ ((8 * ∑ i ∈ range 6, ε i) * ∑ i, …) - ((∑ x, ∑ x_1 ∈ range 6, Z x_1 * ∫ (x_2 : Fin (n + 1) → Space), 1 / ‖x_2 x - R x_1‖ * f x_2 ^ 2) - ∑ x, ∑ x_1 ∈ range 6, ∫ (x_2 : Fin (n + 1) → Space), U x_1 (x_2 x) * f x_2 ^ 2)
  --> b : 0 ≤ (∑ x, ∑ x_1 ∈ univ.erase x, ∫ (x_2 : Fin (n + 1) → Space), 1 / ‖x_2 x - x_2 x_1‖ * f x_2 ^ 2) - ∑ x, ∑ x_1 ∈ univ.erase x, ∫ (x_2 : Fin (n + 1) → Space), V (x_2 x) (x_2 x_1) * f x_2 ^ 2
  --> ⊢ (long)
  linarith
lemma pauli_perm {up : ℕ} {f : (Fin n → Space) → ℝ} (h : Pauli up f) (p : Equiv.Perm (Fin n)) (k : ∀ i, (p i).val < up ↔ i.val < up) (x) : f (x ∘ p) = sg p * f x := by
  induction' e : p.support.card using Nat.strong_induction_on with m ih generalizing p x
  --> m : ℕ
  --> ih : ∀ m_1 < m, ∀ (p : Equiv.Perm (Fin n)), (∀ (i : Fin n), ↑(p i) < up ↔ ↑i < up) → ∀ (x : Fin n → Space), #p.support = m_1 → f (x ∘ ⇑p) = sg p * f x
  --> e : #p.support = m
  by_cases z : ∀ i, p i = i
  --> z : ∀ (i : Fin n), p i = i
  · rw [show p = 1 from Equiv.ext z]; /-> ⊢ f (x ∘ ⇑1) = sg 1 * f x -/ simp [sg]
  --> z : ¬∀ (i : Fin n), p i = i
  obtain ⟨i, hi⟩ := not_forall.1 z
  --> i : Fin n;  hi : ¬p i = i
  have := ih _ (e ▸ Equiv.Perm.card_support_swap_mul hi) (Equiv.swap i (p i) * p) (fun j => by
    --> j : Fin n  ⊢ ↑((Equiv.swap i (p i) * p) j) < up ↔ ↑j < up
    have := k i; have := k j
    --> this✝ : ↑(p i) < up ↔ ↑i < up;  this : ↑(p j) < up ↔ ↑j < up
    simp only [Equiv.Perm.mul_apply, Equiv.swap_apply_def]; split_ifs <;> omega) (x ∘ Equiv.swap i (p i)) rfl
  --> this : f ((x ∘ ⇑(Equiv.swap i (p i))) ∘ ⇑(Equiv.swap i (p i) * p)) = sg (Equiv.swap i (p i) * p) * f (x ∘ ⇑(Equiv.swap i (p i)))
  rw [h i (p i) (Ne.symm hi) (k i).symm, sg_mul, sg_swap (Ne.symm hi)] at this
  --> this : f ((x ∘ ⇑(Equiv.swap i (p i))) ∘ ⇑(Equiv.swap i (p i) * p)) = -1 * sg p * -f x
  simpa [comp_def] using this
lemma spinful {up : ℕ} {f : (Fin (n+2) → Space) → ℝ} (h : Sm f) (P : Pauli up f) (N : ∫ x, f x ^ 2 = 1) : ∃ S : St n, S.KE = ∫ x, ∑ i, KI f i x ∧
    ∀ V : (Fin (n+2) → Space) → ℝ, Dm (fun _ => 1) V → (∀ (p : Equiv.Perm (Fin (n+2))) x, V (x ∘ p) = V x) → S.mn V = ∫ x, V x * f x ^ 2 := by
  classical
  let ok (σ : Fin (n+2) → Bool) (p : Equiv.Perm (Fin (n+2))) := ∀ i, σ (p i) = true ↔ i.val < up
  obtain ⟨q, hq⟩ : ∃ q : (Fin (n+2) → Bool) → Equiv.Perm (Fin (n+2)), ∀ σ p, ok σ p → ok σ (q σ) := ⟨fun σ => Classical.epsilon (ok σ), fun σ p h => Classical.epsilon_spec ⟨p, h⟩⟩
  let e (σ) : ℝ := if ok σ (q σ) then sg (q σ) else 0
  have m : 0 < ∫ σ, e σ ^ 2 := by
    rw [integral_fintype .of_finite]
    --> ⊢ 0 < ∑ x, volume.real {x} • e x ^ 2
    refine sum_pos' (fun _ _ => by positivity) ⟨fun i => decide (i.val < up), mem_univ _, ?_⟩
    --> ⊢ 0 < volume.real {fun i => decide (↑i < up)} • (e fun i => decide (↑i < up)) ^ 2
    have := hq (fun i => decide (i.val < up)) 1 (fun i => decide_eq_true_iff)
    --> this : ok (fun i => decide (↑i < up)) (q fun i => decide (↑i < up))
    simp only [e, if_pos this, sg_sq, Measure.real, volume_pi, Measure.pi_singleton]; /-> ⊢ 0 < (∏ i, volume {decide (↑i < up)}).toReal • 1 -/ simp [volume]
  obtain ⟨c, hc⟩ : ∃ c : ℝ, c ^ 2 * ∫ σ, e σ ^ 2 = (n+2).factorial := ⟨√((n+2).factorial / ∫ σ, e σ ^ 2), by rw [Real.sq_sqrt (by positivity), div_mul_cancel₀ _ m.ne']⟩
  let F (x : Fin (n+2) → X) := (c * e fun i => (x i).2) * f ((fun i => (x i).1) ∘ q fun i => (x i).2)
  have D (k : (Fin (n+2) → Bool) → ℝ) (g : (Fin (n+2) → Bool) → (Fin (n+2) → Space) → ℝ) (hg : ∀ σ, Dm qw (g σ)) :
      Dm pw fun x : Fin (n+2) → X => (k fun i => (x i).2) * g (fun i => (x i).2) ((fun i => (x i).1) ∘ q fun i => (x i).2) := by
    have this (σ) : Dm pw fun x : Fin (n+2) → X => (if (fun i => (x i).2) = σ then k σ else 0) * g σ ((fun i => (x i).1) ∘ q σ) := by
      refine Dm.bmul ⟨(measurable_of_finite fun s => if s = σ then k σ else 0).comp (f := fun (x : Fin (n+2) → X) i => (x i).2) (by fun_prop), |k σ|, abs_nonneg _, fun x => by dsimp only; split_ifs <;> simp⟩ ?_
      --> ⊢ Dm pw fun x => g σ ((fun i => (x i).1) ∘ ⇑(q σ))
      exact ((hg σ).comp (g := fun (x : Fin (n+2) → X) i => (x (q σ i)).1) (by fun_prop)).mono fun x => (Equiv.prod_comp (q σ) fun i => wt (x i).1).le
    simpa using Dm.sum univ fun σ _ => this σ
  have I (g : (Fin (n+2) → Space) → ℝ) (hg : Dm qw g) : ∫ x : Fin (n+2) → X, (c * e fun i => (x i).2) ^ 2 * g ((fun i => (x i).1) ∘ q fun i => (x i).2) = (n+2).factorial * ∫ x, g x := by
    have M := (volume_measurePreserving_arrowProdEquivProdArrow Space Bool (Fin (n+2))).symm
    --> M : MeasurePreserving (⇑(MeasurableEquiv.arrowProdEquivProdArrow Space Bool (Fin (n + 2))).symm) volume volume
    rw [← M.integral_comp']
    --> ⊢ ∫ (x : (Fin (n + 2) → Space) × (Fin (n + 2) → Bool)), (c * e fun i => ((MeasurableEquiv.arrowProdEquivProdArrow Space Bool (Fin (n + 2))).symm x i).2) ^ 2 * g ((fun i => ((MeasurableEquiv.arrowProdEquivProdArrow Space Bool (Fin (n + 2))).symm x i).1) ∘ ⇑(q fun i => ((MeasurableEquiv.arrowProdEquivProdArrow Space Bool (Fin (n + 2))).symm x i).2)) ∂volume = …
    refine (integral_prod_symm _ (M.integrable_comp_of_integrable ((D (fun σ => (c * e σ) ^ 2) (fun _ => g) fun _ => hg).int pw_int))).trans ?_
    --> ⊢ ∫ (y : Fin (n + 2) → Bool) (x : Fin (n + 2) → Space), ((fun x => (c * e fun i => (x i).2) ^ 2 * g ((fun i => (x i).1) ∘ ⇑(q fun i => (x i).2))) ∘ ⇑…) (x, y) = …
    show ∫ σ, ∫ x : Fin (n+2) → Space, (c * e σ) ^ 2 * g (x ∘ q σ) = _
    --> ⊢ ∫ (σ : Fin (n + 2) → Bool) (x : Fin (n + 2) → Space), (c * e σ) ^ 2 * g (x ∘ ⇑(q σ)) = …
    simp only [integral_const_mul, int_perm, integral_mul_const, mul_pow, hc]
  have U (x : Fin (n+2) → X) (i y) : F (update x i (y, (x i).2)) = (c * e fun i => (x i).2) * f (update ((fun i => (x i).1) ∘ q fun i => (x i).2) ((q fun i => (x i).2).symm i) y) := by
    have a : (fun j => (update x i (y, (x i).2) j).2) = fun j => (x j).2 := by funext j; /-> j : Fin (n + 2)  ⊢ (update x i (y, (x i).2) j).2 = (x j).2 -/ by_cases h : j = i <;> simp [h]
    have b : (fun j => (update x i (y, (x i).2) j).1) = update (fun j => (x j).1) i y := by funext j; /-> j : Fin (n + 2)  ⊢ (update x i (y, (x i).2) j).1 = update (fun j => (x j).1) i y j -/ by_cases h : j = i <;> simp [h]
    simp only [F, a, b, update_comp_equiv]
  have K (i x) : KX F i x = (c * e fun i => (x i).2) ^ 2 * KI f ((q fun i => (x i).2).symm i) ((fun i => (x i).1) ∘ q fun i => (x i).2) := by
    simp only [KX, U, gr_smul, KI]; /-> ⊢ (c * e fun i => (x i).2) ^ 2 * gr (fun y => f (update … ((Equiv.symm (q fun i => (x i).2)) i) y)) (x i).1 = (c * e fun i => (x i).2) ^ 2 * gr (fun y => f (update ((fun i => (x i).1) ∘ ⇑(q fun i => (x i).2)) ((Equiv.symm (q fun i => (x i).2)) i) y)) (((fun i => (x i).1) ∘ ⇑(q fun i => (x i).2)) ((Equiv.symm (q fun i => (x i).2)) i)) -/ simp
  refine ⟨⟨F, D (fun σ => c * e σ) (fun _ => f) fun _ => h.dm, fun p x => ?_, fun σ z => ?_, fun i => ?_, ?_⟩, ?_, fun V hV sy => ?_⟩
  --> p : Equiv.Perm (Fin (n + 2));  x : Fin (n + 2) → X  ⊢ F (x ∘ ⇑p) = sg p * F x
  · obtain ⟨σ, hσ⟩ : ∃ σ, σ = fun i => (x i).2 := ⟨_, rfl⟩
    obtain ⟨y, hy⟩ : ∃ y, y = fun i => (x i).1 := ⟨_, rfl⟩
    suffices c * e (σ ∘ p) * f (y ∘ ⇑(p * q (σ ∘ p))) = sg p * (c * e σ * f (y ∘ q σ)) by subst hσ hy; /-> this : c * e ((fun i => (x i).2) ∘ ⇑p) * f ((fun i => (x i).1) ∘ ⇑(p * q ((fun i => (x i).2) ∘ ⇑p))) = sg p * ((c * e fun i => (x i).2) * f ((fun i => (x i).1) ∘ ⇑(q fun i => (x i).2))) -/ exact this
    by_cases a : ok σ (q σ)
    --> a : ok σ (q σ)
    · have b := hq (σ ∘ p) (p⁻¹ * q σ) (by simpa [ok] using a)
      --> b : ok (σ ∘ ⇑p) (q (σ ∘ ⇑p))
      have := pauli_perm P ((q σ)⁻¹ * (p * q (σ ∘ p))) (fun i => by rw [← a, ← b i]; simp) (y ∘ q σ)
      --> this : f ((y ∘ ⇑(q σ)) ∘ ⇑((q σ)⁻¹ * (p * q (σ ∘ ⇑p)))) = sg ((q σ)⁻¹ * (p * q (σ ∘ ⇑p))) * f (y ∘ ⇑(q σ))
      rw [comp_assoc, ← Equiv.Perm.coe_mul, mul_inv_cancel_left, sg_mul, sg_mul, show sg (q σ)⁻¹ = sg (q σ) by simp [sg]] at this
      --> this : f (y ∘ ⇑(p * q (σ ∘ ⇑p))) = sg (q σ) * (sg p * sg (q (σ ∘ ⇑p))) * f (y ∘ ⇑(q σ))
      rw [this]; simp only [e, if_pos a, if_pos b]; /-> ⊢ c * sg (q (σ ∘ ⇑p)) * (sg (q σ) * (sg p * sg (q (σ ∘ ⇑p))) * f (y ∘ ⇑(q σ))) = sg p * (c * sg (q σ) * f (y ∘ ⇑(q σ))) -/ linear_combination c * sg (q σ) * sg p * f (y ∘ q σ) * sg_sq (q (σ ∘ p))
    --> a : ¬ok σ (q σ)
    · have b : ¬ ok (σ ∘ p) (q (σ ∘ p)) := fun b => a (hq σ (p * q (σ ∘ p)) b)
      simp only [e, if_neg a, if_neg b]; /-> ⊢ c * 0 * f (y ∘ ⇑(p * q (σ ∘ ⇑p))) = sg p * (c * 0 * f (y ∘ ⇑(q σ))) -/ ring
  --> σ : Bool;  z : Fin (n + 1) → X  ⊢ Nice fun y => F (Fin.cons (y, σ) z)
  · have := U (Fin.cons (0, σ) z) 0
    --> this : ∀ (y : Space), F (update (Fin.cons (0, σ) z) 0 (y, (Fin.cons (0, σ) z 0).2)) = (c * e fun i => (Fin.cons (0, σ) z i).2) * f (update ((fun i => (Fin.cons (0, σ) z i).1) ∘ ⇑(q fun i => (Fin.cons (0, σ) z i).2)) ((Equiv.symm (q fun i => (Fin.cons (0, σ) z i).2)) 0) y)
    simp only [Fin.cons_zero, Fin.update_cons_zero] at this
    --> this : ∀ (y : Space), F (Fin.cons (y, σ) z) = …
    simp only [this]; /-> ⊢ Nice fun y => (c * e fun i => (Fin.cons (0, σ) z i).2) * f (update ((fun i => (Fin.cons (0, σ) z i).1) ∘ ⇑(q fun i => (Fin.cons (0, σ) z i).2)) ((Equiv.symm (q fun i => (Fin.cons (0, σ) z i).2)) 0) y) -/ exact (h.sl _ _).smul _
  --> i : Fin (n + 2)  ⊢ Integrable (KX F i) volume
  · rw [funext (K i)]; /-> ⊢ Integrable (fun x => (c * e fun i => (x i).2) ^ 2 * KI f ((Equiv.symm (q fun i => (x i).2)) i) ((fun i => (x i).1) ∘ ⇑(q fun i => (x i).2))) volume -/ exact (D (fun σ => (c * e σ) ^ 2) (fun σ => KI f ((q σ).symm i)) fun _ => h.kd _).int pw_int
  --> ⊢ ∫ (x : Fin (n + 2) → X), F x ^ 2 = ↑(n + 2).factorial
  · simp only [F, mul_pow (c * _)]; /-> ⊢ ∫ (x : Fin (n + 2) → X), (c * e fun i => (x i).2) ^ 2 * f ((fun i => (x i).1) ∘ ⇑(q fun i => (x i).2)) ^ 2 = ↑(n + 2).factorial -/ rw [I _ h.sq, N, mul_one]
  --> ⊢ { f := F, dm := ⋯, anti := ⋯, sm := ⋯, kd := ⋯, nrm := ⋯ }.KE = ∫ (x : Fin (n + 2) → Space), ∑ i, KI f i x
  · simp only [St.KE, K, ← mul_sum, fun (p : Equiv.Perm (Fin (n+2))) x => Equiv.sum_comp p.symm fun i => KI f i x]
    --> ⊢ (∫ (x : Fin (n + 2) → X), (c * e fun i => (x i).2) ^ 2 * ∑ i, KI f i ((fun i => (x i).1) ∘ ⇑(q fun i => (x i).2))) / ↑(n + 2).factorial = …
    rw [I _ (Dm.sum _ fun i _ => h.kd i)]; /-> ⊢ (↑(n + 2).factorial * …) / ↑(n + 2).factorial = ∫ (x : Fin (n + 2) → Space), ∑ i, KI f i x -/ field_simp
  --> V : (Fin (n + 2) → Space) → ℝ;  hV : Dm (fun x => 1) V
  --> sy : ∀ (p : Equiv.Perm (Fin (n + 2))) (x : Fin (n + 2) → Space), V (x ∘ ⇑p) = V x
  --> ⊢ { f := F, dm := ⋯, anti := ⋯, sm := ⋯, kd := ⋯, nrm := ⋯ }.mn V = ∫ (x : Fin (n + 2) → Space), V x * f x ^ 2
  · rw [St.mn, div_eq_iff (by positivity), mul_comm _ (Nat.cast _ : ℝ)]; refine Eq.trans ?_ (I _ (hV.bmul h.sq)); congr 1; ext x; simp only [F, sy]; /-> x : Fin (n + 2) → X  ⊢ (V fun i => (x i).1) * ((c * e fun i => (x i).2) * f ((fun i => (x i).1) ∘ ⇑(q fun i => (x i).2))) ^ 2 = (c * e fun i => (x i).2) ^ 2 * ((V fun i => (x i).1) * f ((fun i => (x i).1) ∘ ⇑(q fun i => (x i).2)) ^ 2) -/ ring
lemma PS_full (V : Space → Space → ℝ) (x : Fin n → Space) : PS V x = ∑ i, ∑ j, V (x i) (x j) - ∑ i, V (x i) (x i) := by simp [PS]
lemma PS_perm (V : Space → Space → ℝ) (p : Equiv.Perm (Fin n)) (x : Fin n → Space) : PS V (x ∘ p) = PS V x := by
  simp only [PS_full, comp]; congr 1
  --> ⊢ ∑ x_1, ∑ x_2, V (x (p x_1)) (x (p x_2)) = ∑ i, ∑ j, V (x i) (x j)
  · rw [← Equiv.sum_comp p fun i => ∑ j, V (x i) (x j)]; /-> ⊢ ∑ x_1, ∑ x_2, V (x (p x_1)) (x (p x_2)) = ∑ i, ∑ j, V (x (p i)) (x j) -/ exact sum_congr rfl fun i _ => Equiv.sum_comp p fun j => V (x (p i)) (x j)
  --> ⊢ ∑ x_1, V (x (p x_1)) (x (p x_1)) = ∑ i, V (x i) (x i)
  · exact Equiv.sum_comp p fun i => V (x i) (x i)
end
end Q
end

noncomputable section
namespace Q
open MeasureTheory Finset Numerics

lemma pos_pos (x) : 0 < pos x := lt_max_of_lt_right (by norm_num)
lemma nhk_eq : nhk = hk := rfl
def pt (f : ℕ → ℝ) : Space := WithLp.toLp 2 fun d => f d
lemma d2_pt (f g : ℕ → ℝ) : d2 (pt f) (pt g) = sq3 (f 0 - g 0) (f 1 - g 1) (f 2 - g 2) := by simp [d2, pt, sq3, pow_two]
lemma gS_pos (m) : 0 < gS m := pos_pos _
lemma pS_pos (m n) : 0 < pS m n := by have := gS_pos m; have := gS_pos n; unfold pS; /-> this✝ : 0 < gS m;  this : 0 < gS n  ⊢ 0 < gS m * gS n / (gS m + gS n) -/ positivity
def ga (m : ℕ) : Space → ℝ := H (gS m) (pt (gX m))
lemma ga_nice (m) : Nice (ga m) := H_nice (gS_pos m) _
lemma ga_mul (m n x) : ga m x * ga n x = ov m n * H (pS m n) (pt (pX m n)) x := by
  rw [ga, ga, H_mul (gS_pos m) (gS_pos n), d2_pt]; /-> ⊢ hk (gS m + gS n) (sq3 (gX m 0 - gX n 0) (gX m 1 - gX n 1) (gX m 2 - gX n 2)) * H (gS m * gS n / (gS m + gS n)) (mid (gS m) (gS n) (pt (gX m)) (pt (gX n))) x = ov m n * H (pS m n) (pt (pX m n)) x -/ rfl
lemma ga_w {w : Space → ℝ} {m n v} (h : HI (fun x => w x * H (pS m n) (pt (pX m n)) x) v) : HI (fun x => w x * (ga m x * ga n x)) (ov m n * v) :=
  (h.smul _).cg (fun x => by rw [ga_mul]; ring) rfl
lemma ga_ip (m n) : ip (ga m) (ga n) = ov m n := by rw [ip, ga, ga, (H_two (gS_pos m) (gS_pos n) _ _).2, d2_pt]; /-> ⊢ hk (gS m + gS n) (sq3 (gX m 0 - gX n 0) (gX m 1 - gX n 1) (gX m 2 - gX n 2)) = ov m n -/ rfl
def lin (n : ℕ) (c : ℕ → ℝ) (f : ℕ → Space → ℝ) (x : Space) : ℝ := ∑ m ∈ range n, c m * f m x
lemma lin_dm {n c f} (h : ∀ m, Dm wt (f m)) : Dm wt (lin n c f) := Dm.sum _ fun m _ => (h m).smul _
lemma lin_nice {n c f} (h : ∀ m, Nice (f m)) : Nice (lin n c f) := Nice.sum _ fun m _ => (h m).smul _
lemma ip_lin {n c f g} (h : ∀ m, Dm wt (f m)) (k : BI g) : ip (lin n c f) g = ∑ m ∈ range n, c m * ip (f m) g :=
  ((HI.sum _ fun m _ => (HI.of ((h m).bi.1.mi k.2)).smul (c m)).cg (fun x => by simp only [lin, sum_mul, mul_assoc]) rfl).2
lemma ip_lin' {n c f g} (h : ∀ m, Dm wt (f m)) (k : BI g) : ip g (lin n c f) = ∑ m ∈ range n, c m * ip g (f m) := by
  simp only [ip_comm g, ip_lin h k]
def cmb (o n : ℕ) (c : ℕ → ℝ) := lin n c fun m => ga (o + m)
lemma cmb_nice (o n c) : Nice (cmb o n c) := lin_nice fun _ => ga_nice _
def Fn (t : ℕ) : TF := ⟨cmb (fO t) (fL t) fun m => fC0 (fP t + m), (cmb_nice _ _ _).dm⟩
lemma Fn_nice (t) : Nice (Fn t).f := cmb_nice _ _ _
lemma Mo_hi {k} (hk : k < 14) (t u) : HI (fun x => mu k 0 x * ((Fn t).f x * (Fn u).f x)) (Mo k t u) := by
  have A (t u) (h : fE t ≤ fE u) : HI (fun x => mu k 0 x * ((Fn t).f x * (Fn u).f x)) (Mo2 k u t) := by
    refine (HI.sum (range (fL t)) fun m _ => (HI.sum (range (fL u)) fun n _ => (ga_w (H_mu (pS_pos (fO t + m) (fO u + n)) _ k hk)).smul (fC0 (fP u + n))).smul (fC0 (fP t + m))).cg (fun x => ?_) ?_
    --> x : Space
    --> ⊢ … = ∑ i ∈ range (fL t), fC0 (fP t + i) * ∑ i_1 ∈ range (fL u), fC0 (fP u + i_1) * (mu k 0 x * (ga (fO t + i) x * ga (fO u + i_1) x))
    · simp only [Fn, cmb, lin]; rw [sum_mul_sum]; simp only [mul_sum]; congr! 2; /-> a✝¹ : x✝¹ ∈ range (fL t);  a✝ : x✝ ∈ range (fL u)  ⊢ mu k 0 x * (fC0 (fP t + x✝¹) * ga (fO t + x✝¹) x * (fC0 (fP u + x✝) * ga (fO u + x✝) x)) = fC0 (fP t + x✝¹) * (fC0 (fP u + x✝) * (mu k 0 x * (ga (fO t + x✝¹) x * ga (fO u + x✝) x))) -/ ring
    --> ⊢ Mo2 k u t = ∑ i ∈ range (fL t), fC0 (fP t + i) * ∑ i_1 ∈ range (fL u), fC0 (fP u + i_1) * (ov (fO t + i) (fO u + i_1) * mu k (pS (fO t + i) (fO u + i_1) / 2) (pt (pX (fO t + i) (fO u + i_1))))
    · rw [Mo2, if_pos h]; refine sum_congr rfl fun m hm => ?_
      --> m : ℕ;  hm : m ∈ range (fL t)
      --> ⊢ fC0 (fP t + m) * Mo1 k (fO t + m) u = fC0 (fP t + m) * ∑ i ∈ range (fL u), fC0 (fP u + i) * (ov (fO t + m) (fO u + i) * mu k (pS (fO t + m) (fO u + i) / 2) (pt (pX (fO t + m) (fO u + i))))
      rw [Mo1, if_pos (lt_of_lt_of_le (by simpa [fE] using hm) h)]; /-> ⊢ fC0 (fP t + m) * ∑ m_1 ∈ range (fL u), fC0 (fP u + m_1) * Mo0 k (fO t + m) (fO u + m_1) = … -/ rfl
  rw [Mo]; split_ifs with h
  --> h : fE t ≤ fE u  ⊢ HI (fun x => mu k 0 x * ((Fn t).f x * (Fn u).f x)) (Mo2 k u t)
  · exact A t u h
  --> h : ¬fE t ≤ fE u  ⊢ HI (fun x => mu k 0 x * ((Fn t).f x * (Fn u).f x)) (Mo2 k t u)
  · exact (A u t (by omega)).cg (fun x => by ring) rfl
lemma Fn_ip (t u) : ip (Fn t).f (Fn u).f = Ov t u := by simpa [mu, mo, ip, Ov] using (Mo_hi (k := 0) (by norm_num) t u).2
lemma Ov_comm (t u) : Ov t u = Ov u t := by rw [← Fn_ip, ip_comm, Fn_ip]
lemma sum_tri (n : ℕ) {f : ℕ → ℕ → ℝ} (h : ∀ i < n, ∀ j < n, f i j = f j i) : ∑ i ∈ range n, ∑ j ∈ range n, f i j = ∑ i ∈ range n, ∑ j ∈ range (i + 1), tri i j * f i j := by
  induction n with
  --> h : ∀ i < 0, ∀ j < 0, f i j = f j i
  --> ⊢ ∑ i ∈ range 0, ∑ j ∈ range 0, f i j = ∑ i ∈ range 0, ∑ j ∈ range (i + 1), tri i j * f i j
  | zero => simp
  | succ n ih =>
    --> ih : (∀ i < n, ∀ j < n, f i j = f j i) → ∑ i ∈ range n, ∑ j ∈ range n, f i j = ∑ i ∈ range n, ∑ j ∈ range (i + 1), tri i j * f i j
    --> h : ∀ i < n + 1, ∀ j < n + 1, f i j = f j i
    --> ⊢ ∑ i ∈ range (n + 1), ∑ j ∈ range (n + 1), f i j = ∑ i ∈ range (n + 1), ∑ j ∈ range (i + 1), tri i j * f i j
    rw [sum_range_succ, sum_range_succ (fun i => ∑ j ∈ range (i + 1), _), ← ih fun i _ j _ => h i (by omega) j (by omega)]
    --> ⊢ ∑ x ∈ range n, ∑ j ∈ range (n + 1), f x j + ∑ j ∈ range (n + 1), f n j = ∑ i ∈ range n, ∑ j ∈ range n, f i j + ∑ j ∈ range (n + 1), tri n j * f n j
    simp only [sum_range_succ, sum_add_distrib]
    --> ⊢ ∑ x ∈ range n, ∑ j ∈ range n, f x j + ∑ x ∈ range n, f x n + (∑ j ∈ range n, f n j + f n n) = ∑ x ∈ range n, ∑ j ∈ range n, f x j + (∑ j ∈ range n, tri n j * f n j + tri n n * f n n)
    rw [sum_congr rfl fun j hj => show tri n j * f n j = f j n + f n j by have := mem_range.1 hj; rw [tri, if_neg (by omega), h j (by omega) n (by omega)]; ring, sum_add_distrib]
    --> ⊢ … = ∑ x ∈ range n, ∑ j ∈ range n, f x j + (∑ x ∈ range n, f x n + ∑ x ∈ range n, f n x + tri n n * f n n)
    simp [tri]; /-> ⊢ … = ∑ x ∈ range n, ∑ j ∈ range n, f x j + (∑ x ∈ range n, f x n + ∑ j ∈ range n, f n j + f n n) -/ ring
lemma sum_lt {n N : ℕ} (h : n ≤ N) (f : ℕ → ℝ) : ∑ i ∈ range N, (if i < n then f i else 0) = ∑ i ∈ range n, f i := by
  rw [← sum_filter]; congr 1; ext i; simp; omega
def LG (n m : ℕ) (g f : ℕ → ℕ → ℝ) (v : ℝ) : Prop := ∑ x ∈ range n, ∑ y ∈ range m, f x y * g x y = v
section
variable {n m : ℕ} {g f k : ℕ → ℕ → ℝ} {u v : ℝ}
lemma LG.add (h : LG n m g f u) (j : LG n m g k v) : LG n m g (fun x y => f x y + k x y) (u + v) := by
  unfold LG at *; /-> h : ∑ x ∈ range n, ∑ y ∈ range m, f x y * g x y = u;  j : ∑ x ∈ range n, ∑ y ∈ range m, k x y * g x y = v  ⊢ ∑ x ∈ range n, ∑ y ∈ range m, (fun x y => f x y + k x y) x y * g x y = u + v -/ simp only [add_mul, sum_add_distrib, h, j]
lemma LG.sub (h : LG n m g f u) (j : LG n m g k v) : LG n m g (fun x y => f x y - k x y) (u - v) := by
  unfold LG at *; /-> h : ∑ x ∈ range n, ∑ y ∈ range m, f x y * g x y = u;  j : ∑ x ∈ range n, ∑ y ∈ range m, k x y * g x y = v  ⊢ ∑ x ∈ range n, ∑ y ∈ range m, (fun x y => f x y - k x y) x y * g x y = u - v -/ simp only [sub_mul, sum_sub_distrib, h, j]
lemma LG.smul (h : LG n m g f u) (c : ℝ) : LG n m g (fun x y => c * f x y) (c * u) := by
  unfold LG at *; /-> h : ∑ x ∈ range n, ∑ y ∈ range m, f x y * g x y = u  ⊢ ∑ x ∈ range n, ∑ y ∈ range m, (fun x y => c * f x y) x y * g x y = c * u -/ simp only [mul_assoc, ← mul_sum, h]
lemma LG.sum {N : ℕ} {f : ℕ → ℕ → ℕ → ℝ} {u : ℕ → ℝ} (h : ∀ i < N, LG n m g (f i) (u i)) : LG n m g (fun x y => ∑ i ∈ range N, f i x y) (∑ i ∈ range N, u i) := by
  induction N with
  --> h : ∀ i < 0, LG n m g (f i) (u i)
  --> ⊢ LG n m g (fun x y => ∑ i ∈ range 0, f i x y) (∑ i ∈ range 0, u i)
  | zero => simp [LG]
  --> ih : (∀ i < N, LG n m g (f i) (u i)) → LG n m g (fun x y => ∑ i ∈ range N, f i x y) (∑ i ∈ range N, u i)
  --> h : ∀ i < N + 1, LG n m g (f i) (u i)
  --> ⊢ LG n m g (fun x y => ∑ i ∈ range (N + 1), f i x y) (∑ i ∈ range (N + 1), u i)
  | succ N ih => simp only [sum_range_succ]; /-> ⊢ LG n m g (fun x y => ∑ i ∈ range N, f i x y + f N x y) (∑ i ∈ range N, u i + u N) -/ exact (ih fun i _ => h i (by omega)).add (h N (by omega))
lemma LG.at {p q : ℕ} (a : p < n) (b : q < m) : LG n m g (fun x y => dl2 x y p q) (g p q) := by simp [LG, dl2, ite_and, a, b]
end
def S4 (n : ℕ) (f : ℕ → ℕ → ℕ → ℕ → ℝ) : ℝ := ∑ p ∈ range n, ∑ q ∈ range n, ∑ r ∈ range n, ∑ s ∈ range n, f p q r s
section
variable (n : ℕ) (f g : ℕ → ℕ → ℕ → ℕ → ℝ)
lemma S4_12 : S4 n f = S4 n fun p q r s => f q p r s := sum_comm
lemma S4_23 : S4 n f = S4 n fun p q r s => f p r q s := sum_congr rfl fun _ _ => sum_comm
lemma S4_34 : S4 n f = S4 n fun p q r s => f p q s r := sum_congr rfl fun _ _ => sum_congr rfl fun _ _ => sum_comm
lemma S4_add : S4 n (fun p q r s => f p q r s + g p q r s) = S4 n f + S4 n g := by simp only [S4, sum_add_distrib]
lemma S4_sub : S4 n (fun p q r s => f p q r s - g p q r s) = S4 n f - S4 n g := by simp only [S4, sum_sub_distrib]
lemma S4_smul (c : ℝ) : S4 n (fun p q r s => c * f p q r s) = c * S4 n f := by simp only [S4, mul_sum]
lemma S4_pr : S4 n f = ∑ i ∈ range n ×ˢ range n, ∑ j ∈ range n ×ˢ range n, f i.1 i.2 j.1 j.2 := by simp only [S4, sum_product]
lemma S4_sum {ι : Type} (S : Finset ι) (f : ι → ℕ → ℕ → ℕ → ℕ → ℝ) : S4 n (fun p q r s => ∑ i ∈ S, f i p q r s) = ∑ i ∈ S, S4 n (f i) := by
  simp only [S4_pr, sum_comm (t := S)]
variable {n f g}
lemma S4_cg (h : ∀ p < n, ∀ q < n, ∀ r < n, ∀ s < n, f p q r s = g p q r s) : S4 n f = S4 n g := by
  unfold S4; congr! 4 with p a q b r c s d; exact h p (mem_range.1 a) q (mem_range.1 b) r (mem_range.1 c) s (mem_range.1 d)
end
lemma scg {n : ℕ} {f g : ℕ → ℝ} (h : ∀ i < n, f i = g i) : ∑ i ∈ range n, f i = ∑ i ∈ range n, g i := sum_congr rfl fun i hi => h i (mem_range.1 hi)
lemma sle {n : ℕ} {f g : ℕ → ℝ} (h : ∀ i < n, f i ≤ g i) : ∑ i ∈ range n, f i ≤ ∑ i ∈ range n, g i := sum_le_sum fun i hi => h i (mem_range.1 hi)
def tg (m : ℕ) : Space → ℝ := TH (gS m) (pt (gX m))
lemma tg_dm (m) : Dm wt (tg m) := TH_dm (gS_pos m) _
lemma H_tf {s : ℝ} (h : 0 < s) (a : ℝ) (P A : Space) : HI (fun x => (3 / a - 2 / a ^ 2 * d2 x A) * H s P x) (tfac a (d2 P A) s) :=
  (H_d2 h P A A (3 / a) (2 / a ^ 2) 1 0).cg (fun x => by ring) (by unfold tfac; /-> ⊢ 3 / a - 2 / a ^ 2 * (d2 P A + 3 / 2 * s) = (3 / a - 2 / a ^ 2 * (d2 P A + 3 / 2 * s)) * (1 - 0 * (d2 P A + 3 / 2 * s)) + 2 / a ^ 2 * 0 * s * (d2 P A + d2 P A - d2 A A + 3 / 2 * s) -/ ring)
lemma kinA_hi (m n) : HI (fun x => tg m x * ga n x) (kinA m n) :=
  (ga_w (H_tf (pS_pos m n) (gS m) _ (pt (gX m)))).cg (fun x => mul_assoc _ _ _) (by rw [d2_pt]; /-> ⊢ kinA m n = ov m n * tfac (gS m) (sq3 (pX m n 0 - gX m 0) (pX m n 1 - gX m 1) (pX m n 2 - gX m 2)) (pS m n) -/ rfl)
def RN (a : ℕ) : Space := pt (nX a)
lemma nuc_eq : nuclei = (List.range 6).map fun a => (nZ a, RN a) := by
  simp [nuclei, List.range, List.range.loop, nZ, RN, pt, funext_iff, Fin.forall_fin_succ, nX, pick]
lemma pot_eq (x : Fin 12 → Space) : (molecule 12 6 nuclei).potential x = Vc nZ RN Enuc x := by
  show coulomb nuclei x + nuclearRepulsion nuclei = _
  --> ⊢ coulomb nuclei x + nuclearRepulsion nuclei = Vc nZ RN Enuc x
  rw [Vc, coulomb, sum_sub_distrib, PS_Iio (fun x y => 1 / ‖x - y‖) fun x y => by rw [norm_sub_rev], nuc_eq]
  --> ⊢ 1 / 2 * PS (fun x y => 1 / ‖x - y‖) x - ∑ x_1, (List.map (fun n => n.1 / ‖x x_1 - n.2‖) (List.map (fun a => (nZ a, RN a)) (List.range 6))).sum + nuclearRepulsion (List.map (fun a => (nZ a, RN a)) (List.range 6)) = 1 / 2 * PS (fun x y => 1 / ‖x - y‖) x - ∑ i, ∑ a ∈ range 6, nZ a * (1 / ‖x i - RN a‖) + Enuc
  refine congrArg₂ _ (congrArg _ (sum_congr rfl fun i _ => by simp [List.range, List.range.loop, sum_range_succ]; ring)) ?_
  --> ⊢ nuclearRepulsion (List.map (fun a => (nZ a, RN a)) (List.range 6)) = Enuc
  have e (a b) : √(sq3 (nX a 0 - nX b 0) (nX a 1 - nX b 1) (nX a 2 - nX b 2)) = ‖RN a - RN b‖ := by rw [← d2_pt, d2_eq, Real.sqrt_sq (norm_nonneg _)]; /-> ⊢ ‖pt (nX a) - pt (nX b)‖ = ‖RN a - RN b‖ -/ rfl
  simp [Enuc, e, List.range, List.range.loop, nuclearRepulsion, sum_range_succ]; ring
end Q
end

noncomputable section
namespace Q
open Finset Numerics
open scoped RealInnerProductSpace

abbrev Md := Bool × TF
lemma adj' (i : Md) (u v : Fk) : ⟪fock.d i u, v⟫ = ⟪u, fock.a i v⟫ := by rw [real_inner_comm, fock.adj, real_inner_comm]
lemma d_d (i j : Md) (u v : Fk) : ⟪fock.d i u, fock.d j v⟫ = fock.O i j * ⟪u, v⟫ - ⟪fock.a j u, fock.a i v⟫ := by
  rw [adj', fock.ad, inner_sub_right, real_inner_smul_right, fock.adj]
lemma dd_dd (i j k l : Md) (u v : Fk) : ⟪fock.d k (fock.d l u), fock.d i (fock.d j v)⟫ = ⟪fock.a j (fock.a i u), fock.a l (fock.a k v)⟫
    + (fock.O i k * fock.O j l - fock.O i l * fock.O j k) * ⟪u, v⟫ - fock.O j l * ⟪fock.a i u, fock.a k v⟫ - fock.O i k * ⟪fock.a j u, fock.a l v⟫
    + fock.O j k * ⟪fock.a i u, fock.a l v⟫ + fock.O i l * ⟪fock.a j u, fock.a k v⟫ := by
  rw [d_d, d_d, fock.ad, fock.ad]
  --> ⊢ fock.O k i * (fock.O l j * ⟪u, v⟫ - ⟪(fock.a j) u, (fock.a l) v⟫) - ⟪fock.O i l • u - (fock.d l) ((fock.a i) u), fock.O k j • v - (fock.d j) ((fock.a k) v)⟫ = …
  simp only [inner_sub_left, inner_sub_right, real_inner_smul_left, real_inner_smul_right, d_d]
  --> ⊢ … - (fock.O k j * (fock.O i l * ⟪u, v⟫) - fock.O k j * ⟪(fock.d l) ((fock.a i) u), v⟫ - (fock.O i l * ⟪u, (fock.d j) ((fock.a k) v)⟫ - (fock.O l j * ⟪(fock.a i) u, (fock.a k) v⟫ - …))) = ⟪(fock.a j) ((fock.a i) u), (fock.a l) ((fock.a k) v)⟫ + … - … - … + … + …
  rw [fock.adj, adj', fock.Os k i, fock.Os l j, fock.Os k j]; ring
lemma O_eq (σ τ f g) : fock.O (σ, f) (τ, g) = if σ = τ then ip f.f g.f else 0 := rfl
lemma O_nn (i : Md) : 0 ≤ fock.O i i := by rw [O_eq, if_pos rfl]; /-> ⊢ 0 ≤ ip i.2.f i.2.f -/ exact MeasureTheory.integral_nonneg fun _ => mul_self_nonneg _
lemma d_le (i : Md) (u : Fk) : ‖fock.d i u‖ ≤ √(fock.O i i) * ‖u‖ := by
  have := d_d i i u u
  --> this : ⟪(fock.d i) u, (fock.d i) u⟫ = fock.O i i * ⟪u, u⟫ - ⟪(fock.a i) u, (fock.a i) u⟫
  simp only [real_inner_self_eq_norm_sq] at this
  --> this : ‖(fock.d i) u‖ ^ 2 = fock.O i i * ‖u‖ ^ 2 - ‖(fock.a i) u‖ ^ 2
  refine le_of_sq_le_sq ?_ (by positivity)
  --> ⊢ ‖(fock.d i) u‖ ^ 2 ≤ (√(fock.O i i) * ‖u‖) ^ 2
  rw [this, mul_pow, Real.sq_sqrt (O_nn i)]; /-> ⊢ fock.O i i * ‖u‖ ^ 2 - ‖(fock.a i) u‖ ^ 2 ≤ fock.O i i * ‖u‖ ^ 2 -/ linarith [sq_nonneg ‖fock.a i u‖]
lemma amgm {p q : ℝ} (hp : 0 < p) (hq : 0 < q) (x y : ℝ) : x * y ≤ (q / p * x ^ 2 + p / q * y ^ 2) / 2 := by
  field_simp; /-> ⊢ x * y * q * p * 2 ≤ x ^ 2 * q ^ 2 + y ^ 2 * p ^ 2 -/ nlinarith [sq_nonneg (q * x - p * y)]
def h2 (Ψ : Fk) (i j k l : Md) : ℝ := ‖fock.d k (fock.d l Ψ)‖ * ‖fock.d i (fock.d j Ψ)‖
def hh (Ψ : Fk) (i j k l : Md) : ℝ := |fock.O j l| * (‖fock.d k Ψ‖ * ‖fock.d i Ψ‖) + |fock.O i k| * (‖fock.d l Ψ‖ * ‖fock.d j Ψ‖)
  + |fock.O j k| * (‖fock.d l Ψ‖ * ‖fock.d i Ψ‖) + |fock.O i l| * (‖fock.d k Ψ‖ * ‖fock.d j Ψ‖)
def wedge (i j k l : Md) : ℝ := |fock.O i k * fock.O j l - fock.O i l * fock.O j k|
lemma t2_pair (Ψ : Fk) (i j k l s t : Md) {p q : ℝ} (hp : 0 < p) (hq : 0 < q) :
    ⟪fock.a j (fock.a i (fock.d s Ψ)), fock.a l (fock.a k (fock.d t Ψ))⟫ + ⟪fock.a s (fock.d i (fock.d j Ψ)), fock.a t (fock.d k (fock.d l Ψ))⟫
      ≤ wedge i j k l * ((q / p * ‖fock.d s Ψ‖ ^ 2 + p / q * ‖fock.d t Ψ‖ ^ 2) / 2) + hh Ψ i j k l * ((q / p * fock.O s s + p / q * fock.O t t) / 2) + ⟪fock.d k (fock.d l Ψ), fock.d i (fock.d j Ψ)⟫ * fock.O s t := by
  have w1 := amgm hp hq √(fock.O s s) √(fock.O t t)
  --> w1 : √(fock.O s s) * √(fock.O t t) ≤ (q / p * √(fock.O s s) ^ 2 + p / q * √(fock.O t t) ^ 2) / 2
  rw [Real.sq_sqrt (O_nn s), Real.sq_sqrt (O_nn t)] at w1
  --> w1 : √(fock.O s s) * √(fock.O t t) ≤ (q / p * fock.O s s + p / q * fock.O t t) / 2
  have w2 : |fock.O s t| ≤ (q / p * fock.O s s + p / q * fock.O t t) / 2 := by
    rw [O_eq s.1 t.1]; split_ifs
    --> h✝ : s.1 = t.1  ⊢ |ip s.2.f t.2.f| ≤ (q / p * fock.O s s + p / q * fock.O t t) / 2
    · rw [O_eq, O_eq, if_pos rfl, if_pos rfl]
      --> ⊢ |ip s.2.f t.2.f| ≤ (q / p * ip s.2.f s.2.f + p / q * ip t.2.f t.2.f) / 2
      refine MeasureTheory.abs_integral_le_integral_abs.trans (((HI.of (s.2.h.hi t.2.h).1.abs).le ((((s.2.h.hi s.2.h).smul (q / p)).add ((t.2.h.hi t.2.h).smul (p / q))).smul (1 / 2)) fun x => ?_).trans (le_of_eq (by ring)))
      --> x : Space
      --> ⊢ |s.2.f x * t.2.f x| ≤ 1 / 2 * (q / p * (s.2.f x * s.2.f x) + p / q * (t.2.f x * t.2.f x))
      have := amgm hp hq |s.2.f x| |t.2.f x|
      --> this : |s.2.f x| * |t.2.f x| ≤ (q / p * |s.2.f x| ^ 2 + p / q * |t.2.f x| ^ 2) / 2
      simp only [sq_abs] at this; rw [abs_mul]; /-> this : |s.2.f x| * |t.2.f x| ≤ (q / p * s.2.f x ^ 2 + p / q * t.2.f x ^ 2) / 2  ⊢ |s.2.f x| * |t.2.f x| ≤ 1 / 2 * (q / p * (s.2.f x * s.2.f x) + p / q * (t.2.f x * t.2.f x)) -/ linarith
    --> h✝ : ¬s.1 = t.1  ⊢ |0| ≤ (q / p * fock.O s s + p / q * fock.O t t) / 2
    · rw [abs_zero]; /-> ⊢ 0 ≤ (q / p * fock.O s s + p / q * fock.O t t) / 2 -/ exact le_trans (by positivity) w1
  generalize (q / p * fock.O s s + p / q * fock.O t t) / 2 = w at *
  --> w : ℝ;  w1 : √(fock.O s s) * √(fock.O t t) ≤ w;  w2 : |fock.O s t| ≤ w
  --> ⊢ … ≤ … + hh Ψ i j k l * w + …
  have B (c : ℝ) (a b : Md) : |c * (fock.O b a * ⟪fock.d s Ψ, fock.d t Ψ⟫ - ⟪fock.a b (fock.d s Ψ), fock.a a (fock.d t Ψ)⟫)| ≤ |c| * (w * (‖fock.d a Ψ‖ * ‖fock.d b Ψ‖)) := by
    rw [fock.Os, ← d_d, fock.dd a, fock.dd b, inner_neg_neg, abs_mul]; gcongr
    --> ⊢ |⟪(fock.d s) ((fock.d a) Ψ), (fock.d t) ((fock.d b) Ψ)⟫| ≤ w * (‖(fock.d a) Ψ‖ * ‖(fock.d b) Ψ‖)
    refine (abs_real_inner_le_norm _ _).trans ((mul_le_mul (d_le _ _) (d_le _ _) (norm_nonneg _) (by positivity)).trans ?_)
    --> ⊢ √(fock.O s s) * ‖(fock.d a) Ψ‖ * (√(fock.O t t) * ‖(fock.d b) Ψ‖) ≤ w * (‖(fock.d a) Ψ‖ * ‖(fock.d b) Ψ‖)
    rw [mul_mul_mul_comm]; /-> ⊢ √(fock.O s s) * √(fock.O t t) * (‖(fock.d a) Ψ‖ * ‖(fock.d b) Ψ‖) ≤ w * (‖(fock.d a) Ψ‖ * ‖(fock.d b) Ψ‖) -/ gcongr
  have e := dd_dd i j k l (fock.d s Ψ) (fock.d t Ψ)
  rw [fock.dd l s, fock.dd j t, map_neg, map_neg, fock.dd k s, fock.dd i t, neg_neg, neg_neg, d_d] at e
  have c2 := (le_abs_self _).trans ((abs_mul _ _).le.trans (mul_le_mul_of_nonneg_left ((abs_real_inner_le_norm (fock.d s Ψ) (fock.d t Ψ)).trans (amgm hp hq _ _)) (abs_nonneg (fock.O i k * fock.O j l - fock.O i l * fock.O j k))))
  --> c2 : (fock.O i k * fock.O j l - fock.O i l * fock.O j k) * ⟪(fock.d s) Ψ, (fock.d t) Ψ⟫ ≤ |fock.O i k * fock.O j l - fock.O i l * fock.O j k| * ((q / p * ‖(fock.d s) Ψ‖ ^ 2 + p / q * ‖(fock.d t) Ψ‖ ^ 2) / 2)
  unfold hh wedge
  --> ⊢ … ≤ |fock.O i k * fock.O j l - fock.O i l * fock.O j k| * … + (|fock.O j l| * (‖(fock.d k) Ψ‖ * ‖(fock.d i) Ψ‖) + |fock.O i k| * (‖(fock.d l) Ψ‖ * ‖(fock.d j) Ψ‖) + |fock.O j k| * (‖(fock.d l) Ψ‖ * ‖(fock.d i) Ψ‖) + |fock.O i l| * (‖(fock.d k) Ψ‖ * ‖(fock.d j) Ψ‖)) * w + …
  linarith [real_inner_comm (fock.a s (fock.d i (fock.d j Ψ))) (fock.a t (fock.d k (fock.d l Ψ))), (abs_le.1 (B (fock.O j l) k i)).1, (abs_le.1 (B (fock.O i k) l j)).1, (abs_le.1 (B (fock.O j k) l i)).2, (abs_le.1 (B (fock.O i l) k j)).2]
lemma gram {ι κ : Type} (S : Finset ι) (T : Finset κ) (c : ι → ℝ) (e : κ → ℝ) (u : ι → Fk) (v : κ → Fk) : ⟪∑ i ∈ S, c i • u i, ∑ j ∈ T, e j • v j⟫ = ∑ i ∈ S, ∑ j ∈ T, c i * e j * ⟪u i, v j⟫ := by
  rw [sum_inner]; simp only [inner_sum, real_inner_smul_left, real_inner_smul_right]; congr! 2; /-> x✝¹ : ι;  a✝¹ : x✝¹ ∈ S;  x✝ : κ;  a✝ : x✝ ∈ T  ⊢ e x✝ * (c x✝¹ * ⟪u x✝¹, v x✝⟫) = c x✝¹ * e x✝ * ⟪u x✝¹, v x✝⟫ -/ ring
lemma t2_gen {α κ : Type} (Ψ : Fk) (S : Finset α) (K : Finset κ) (e ν : α → ℝ) (I J : α → Md) (s : α → κ → Md) (b : α → α → ℝ) (he : ∀ a, 0 ≤ e a) (hν : ∀ a, 0 < ν a)
    (hs : ∀ a ∈ S, ∑ x ∈ K, fock.O (s a x) (s a x) ≤ ν a ^ 2) (hb : ∀ a ∈ S, ∀ c ∈ S, |∑ x ∈ K, fock.O (s a x) (s c x)| / (ν a * ν c) * h2 Ψ (I a) (J a) (I c) (J c) + hh Ψ (I a) (J a) (I c) (J c) ≤ (b a c + b c a) / 2) :
    ∑ x ∈ K, ‖∑ a ∈ S, e a • fock.a (J a) (fock.a (I a) (fock.d (s a x) Ψ))‖ ^ 2
      ≤ ∑ a ∈ S, ∑ c ∈ S, e a * e c * (wedge (I a) (J a) (I c) (J c) * ν c / ν a * ∑ x ∈ K, ‖fock.d (s a x) Ψ‖ ^ 2 + ν a * ν c * b a c) := by
  have sy (f : α → α → ℝ) : ∑ a ∈ S, ∑ c ∈ S, e a * e c * f a c = ∑ a ∈ S, ∑ c ∈ S, e a * e c * ((f a c + f c a) / 2) := by
    simp only [← mul_div_assoc, ← sum_div, mul_add, sum_add_distrib]
    --> ⊢ ∑ a ∈ S, ∑ c ∈ S, e a * e c * f a c = (∑ x ∈ S, ∑ x_1 ∈ S, e x * e x_1 * f x x_1 + ∑ x ∈ S, ∑ x_1 ∈ S, e x * e x_1 * f x_1 x) / 2
    rw [sum_comm (f := fun a c => e a * e c * f c a)]; simp only [mul_comm (e _) (e _)]; /-> ⊢ ∑ a ∈ S, ∑ c ∈ S, e a * e c * f a c = (… + ∑ x ∈ S, ∑ x_1 ∈ S, e x * e x_1 * f x x_1) / 2 -/ ring
  refine (sum_le_sum fun x _ => le_add_of_nonneg_right (sq_nonneg ‖∑ a ∈ S, e a • fock.a (s a x) (fock.d (I a) (fock.d (J a) Ψ))‖)).trans ?_
  --> ⊢ ∑ i ∈ K, (‖∑ a ∈ S, e a • (fock.a (J a)) ((fock.a (I a)) ((fock.d (s a i)) Ψ))‖ ^ 2 + ‖∑ a ∈ S, e a • (fock.a (s a i)) ((fock.d (I a)) ((fock.d (J a)) Ψ))‖ ^ 2) ≤ …
  rw [sy]
  --> ⊢ … ≤ ∑ a ∈ S, ∑ c ∈ S, e a * e c * ((… + ν a * ν c * b a c + (wedge (I c) (J c) (I a) (J a) * ν a / ν c * ∑ x ∈ K, ‖(fock.d (s c x)) Ψ‖ ^ 2 + ν c * ν a * b c a)) / 2)
  conv_lhs => simp only [← real_inner_self_eq_norm_sq, gram, ← sum_add_distrib, ← mul_add]; simp only [sum_comm (s := K), ← mul_sum]
  --> ⊢ ∑ x ∈ S, ∑ x_1 ∈ S, e x * e x_1 * ∑ i ∈ K, (⟪(fock.a (J x)) ((fock.a (I x)) ((fock.d (s x i)) Ψ)), (fock.a (J x_1)) ((fock.a (I x_1)) ((fock.d (s x_1 i)) Ψ))⟫ + ⟪(fock.a (s x i)) ((fock.d (I x)) ((fock.d (J x)) Ψ)), (fock.a (s x_1 i)) ((fock.d (I x_1)) ((fock.d (J x_1)) Ψ))⟫) ≤ …
  refine sum_le_sum fun a ha => sum_le_sum fun c hc => mul_le_mul_of_nonneg_left ?_ (mul_nonneg (he a) (he c))
  --> a : α;  ha : a ∈ S;  c : α;  hc : c ∈ S
  --> ⊢ ∑ i ∈ K, (⟪(fock.a (J a)) ((fock.a (I a)) ((fock.d (s a i)) Ψ)), (fock.a (J c)) ((fock.a (I c)) ((fock.d (s c i)) Ψ))⟫ + ⟪(fock.a (s a i)) ((fock.d (I a)) ((fock.d (J a)) Ψ)), (fock.a (s c i)) ((fock.d (I c)) ((fock.d (J c)) Ψ))⟫) ≤ … / 2
  refine (sum_le_sum fun x _ => t2_pair Ψ _ _ _ _ _ _ (hν a) (hν c)).trans ?_
  --> ⊢ ∑ i ∈ K, (wedge (I a) (J a) (I c) (J c) * ((ν c / ν a * ‖(fock.d (s a i)) Ψ‖ ^ 2 + ν a / ν c * ‖(fock.d (s c i)) Ψ‖ ^ 2) / 2) + hh Ψ (I a) (J a) (I c) (J c) * ((ν c / ν a * fock.O (s a i) (s a i) + ν a / ν c * fock.O (s c i) (s c i)) / 2) + ⟪(fock.d (I c)) ((fock.d (J c)) Ψ), (fock.d (I a)) ((fock.d (J a)) Ψ)⟫ * fock.O (s a i) (s c i)) ≤ …
  simp only [sum_add_distrib, ← mul_sum, ← sum_div]
  have pa := hν a; have pc := hν c
  --> pa : 0 < ν a;  pc : 0 < ν c  ⊢ (long)
  have w : (ν c / ν a * ∑ x ∈ K, fock.O (s a x) (s a x) + ν a / ν c * ∑ x ∈ K, fock.O (s c x) (s c x)) / 2 ≤ ν a * ν c := by
    grw [hs a ha, hs c hc]; apply le_of_eq; field_simp; /-> ⊢ 1 + 1 = 2 -/ ring
  have w := mul_le_mul_of_nonneg_left w (show 0 ≤ hh Ψ (I a) (J a) (I c) (J c) by unfold hh; /-> ⊢ 0 ≤ |fock.O (J a) (J c)| * (‖(fock.d (I c)) Ψ‖ * ‖(fock.d (I a)) Ψ‖) + |fock.O (I a) (I c)| * (‖(fock.d (J c)) Ψ‖ * ‖(fock.d (J a)) Ψ‖) + |fock.O (J a) (I c)| * (‖(fock.d (J c)) Ψ‖ * ‖(fock.d (I a)) Ψ‖) + |fock.O (I a) (J c)| * (‖(fock.d (I c)) Ψ‖ * ‖(fock.d (J a)) Ψ‖) -/ positivity)
  --> w : hh Ψ (I a) (J a) (I c) (J c) * (… / 2) ≤ hh Ψ (I a) (J a) (I c) (J c) * (ν a * ν c)  ⊢ (long)
  have w2 := mul_le_mul_of_nonneg_right (hb a ha c hc) (mul_pos pa pc).le
  --> w2 : (|∑ x ∈ K, fock.O (s a x) (s c x)| / (ν a * ν c) * h2 Ψ (I a) (J a) (I c) (J c) + hh Ψ (I a) (J a) (I c) (J c)) * (ν a * ν c) ≤ (b a c + b c a) / 2 * (ν a * ν c)
  --> ⊢ (long)
  rw [add_mul, div_mul_eq_mul_div, div_mul_cancel₀ _ (mul_pos pa pc).ne', h2] at w2
  --> w2 : |∑ x ∈ K, fock.O (s a x) (s c x)| * (‖(fock.d (I c)) ((fock.d (J c)) Ψ)‖ * ‖(fock.d (I a)) ((fock.d (J a)) Ψ)‖) + hh Ψ (I a) (J a) (I c) (J c) * (ν a * ν c) ≤ (b a c + b c a) / 2 * (ν a * ν c)
  --> ⊢ (long)
  have w3 := (le_abs_self _).trans ((abs_mul _ _).le.trans (mul_le_mul_of_nonneg_left (abs_real_inner_le_norm (fock.d (I c) (fock.d (J c) Ψ)) (fock.d (I a) (fock.d (J a) Ψ))) (abs_nonneg (∑ x ∈ K, fock.O (s a x) (s c x)))))
  --> w3 : (∑ x ∈ K, fock.O (s a x) (s c x)) * ⟪(fock.d (I c)) ((fock.d (J c)) Ψ), (fock.d (I a)) ((fock.d (J a)) Ψ)⟫ ≤ |∑ x ∈ K, fock.O (s a x) (s c x)| * (‖(fock.d (I c)) ((fock.d (J c)) Ψ)‖ * ‖(fock.d (I a)) ((fock.d (J a)) Ψ)‖)
  --> ⊢ (long)
  rw [show wedge (I c) (J c) (I a) (J a) = wedge (I a) (J a) (I c) (J c) by simp only [wedge, fock.Os (I c), fock.Os (J c)]; congr 1; /-> ⊢ fock.O (I a) (I c) * fock.O (J a) (J c) - fock.O (J a) (I c) * fock.O (I a) (J c) = fock.O (I a) (I c) * fock.O (J a) (J c) - fock.O (I a) (J c) * fock.O (J a) (I c) -/ ring]
  linear_combination w + w2 + w3
def TF.lin (n : ℕ) (c : ℕ → ℝ) (f : ℕ → TF) : TF := ⟨Q.lin n c fun m => (f m).f, lin_dm fun m => (f m).h⟩
lemma d_lin (σ n c f) (u : Fk) : fock.d (σ, TF.lin n c f) u = ∑ m ∈ range n, c m • fock.d (σ, f m) u := by
  refine Fk.ext fun l => ?_
  --> l : List X  ⊢ ((fock.d (σ, TF.lin n c f)) u).f l = (∑ m ∈ range n, c m • (fock.d (σ, f m)) u).f l
  have e (v : ℕ → Fk) : (∑ m ∈ range n, v m).f l = ∑ m ∈ range n, (v m).f l := map_sum (AddMonoidHom.mk' (fun u : Fk => u.f l) fun _ _ => rfl) _ _
  rw [e]; clear e
  --> ⊢ ((fock.d (σ, TF.lin n c f)) u).f l = ∑ m ∈ range n, (c m • (fock.d (σ, f m)) u).f l
  show cr (sp σ (TF.lin n c f).f) u.f l = ∑ m ∈ range n, c m * cr (sp σ (f m).f) u.f l
  generalize u.f = P
  --> P : LF  ⊢ cr (sp σ (TF.lin n c f).f) P l = ∑ m ∈ range n, c m * cr (sp σ (f m).f) P l
  induction l generalizing P with
  --> ⊢ cr (sp σ (TF.lin n c f).f) P [] = ∑ m ∈ range n, c m * cr (sp σ (f m).f) P []
  | nil => simp [cr]
  | cons x l ih =>
    --> x : X;  ih : ∀ (P : LF), cr (sp σ (TF.lin n c f).f) P l = ∑ m ∈ range n, c m * cr (sp σ (f m).f) P l
    --> ⊢ cr (sp σ (TF.lin n c f).f) P (x :: l) = ∑ m ∈ range n, c m * cr (sp σ (f m).f) P (x :: l)
    simp only [cr, ih]; simp only [sp, TF.lin, lin, mul_sum, sum_mul, ← sum_sub_distrib]; congr! 1; /-> a✝ : x✝ ∈ range n  ⊢ (if x.2 = σ then 1 else 0) * (c x✝ * (f x✝).f x.1) * P l - c x✝ * cr (sp σ (f x✝).f) (fun m => P (x :: m)) l = c x✝ * ((if x.2 = σ then 1 else 0) * (f x✝).f x.1 * P l - cr (sp σ (f x✝).f) (fun m => P (x :: m)) l) -/ ring
lemma psd_fac {n : ℕ} {G : ℕ → ℕ → ℝ} (h : psd n G) (s : ∀ i j, G i j = G j i) : ∃ (r : ℕ) (L : Fin r → ℕ → ℝ), ∀ i < n, ∀ j < n, G i j = ∑ x, L x i * L x j := …  -- left out, as it's proved elsewhere
section
variable (Ψ : Fk)
def g1 (p q : ℕ) : ℝ := gam Ψ (Fn p) (Fn q)
def g2 (p q r s : ℕ) : ℝ := DD Ψ (Fn p) (Fn q) (Fn r) (Fn s)
lemma g2_sw (p q r s) : g2 Ψ p q r s = g2 Ψ q p s r := by
  unfold g2 DD; rw [sum_comm]; congr! 2; /-> x✝¹ : Bool;  a✝¹ : x✝¹ ∈ univ;  x✝ : Bool;  a✝ : x✝ ∈ univ  ⊢ ⟪(fock.a (x✝¹, Fn q)) ((fock.a (x✝, Fn p)) Ψ), (fock.a (x✝¹, Fn s)) ((fock.a (x✝, Fn r)) Ψ)⟫ = ⟪(fock.a (x✝, Fn p)) ((fock.a (x✝¹, Fn q)) Ψ), (fock.a (x✝, Fn r)) ((fock.a (x✝¹, Fn s)) Ψ)⟫ -/ rw [fock.aa, fock.aa (_, Fn s), inner_neg_neg]
def spn (σ : Bool) (t : ℕ) : Bool := if t = 0 then σ else !σ
lemma O_spn (σ) {t u} (a : t < 2) (b : u < 2) (i k) : fock.O (spn σ t, Fn i) (spn σ u, Fn k) = oSp i k t u := by
  interval_cases t <;> interval_cases u <;> simp [O_eq, spn, oSp, Fn_ip]
def hol (σ : Bool) (i : ℕ) : ℝ := ‖fock.d (σ, Fn i) Ψ‖ / rho i
def hb (σ : Bool) (i j t k l u : ℕ) : ℝ :=
  ((if i ≤ j then cosX i j t k l u * (rho2 i j * rho2 k l) else 0) + (|oSp j l t u| * rho k + |oSp j k t 0| * rho l) * rho i) * hol Ψ (spn σ 0) i ^ 2
  + ((if i ≤ j then 0 else cosX i j t k l u * (rho2 i j * rho2 k l)) + (|oSp i k 0 0| * rho l + |oSp i l 0 u| * rho k) * rho j) * hol Ψ (spn σ t) j ^ 2
lemma hb_le (σ i j k l) {t u} (a : t < 2) (b : u < 2) (sy : cosX k l u i j t = cosX i j t k l u) : cosX i j t k l u * h2 Ψ (spn σ 0, Fn i) (spn σ t, Fn j) (spn σ 0, Fn k) (spn σ u, Fn l) + hh Ψ (spn σ 0, Fn i) (spn σ t, Fn j) (spn σ 0, Fn k) (spn σ u, Fn l) ≤ (hb Ψ σ i j t k l u + hb Ψ σ k l u i j t) / 2 := by
  have rp (i) : 0 < rho i := pos_pos _
  have n (σ i) : ‖fock.d (σ, Fn i) Ψ‖ = rho i * hol Ψ σ i := (mul_div_cancel₀ _ (rp i).ne').symm
  have r2 (i j) : 0 ≤ rho2 i j := by have := rp i; have := rp j; unfold rho2; /-> this✝ : 0 < rho i;  this : 0 < rho j  ⊢ 0 ≤ if i ≤ j then rho i * √(Ov j j) else rho j * √(Ov i i) -/ positivity
  have m (σ τ i j) : ‖fock.d (σ, Fn i) (fock.d (τ, Fn j) Ψ)‖ ≤ rho2 i j * if i ≤ j then hol Ψ σ i else hol Ψ τ j := by
    unfold rho2; split_ifs
    --> h✝ : i ≤ j  ⊢ ‖(fock.d (σ, Fn i)) ((fock.d (τ, Fn j)) Ψ)‖ ≤ rho i * √(Ov j j) * hol Ψ σ i
    · rw [fock.dd, norm_neg]; refine (d_le _ _).trans (le_of_eq ?_); simp only [O_eq, if_true, Fn_ip, n]; /-> ⊢ √(Ov j j) * (rho i * hol Ψ σ i) = rho i * √(Ov j j) * hol Ψ σ i -/ ring
    --> h✝ : ¬i ≤ j  ⊢ ‖(fock.d (σ, Fn i)) ((fock.d (τ, Fn j)) Ψ)‖ ≤ rho j * √(Ov i i) * hol Ψ τ j
    · refine (d_le _ _).trans (le_of_eq ?_); simp only [O_eq, if_true, Fn_ip, n]; /-> ⊢ √(Ov i i) * (rho j * hol Ψ τ j) = rho j * √(Ov i i) * hol Ψ τ j -/ ring
  have A {p q : ℝ} (hp : 0 ≤ p) (hq : 0 ≤ q) (x y : ℝ) : p * x * (q * y) ≤ p * q * (x ^ 2 + y ^ 2) / 2 := by nlinarith [mul_nonneg (mul_nonneg hp hq) (sq_nonneg (x - y))]
  have B (c : ℝ) (σ τ i j) := mul_le_mul_of_nonneg_left (A (rp i).le (rp j).le (hol Ψ σ i) (hol Ψ τ j)) (abs_nonneg c)
  --> B : ∀ (c : ℝ) (σ τ : Bool) (i j : ℕ), |c| * (rho i * hol Ψ σ i * (rho j * hol Ψ τ j)) ≤ |c| * (rho i * rho j * (hol Ψ σ i ^ 2 + hol Ψ τ j ^ 2) / 2)
  have os (i k t u) : oSp i k t u = oSp k i u t := by simp only [oSp, eq_comm (a := t), Ov_comm i]
  simp only [hh, n, O_spn σ a b, O_spn σ a two_pos, O_spn σ two_pos b, O_spn σ two_pos two_pos]
  --> ⊢ … + (|oSp j l t u| * (rho k * hol Ψ (spn σ 0) k * (rho i * hol Ψ (spn σ 0) i)) + |oSp i k 0 0| * (rho l * hol Ψ (spn σ u) l * (rho j * hol Ψ (spn σ t) j)) + |oSp j k t 0| * (rho l * hol Ψ (spn σ u) l * (rho i * hol Ψ (spn σ 0) i)) + |oSp i l 0 u| * (rho k * hol Ψ (spn σ 0) k * (rho j * hol Ψ (spn σ t) j))) ≤ …
  refine (add_le_add (mul_le_mul_of_nonneg_left ((mul_le_mul (m _ _ _ _) (m _ _ _ _) (norm_nonneg _) ((norm_nonneg _).trans (m _ _ _ _))).trans (A (r2 _ _) (r2 _ _) _ _)) (show 0 ≤ cosX i j t k l u by unfold cosX nu; /-> ⊢ 0 ≤ |if t = u then Gx i j k l else 0| / (√(pos (Gam i j)) * √(pos (Gam k l))) -/ positivity))
    (add_le_add (add_le_add (add_le_add (B _ _ _ _ _) (B _ _ _ _ _)) (B _ _ _ _ _)) (B _ _ _ _ _))).trans (le_of_eq ?_)
  simp only [hb, sy, os l j, os l i, os k i, os k j]; split_ifs <;> ring
lemma idx_lt (M : FMo) (F : FT2) {i j m} (a : i < 6) (b : j < 6) (c : m < nM + sz i j) : idx i m < nF := by
  have := (F.1 i a j b).1; have := M.2; unfold idx; /-> this✝ : loc i + sz i j ≤ nF;  this : nM ≤ nF  ⊢ (if m < nM then m else loc i + (m - nM)) < nF -/ split_ifs <;> omega
def yv (σ : Bool) (i j t : ℕ) (c : ℕ → ℝ) : Fk := eM i j t • fock.a (spn σ t, Fn j) (fock.a (spn σ 0, Fn i) (fock.d (spn σ t, TF.lin (nM + sz j i) c fun n => Fn (idx j n)) Ψ))
lemma yv_eq (σ i j t c) : yv Ψ σ i j t c = ∑ n ∈ range (nM + sz j i), c n • eM i j t • fock.a (spn σ t, Fn j) (fock.a (spn σ 0, Fn i) (fock.d (spn σ t, Fn (idx j n)) Ψ)) := by
  simp only [yv, d_lin, map_sum, map_smul, smul_sum, smul_comm (eM i j t)]
lemma yv_lin (i j m c) : ∑ σ, ∑ t ∈ range 2, ⟪fock.a (σ, Fn m) Ψ, yv Ψ σ i j t c⟫ = ∑ n ∈ range (nM + sz j i), c n * g2 Ψ m (idx j n) i j
    - 2 * (∑ n ∈ range (nM + sz j i), c n * Ov (idx j n) j) * g1 Ψ m i + (∑ n ∈ range (nM + sz j i), c n * Ov (idx j n) i) * g1 Ψ m j := by
  have z (σ t) (u v : Fk) : eM i j t * ⟪u, fock.a (spn σ t, Fn j) (fock.a (spn σ 0, Fn i) v)⟫ = ⟪u, fock.a (spn σ t, Fn j) (fock.a (spn σ 0, Fn i) v)⟫ := by
    unfold eM; split_ifs with h
    --> h : i = j ∧ t = 0
    --> ⊢ 0 * ⟪u, (fock.a (spn σ t, Fn j)) ((fock.a (spn σ 0, Fn i)) v)⟫ = ⟪u, (fock.a (spn σ t, Fn j)) ((fock.a (spn σ 0, Fn i)) v)⟫
    · obtain ⟨rfl, rfl⟩ := h
      --> ⊢ 0 * ⟪u, (fock.a (spn σ 0, Fn i)) ((fock.a (spn σ 0, Fn i)) v)⟫ = ⟪u, (fock.a (spn σ 0, Fn i)) ((fock.a (spn σ 0, Fn i)) v)⟫
      have := congrArg (⟪u, ·⟫) (fock.aa (spn σ 0, Fn i) (spn σ 0, Fn i) v)
      --> this : ⟪u, (fock.a (spn σ 0, Fn i)) ((fock.a (spn σ 0, Fn i)) v)⟫ = ⟪u, -(fock.a (spn σ 0, Fn i)) ((fock.a (spn σ 0, Fn i)) v)⟫
      simp only [inner_neg_right] at this; /-> this : … = -⟪u, …⟫ -/ linarith
    --> h : ¬(i = j ∧ t = 0)
    --> ⊢ 1 * ⟪u, (fock.a (spn σ t, Fn j)) ((fock.a (spn σ 0, Fn i)) v)⟫ = ⟪u, (fock.a (spn σ t, Fn j)) ((fock.a (spn σ 0, Fn i)) v)⟫
    · ring
  simp only [yv_eq, inner_sum, real_inner_smul_right, z]
  --> ⊢ ∑ x, ∑ x_1 ∈ range 2, ∑ x_2 ∈ range (nM + sz j i), c x_2 * ⟪(fock.a (x, Fn m)) Ψ, (fock.a (spn x x_1, Fn j)) ((fock.a (spn x 0, Fn i)) ((fock.d (spn x x_1, Fn (idx j x_2))) Ψ))⟫ = …
  simp only [Fintype.sum_bool, sum_range_succ _ 1, sum_range_one, mul_sum, sum_mul, ← sum_add_distrib, ← sum_sub_distrib]
  refine sum_congr rfl fun n _ => ?_
  --> n : ℕ;  x✝ : n ∈ range (nM + sz j i)  ⊢ (long)
  simp [fock.ad, inner_sub_right, real_inner_smul_right, fock.adj, O_eq, spn, Fn_ip, g1, g2, gam, DD, Ov_comm (idx j n)]; ring
def t2v (i j : ℕ) : ℝ := 2 * ∑ n ∈ range (nM + sz j i), ∑ a ∈ range 6, sW i j n a * g1 Ψ (idx j n) a - ∑ b ∈ range 6, ∑ a ∈ range 6, sWW i j b a * g1 Ψ b a
lemma t2_A (N : ⟪Ψ, Ψ⟫ = 1) {r : ℕ} (i j) (t : Fin r → ℕ → ℝ) (h : ∀ n < nM + sz j i, ∀ l < nM + sz j i, sN i j n l = ∑ x, t x n * t x l) :
    (∀ σ, ∑ x, fock.O (σ, TF.lin (nM + sz j i) (t x) fun n => Fn (idx j n)) (σ, TF.lin (nM + sz j i) (t x) fun n => Fn (idx j n)) = Gam i j) ∧
    ∑ σ, ∑ x, ‖fock.d (σ, TF.lin (nM + sz j i) (t x) fun n => Fn (idx j n)) Ψ‖ ^ 2 ≤ 2 * Gam i j - t2v Ψ i j := by
  have K (f : ℕ → ℕ → ℝ) : ∑ x, ∑ n ∈ range (nM + sz j i), ∑ l ∈ range (nM + sz j i), t x n * t x l * f n l = ∑ n ∈ range (nM + sz j i), ∑ l ∈ range (nM + sz j i), sN i j n l * f n l := by
    simp only [sum_comm (s := (univ : Finset (Fin r)))]; /-> ⊢ ∑ x ∈ range (nM + sz j i), ∑ y ∈ range (nM + sz j i), ∑ x_1, t x_1 x * t x_1 y * f x y = … -/ exact scg fun n a => scg fun l b => by rw [h n a l b, sum_mul]
  refine ⟨fun σ => ?_, ?_⟩
  --> σ : Bool
  --> ⊢ ∑ x, fock.O (σ, TF.lin (nM + sz j i) (t x) fun n => Fn (idx j n)) (σ, TF.lin (nM + sz j i) (t x) fun n => Fn (idx j n)) = Gam i j
  · rw [Gam, ← K]; refine sum_congr rfl fun x _ => ?_
    --> x : Fin r;  x✝ : x ∈ univ
    --> ⊢ … = ∑ n ∈ range (nM + sz j i), ∑ l ∈ range (nM + sz j i), t x n * t x l * Ov (idx j n) (idx j l)
    rw [O_eq, if_pos rfl]; simp only [TF.lin]; rw [ip_lin (fun _ => (Fn _).h) (lin_dm fun _ => (Fn _).h).bi]
    --> ⊢ ∑ m ∈ range (nM + sz j i), t x m * ip (Fn (idx j m)).f (lin (nM + sz j i) (t x) fun x => (Fn (idx j x)).f) = …
    refine sum_congr rfl fun n _ => ?_
    --> n : ℕ;  x✝ : n ∈ range (nM + sz j i)  ⊢ t x n * ip (Fn (idx j n)).f … = …
    rw [ip_lin' (fun _ => (Fn _).h) (Fn _).h.bi]; /-> ⊢ t x n * ∑ m ∈ range (nM + sz j i), t x m * ip (Fn (idx j n)).f (Fn (idx j m)).f = … -/ simp only [Fn_ip, mul_sum, mul_assoc]
  --> ⊢ ∑ σ, ∑ x, ‖(fock.d (σ, TF.lin (nM + sz j i) (t x) fun n => Fn (idx j n))) Ψ‖ ^ 2 ≤ 2 * Gam i j - t2v Ψ i j
  let v (σ n) := fock.a (σ, Fn (idx j n)) Ψ - ∑ a ∈ range 6, wP (idx j n) a • fock.a (σ, Fn a) Ψ
  have P := sum_nonneg (s := univ) fun σ _ => sum_nonneg (s := univ) fun x _ => real_inner_self_nonneg (x := ∑ n ∈ range (nM + sz j i), t x n • v σ n)
  --> P : 0 ≤ ∑ i_1, ∑ i_2, ⟪∑ n ∈ range (nM + sz j i), t i_2 n • v i_1 n, ∑ n ∈ range (nM + sz j i), t i_2 n • v i_1 n⟫
  simp only [d_lin, ← real_inner_self_eq_norm_sq, gram, K] at P ⊢
  --> P : 0 ≤ ∑ x, ∑ n ∈ range (nM + sz j i), ∑ l ∈ range (nM + sz j i), sN i j n l * ⟪v x n, v x l⟫
  --> ⊢ ∑ x, ∑ n ∈ range (nM + sz j i), ∑ l ∈ range (nM + sz j i), sN i j n l * ⟪(fock.d (x, Fn (idx j n))) Ψ, (fock.d (x, Fn (idx j l))) Ψ⟫ ≤ 2 * Gam i j - t2v Ψ i j
  simp only [sum_comm (s := (univ : Finset Bool)), ← mul_sum] at P ⊢
  --> P : 0 ≤ ∑ x ∈ range (nM + sz j i), ∑ x_1 ∈ range (nM + sz j i), sN i j x x_1 * ∑ i, ⟪v i x, v i x_1⟫
  --> ⊢ ∑ x ∈ range (nM + sz j i), ∑ x_1 ∈ range (nM + sz j i), sN i j x x_1 * ∑ i, ⟪(fock.d (i, Fn (idx j x))) Ψ, (fock.d (i, Fn (idx j x_1))) Ψ⟫ ≤ 2 * Gam i j - t2v Ψ i j
  have e1 (n l) : ∑ σ, ⟪fock.d (σ, Fn n) Ψ, fock.d (σ, Fn l) Ψ⟫ = 2 * Ov n l - g1 Ψ n l := by
    simp only [d_d, N, O_eq, Fn_ip, g1, gam, Fintype.sum_bool, if_true, real_inner_comm (fock.a (_, Fn l) Ψ)]; /-> ⊢ Ov n l * 1 - ⟪(fock.a (true, Fn l)) Ψ, (fock.a (true, Fn n)) Ψ⟫ + (Ov n l * 1 - ⟪(fock.a (false, Fn l)) Ψ, (fock.a (false, Fn n)) Ψ⟫) = 2 * Ov n l - (⟪(fock.a (true, Fn l)) Ψ, (fock.a (true, Fn n)) Ψ⟫ + ⟪(fock.a (false, Fn l)) Ψ, (fock.a (false, Fn n)) Ψ⟫) -/ ring
  have e2 (n l) : ∑ σ, ⟪v σ n, v σ l⟫ = g1 Ψ (idx j n) (idx j l) - ∑ a ∈ range 6, wP (idx j l) a * g1 Ψ (idx j n) a - ∑ a ∈ range 6, wP (idx j n) a * g1 Ψ (idx j l) a
      + ∑ b ∈ range 6, ∑ a ∈ range 6, wP (idx j n) b * wP (idx j l) a * g1 Ψ b a := by
    simp only [v, inner_sub_left, inner_sub_right, gram]
    --> ⊢ ∑ x, (⟪(fock.a (x, Fn (idx j n))) Ψ, (fock.a (x, Fn (idx j l))) Ψ⟫ - ⟪∑ a ∈ range 6, wP (idx j n) a • (fock.a (x, Fn a)) Ψ, (fock.a (x, Fn (idx j l))) Ψ⟫ - (⟪(fock.a (x, Fn (idx j n))) Ψ, ∑ a ∈ range 6, wP (idx j l) a • (fock.a (x, Fn a)) Ψ⟫ - ∑ i ∈ range 6, ∑ j_1 ∈ range 6, wP (idx j n) i * wP (idx j l) j_1 * ⟪(fock.a (x, Fn i)) Ψ, (fock.a (x, Fn j_1)) Ψ⟫)) = …
    simp only [real_inner_comm (fock.a _ Ψ) (∑ a ∈ range 6, _)]
    --> ⊢ ∑ x, (… - ⟪(fock.a (x, Fn (idx j l))) Ψ, …⟫ - …) = …
    simp only [inner_sum, real_inner_smul_right, g1, gam, Fintype.sum_bool, mul_add, sum_add_distrib]; ring
  have e3 (f : ℕ → ℕ → ℝ) : ∑ n ∈ range (nM + sz j i), ∑ l ∈ range (nM + sz j i), sN i j n l * f l n = ∑ n ∈ range (nM + sz j i), ∑ l ∈ range (nM + sz j i), sN i j n l * f n l := by
    rw [sum_comm]; /-> ⊢ ∑ y ∈ range (nM + sz j i), ∑ x ∈ range (nM + sz j i), sN i j x y * f y x = … -/ exact scg fun n a => scg fun l b => by simp only [h n a l b, h l b n a, mul_comm (t _ n)]
  have e4 : t2v Ψ i j = 2 * ∑ n ∈ range (nM + sz j i), ∑ l ∈ range (nM + sz j i), sN i j n l * ∑ a ∈ range 6, wP (idx j l) a * g1 Ψ (idx j n) a
      - ∑ n ∈ range (nM + sz j i), ∑ l ∈ range (nM + sz j i), sN i j n l * ∑ b ∈ range 6, ∑ a ∈ range 6, wP (idx j n) b * wP (idx j l) a * g1 Ψ b a := by
    unfold t2v; congr 1
    --> ⊢ 2 * ∑ n ∈ range (nM + sz j i), ∑ a ∈ range 6, sW i j n a * g1 Ψ (idx j n) a = …
    · simp only [sW, mul_sum, sum_mul, sum_comm (s := range 6) (t := range (nM + sz j i)), mul_assoc]
    --> ⊢ ∑ b ∈ range 6, ∑ a ∈ range 6, sWW i j b a * g1 Ψ b a = …
    · simp only [sWW, sW, mul_sum, sum_mul, sum_comm (s := range 6) (t := range (nM + sz j i))]; congr! 4; /-> a✝³ : x✝³ ∈ range (nM + sz j i);  a✝² : x✝² ∈ range (nM + sz j i);  a✝¹ : x✝¹ ∈ range 6;  a✝ : x✝ ∈ range 6  ⊢ wP (idx j x✝³) x✝¹ * (sN i j x✝³ x✝² * wP (idx j x✝²) x✝) * g1 Ψ x✝¹ x✝ = sN i j x✝³ x✝² * (wP (idx j x✝³) x✝¹ * wP (idx j x✝²) x✝ * g1 Ψ x✝¹ x✝) -/ ring
  simp only [e1, e2, mul_sub, mul_add, sum_add_distrib, sum_sub_distrib, mul_left_comm _ (2:ℝ), ← mul_sum _ _ (2:ℝ)] at P ⊢
  --> ⊢ 2 * ∑ i_1 ∈ range (nM + sz j i), ∑ i_2 ∈ range (nM + sz j i), sN i j i_1 i_2 * Ov (idx j i_1) (idx j i_2) - ∑ x ∈ range (nM + sz j i), ∑ x_1 ∈ range (nM + sz j i), sN i j x x_1 * g1 Ψ (idx j x) (idx j x_1) ≤ 2 * Gam i j - t2v Ψ i j
  rw [e4, Gam]; /-> ⊢ … ≤ 2 * ∑ n ∈ range (nM + sz j i), ∑ l ∈ range (nM + sz j i), sN i j n l * Ov (idx j n) (idx j l) - (2 * ∑ n ∈ range (nM + sz j i), ∑ l ∈ range (nM + sz j i), sN i j n l * ∑ a ∈ range 6, wP (idx j l) a * g1 Ψ (idx j n) a - ∑ n ∈ range (nM + sz j i), ∑ l ∈ range (nM + sz j i), sN i j n l * ∑ b ∈ range 6, ∑ a ∈ range 6, wP (idx j n) b * wP (idx j l) a * g1 Ψ b a) -/ linarith [e3 fun n l => ∑ a ∈ range 6, wP (idx j l) a * g1 Ψ (idx j n) a]
def sDD : ℝ := ∑ i ∈ range 6, ∑ j ∈ range 6, ∑ m ∈ range (nM + sz i j), ∑ n ∈ range (nM + sz j i), sP i j m n * g2 Ψ (idx i m) (idx j n) i j
theorem t2 (N : ⟪Ψ, Ψ⟫ = 1) (M : FMo) (F : FT2) : ∃ T : Bool → ℕ → Fk, ∑ σ, (2 * ∑ i ∈ range nF, ⟪fock.a (σ, Fn i) Ψ, T σ i⟫ + ∑ i ∈ range nF, ∑ j ∈ range nF, Gm i j * ⟪T σ i, T σ j⟫)
    ≤ 2 * sDD Ψ + costT - ∑ x ∈ range nF, ∑ y ∈ range 6, omT x y * g1 Ψ x y := by
  obtain ⟨r, L, hL⟩ := psd_fac F.2 fun i j => by simp only [Gm, max_comm i, min_comm i]
  --> r : ℕ;  L : Fin r → ℕ → ℝ;  hL : ∀ i < nF, ∀ j < nF, Gm i j = ∑ x, L x i * L x j
  let T (σ x) := ∑ i ∈ range 6, ∑ j ∈ range 6, ∑ m ∈ range (nM + sz i j), if x = idx i m then ∑ t ∈ range 2, yv Ψ σ i j t (sP i j m) else 0
  have sc {E : Type} [AddCommGroup E] (f : ℕ → Fk →+ E) (σ) : ∑ x ∈ range nF, f x (T σ x) = ∑ i ∈ range 6, ∑ j ∈ range 6, ∑ m ∈ range (nM + sz i j), ∑ t ∈ range 2, f (idx i m) (yv Ψ σ i j t (sP i j m)) := by
    simp only [T, map_sum, sum_comm (s := range nF)]
    --> ⊢ ∑ x ∈ range 6, ∑ x_1 ∈ range 6, ∑ y ∈ range (nM + sz x x_1), ∑ x_2 ∈ range nF, (f x_2) (if x_2 = idx x y then ∑ t ∈ range 2, yv Ψ σ x x_1 t (sP x x_1 y) else 0) = …
    refine sum_congr rfl fun i a => sum_congr rfl fun j b => sum_congr rfl fun m c => ?_
    --> i : ℕ;  a : i ∈ range 6;  j : ℕ;  b : j ∈ range 6;  m : ℕ;  c : m ∈ range (nM + sz i j)
    --> ⊢ ∑ x ∈ range nF, (f x) (if x = idx i m then ∑ t ∈ range 2, yv Ψ σ i j t (sP i j m) else 0) = …
    simp [apply_ite, idx_lt M F (mem_range.1 a) (mem_range.1 b) (mem_range.1 c)]
  refine ⟨T, ?_⟩
  --> ⊢ ∑ σ, (2 * ∑ i ∈ range nF, ⟪(fock.a (σ, Fn i)) Ψ, T σ i⟫ + ∑ i ∈ range nF, ∑ j ∈ range nF, Gm i j * ⟪T σ i, T σ j⟫) ≤ 2 * sDD Ψ + costT - ∑ x ∈ range nF, ∑ y ∈ range 6, omT x y * g1 Ψ x y
  clear_value T
  let tt (i j x n) := ∑ m ∈ range (nM + sz i j), L x (idx i m) * sP i j m n
  have hA {i j} (a : i < 6) (b : j < 6) := t2_A Ψ N i j (tt i j) fun n c l d => by
    --> i j : ℕ;  a : i < 6;  b : j < 6;  n : ℕ;  c : n < nM + sz j i;  l : ℕ;  d : l < nM + sz j i
    --> ⊢ sN i j n l = ∑ x, tt i j x n * tt i j x l
    rw [sN, if_pos ⟨c, d⟩]; simp only [tt, sum_mul_sum, sum_comm (s := (univ : Finset (Fin r)))]
    --> ⊢ ∑ m ∈ range (nM + sz i j), sP i j m n * sG i j l (idx i m) = ∑ x ∈ range (nM + sz i j), ∑ y ∈ range (nM + sz i j), ∑ x_1, L x_1 (idx i x) * sP i j x n * (L x_1 (idx i y) * sP i j y l)
    refine scg fun m e => ?_
    --> m : ℕ;  e : m < nM + sz i j
    --> ⊢ sP i j m n * sG i j l (idx i m) = ∑ y ∈ range (nM + sz i j), ∑ x, L x (idx i m) * sP i j m n * (L x (idx i y) * sP i j y l)
    rw [sG, if_pos d, mul_sum]; refine scg fun y f => ?_
    --> y : ℕ;  f : y < nM + sz i j  ⊢ sP i j m n * (sP i j y l * Gm (idx i m) (idx i y)) = …
    rw [hL _ (idx_lt M F a b e) _ (idx_lt M F a b f)]; simp only [mul_sum]; congr! 1; /-> x✝ : Fin r;  a✝ : x✝ ∈ univ  ⊢ sP i j m n * (sP i j y l * (L x✝ (idx i m) * L x✝ (idx i y))) = L x✝ (idx i m) * sP i j m n * (L x✝ (idx i y) * sP i j y l) -/ ring
  --> hA : ∀ {i j : ℕ}, i < 6 → j < 6 → (∀ (σ : Bool), ∑ x, fock.O (σ, TF.lin (nM + sz j i) (tt i j x) fun n => Fn (idx j n)) (σ, TF.lin (nM + sz j i) (tt i j x) fun n => Fn (idx j n)) = Gam i j) ∧ ∑ σ, ∑ x, ‖(fock.d (σ, TF.lin (nM + sz j i) (tt i j x) fun n => Fn (idx j n))) Ψ‖ ^ 2 ≤ 2 * Gam i j - t2v Ψ i j
  have gx {i j k l} (a : i < 6) (b : j < 6) (c : k < 6) (d : l < 6) : ∑ x, ip (TF.lin (nM + sz j i) (tt i j x) fun n => Fn (idx j n)).f (TF.lin (nM + sz l k) (tt k l x) fun n => Fn (idx l n)).f = Gx i j k l := by
    simp only [TF.lin, ip_lin' (fun _ => (Fn _).h) (lin_dm fun _ => (Fn _).h).bi, ip_lin (fun _ => (Fn _).h) (Fn _).h.bi, Fn_ip]
    --> ⊢ ∑ x, ∑ x_1 ∈ range (nM + sz l k), tt k l x x_1 * ∑ x_2 ∈ range (nM + sz j i), tt i j x x_2 * Ov (idx j x_2) (idx l x_1) = Gx i j k l
    rw [sum_comm]; refine scg fun n e => ?_
    --> n : ℕ;  e : n < nM + sz l k
    --> ⊢ ∑ x, tt k l x n * ∑ x_1 ∈ range (nM + sz j i), tt i j x x_1 * Ov (idx j x_1) (idx l n) = ∑ m ∈ range (nM + sz i j), sB i j m (idx l n) * sG k l n (idx i m)
    have z (x) : ∑ y ∈ range (nM + sz j i), tt i j x y * Ov (idx j y) (idx l n) = ∑ m ∈ range (nM + sz i j), L x (idx i m) * sB i j m (idx l n) := by
      simp only [tt, sum_mul]; rw [sum_comm]; /-> ⊢ ∑ y ∈ range (nM + sz i j), ∑ x_1 ∈ range (nM + sz j i), L x (idx i y) * sP i j y x_1 * Ov (idx j x_1) (idx l n) = … -/ exact scg fun m f => by simp only [sB, if_pos f, mul_sum, mul_assoc]
    simp only [z]; simp only [mul_sum]; rw [sum_comm]; refine scg fun m f => ?_
    --> m : ℕ;  f : m < nM + sz i j
    --> ⊢ ∑ x, tt k l x n * (L x (idx i m) * sB i j m (idx l n)) = sB i j m (idx l n) * sG k l n (idx i m)
    simp only [tt, sum_mul, sG, if_pos e, mul_sum]; rw [sum_comm]; refine scg fun y g => ?_
    --> y : ℕ;  g : y < nM + sz k l
    --> ⊢ ∑ x, L x (idx k y) * sP k l y n * … = sB i j m (idx l n) * (sP k l y n * Gm (idx i m) (idx k y))
    rw [hL _ (idx_lt M F a b f) _ (idx_lt M F c d g)]; simp only [mul_sum]; congr! 1; /-> x✝ : Fin r;  a✝ : x✝ ∈ univ  ⊢ L x✝ (idx k y) * sP k l y n * (L x✝ (idx i m) * sB i j m (idx l n)) = sB i j m (idx l n) * (sP k l y n * (L x✝ (idx i m) * L x✝ (idx k y))) -/ ring
  have np (i j) : 0 < nu i j := Real.sqrt_pos.2 (pos_pos _)
  have en (i j t) : 0 ≤ eM i j t := by unfold eM; /-> ⊢ 0 ≤ if i = j ∧ t = 0 then 0 else 1 -/ positivity
  let A (i j σ) := ∑ x, ‖fock.d (σ, TF.lin (nM + sz j i) (tt i j x) fun n => Fn (idx j n)) Ψ‖ ^ 2
  have q (σ) : ∑ i ∈ range nF, ∑ j ∈ range nF, Gm i j * ⟪T σ i, T σ j⟫ ≤ ∑ i ∈ range 6, ∑ j ∈ range 6, ∑ t ∈ range 2, ∑ k ∈ range 6, ∑ l ∈ range 6, ∑ u ∈ range 2,
      eM i j t * eM k l u * (|oSp i k 0 0 * oSp j l t u - oSp i l 0 u * oSp j k t 0| * nu k l / nu i j * A i j (spn σ t) + nu i j * nu k l * hb Ψ σ i j t k l u) := by
    have := t2_gen Ψ (range 6 ×ˢ range 6 ×ˢ range 2) univ (fun a => eM a.1 a.2.1 a.2.2) (fun a => nu a.1 a.2.1) (fun a => (spn σ 0, Fn a.1)) (fun a => (spn σ a.2.2, Fn a.2.1))
      (fun a x => (spn σ a.2.2, TF.lin (nM + sz a.2.1 a.1) (tt a.1 a.2.1 x) fun n => Fn (idx a.2.1 n))) (fun a c => hb Ψ σ a.1 a.2.1 a.2.2 c.1 c.2.1 c.2.2) (fun _ => en _ _ _) (fun _ => np _ _)
      (fun a h => by simp only [mem_product, mem_range] at h; rw [(hA h.1 h.2.1).1, nu, Real.sq_sqrt (pos_pos _).le]; /-> a : ℕ × ℕ × ℕ;  h : a.1 < 6 ∧ a.2.1 < 6 ∧ a.2.2 < 2  ⊢ Gam a.1 a.2.1 ≤ pos (Gam a.1 a.2.1) -/ exact le_max_left _ _)
      (fun ⟨i, j, t⟩ h ⟨i', j', u⟩ k => by
        --> x✝¹ x✝ : ℕ × ℕ × ℕ;  i j t : ℕ;  h : (i, j, t) ∈ range 6 ×ˢ range 6 ×ˢ range 2;  i' j' u : ℕ
        --> k : (i', j', u) ∈ range 6 ×ˢ range 6 ×ˢ range 2  ⊢ (long)
        simp only [mem_product, mem_range] at h k
        --> h : i < 6 ∧ j < 6 ∧ t < 2;  k : i' < 6 ∧ j' < 6 ∧ u < 2  ⊢ (long)
        refine le_trans (le_of_eq ?_) (hb_le Ψ σ _ _ _ _ h.2.2 k.2.2 ?_)
        · have e : spn σ t = spn σ u ↔ t = u := by have a := h.2.2; have b := k.2.2; /-> a : t < 2;  b : u < 2 -/ interval_cases t <;> interval_cases u <;> simp [spn]
          simp only [O_eq, e, sum_ite_irrel, sum_const_zero, gx h.1 h.2.1 k.1 k.2.1, cosX]
        --> ⊢ cosX (i', j', u).1 (i', j', u).2.1 (i', j', u).2.2 (i, j, t).1 (i, j, t).2.1 (i, j, t).2.2 = cosX (i, j, t).1 (i, j, t).2.1 (i, j, t).2.2 (i', j', u).1 (i', j', u).2.1 (i', j', u).2.2
        · have e : Gx i' j' i j = Gx i j i' j' := by rw [← gx h.1 h.2.1 k.1 k.2.1, ← gx k.1 k.2.1 h.1 h.2.1]; /-> ⊢ ∑ x, ip (TF.lin (nM + sz j' i') (tt i' j' x) fun n => Fn (idx j' n)).f (TF.lin (nM + sz j i) (tt i j x) fun n => Fn (idx j n)).f = ∑ x, ip (TF.lin (nM + sz j i) (tt i j x) fun n => Fn (idx j n)).f (TF.lin (nM + sz j' i') (tt i' j' x) fun n => Fn (idx j' n)).f -/ exact sum_congr rfl fun _ _ => ip_comm _ _
          simp only [cosX, e, eq_comm (a := u), mul_comm (nu i' j')])
    simp only [sum_product] at this
    refine le_trans (le_of_eq ?_) (this.trans (le_of_eq ?_))
    --> ⊢ … = ∑ x, ‖∑ x_1 ∈ range 6, ∑ x_2 ∈ range 6, ∑ x_3 ∈ range 2, eM x_1 x_2 x_3 • (fock.a (spn σ x_3, Fn x_2)) ((fock.a (spn σ 0, Fn x_1)) ((fock.d (spn σ x_3, TF.lin (nM + sz x_2 x_1) (tt x_1 x_2 x) fun n => Fn (idx x_2 n))) Ψ))‖ ^ 2
    · rw [scg fun i a => scg fun j b => by rw [hL i a j b, sum_mul]]
      --> ⊢ ∑ i ∈ range nF, ∑ i_1 ∈ range nF, ∑ i_2, L i_2 i * L i_2 i_1 * ⟪T σ i, T σ i_1⟫ = …
      simp only [sum_comm (t := (univ : Finset (Fin r)))]; refine sum_congr rfl fun x _ => ?_
      --> x : Fin r;  x✝ : x ∈ univ
      --> ⊢ ∑ x_1 ∈ range nF, ∑ x_2 ∈ range nF, L x x_1 * L x x_2 * ⟪T σ x_1, T σ x_2⟫ = …
      rw [← gram, real_inner_self_eq_norm_sq]; congr 2
      --> ⊢ ∑ i ∈ range nF, L x i • T σ i = …
      refine (sc (fun m => DistribSMul.toAddMonoidHom Fk (L x m)) σ).trans (sum_congr rfl fun i _ => sum_congr rfl fun j _ => sum_comm.trans (sum_congr rfl fun t _ => ?_))
      --> i : ℕ;  x✝² : i ∈ range 6;  j : ℕ;  x✝¹ : j ∈ range 6;  t : ℕ;  x✝ : t ∈ range 2
      --> ⊢ ∑ x_1 ∈ range (nM + sz i j), (DistribSMul.toAddMonoidHom Fk (L x (idx i x_1))) (yv Ψ σ i j t (sP i j x_1)) = eM i j t • (fock.a (spn σ t, Fn j)) ((fock.a (spn σ 0, Fn i)) ((fock.d (spn σ t, TF.lin (nM + sz j i) (tt i j x) fun n => Fn (idx j n))) Ψ))
      show ∑ m ∈ _, L x (idx i m) • yv Ψ σ i j t (sP i j m) = yv Ψ σ i j t (tt i j x)
      --> ⊢ ∑ m ∈ range (nM + sz i j), L x (idx i m) • yv Ψ σ i j t (sP i j m) = yv Ψ σ i j t (tt i j x)
      simp only [yv_eq, tt, smul_sum, sum_smul, mul_smul]; /-> ⊢ ∑ x_1 ∈ range (nM + sz i j), ∑ x_2 ∈ range (nM + sz j i), L x (idx i x_1) • sP i j x_1 x_2 • eM i j t • (fock.a (spn σ t, Fn j)) ((fock.a (spn σ 0, Fn i)) ((fock.d (spn σ t, Fn (idx j x_2))) Ψ)) = ∑ x_1 ∈ range (nM + sz j i), ∑ x_2 ∈ range (nM + sz i j), L x (idx i x_2) • sP i j x_2 x_1 • eM i j t • (fock.a (spn σ t, Fn j)) ((fock.a (spn σ 0, Fn i)) ((fock.d (spn σ t, Fn (idx j x_1))) Ψ)) -/ exact sum_comm
    --> ⊢ ∑ x ∈ range 6, ∑ x_1 ∈ range 6, ∑ x_2 ∈ range 2, ∑ x_3 ∈ range 6, ∑ x_4 ∈ range 6, ∑ x_5 ∈ range 2, eM x x_1 x_2 * eM x_3 x_4 x_5 * (wedge (spn σ 0, Fn x) (spn σ x_2, Fn x_1) (spn σ 0, Fn x_3) (spn σ x_5, Fn x_4) * nu x_3 x_4 / nu x x_1 * ∑ x_6, ‖(fock.d (spn σ x_2, TF.lin (nM + sz x_1 x) (tt x x_1 x_6) fun n => Fn (idx x_1 n))) Ψ‖ ^ 2 + nu x x_1 * nu x_3 x_4 * hb Ψ σ x x_1 x_2 x_3 x_4 x_5) = …
    · refine scg fun i _ => scg fun j _ => scg fun t a => scg fun k _ => scg fun l _ => scg fun u b => ?_
      --> i : ℕ;  x✝³ : i < 6;  j : ℕ;  x✝² : j < 6;  t : ℕ;  a : t < 2;  k : ℕ;  x✝¹ : k < 6;  l : ℕ
      --> x✝ : l < 6;  u : ℕ;  b : u < 2
      --> ⊢ eM i j t * eM k l u * (wedge (spn σ 0, Fn i) (spn σ t, Fn j) (spn σ 0, Fn k) (spn σ u, Fn l) * nu k l / nu i j * ∑ x, ‖(fock.d (spn σ t, TF.lin (nM + sz j i) (tt i j x) fun n => Fn (idx j n))) Ψ‖ ^ 2 + …) = eM i j t * eM k l u * (|oSp i k 0 0 * oSp j l t u - oSp i l 0 u * oSp j k t 0| * nu k l / nu i j * A i j (spn σ t) + nu i j * nu k l * hb Ψ σ i j t k l u)
      simp only [wedge, O_spn σ a b, O_spn σ a two_pos, O_spn σ two_pos b, O_spn σ two_pos two_pos, A]
  have n6 {i} (h : i < 6) : i < nF := h.trans_le (M.1.trans M.2)
  have O : LG nF 6 (g1 Ψ) omT _ := LG.sum fun i a => LG.sum fun j b =>
    (((LG.sum fun m c => ((LG.at (idx_lt M F a b c) a).smul (4 * sO i j m j)).sub ((LG.at (idx_lt M F a b c) b).smul (2 * sO i j m i))).add
      ((((LG.sum fun n c => LG.sum fun x d => (LG.at (idx_lt M F b a c) d).smul (sW i j n x)).smul 2).sub (LG.sum fun y c => LG.sum fun x d => (LG.at (n6 c) d).smul (sWW i j y x))).smul (omg i j))).add
      ((LG.at (n6 a) a).smul (hoI i j))).add ((LG.at (n6 b) b).smul (hoJ i j))
  --> O : LG nF 6 (g1 Ψ) omT (∑ i ∈ range 6, ∑ i_1 ∈ range 6, (∑ i_2 ∈ range (nM + sz i i_1), (4 * sO i i_1 i_2 i_1 * g1 Ψ (idx i i_2) i - 2 * sO i i_1 i_2 i * g1 Ψ (idx i i_2) i_1) + omg i i_1 * (2 * ∑ i_2 ∈ range (nM + sz i_1 i), ∑ i_3 ∈ range 6, sW i i_1 i_2 i_3 * g1 Ψ (idx i_1 i_2) i_3 - ∑ i_2 ∈ range 6, ∑ i_3 ∈ range 6, sWW i i_1 i_2 i_3 * g1 Ψ i_2 i_3) + hoI i i_1 * g1 Ψ i i + hoJ i i_1 * g1 Ψ i_1 i_1))
  have l (σ) := sc (fun m => AddMonoidHom.mk' (⟪fock.a (σ, Fn m) Ψ, ·⟫) (inner_add_right _)) σ
  --> l : ∀ (σ : Bool), ∑ x ∈ range nF, (AddMonoidHom.mk' (fun x_1 => ⟪(fock.a (σ, Fn x)) Ψ, x_1⟫) ⋯) (T σ x) = ∑ i ∈ range 6, ∑ j ∈ range 6, ∑ m ∈ range (nM + sz i j), ∑ t ∈ range 2, (AddMonoidHom.mk' (fun x => ⟪(fock.a (σ, Fn (idx i m))) Ψ, x⟫) ⋯) (yv Ψ σ i j t (sP i j m))
  simp only [AddMonoidHom.mk'_apply] at l
  --> l : ∀ (σ : Bool), ∑ x ∈ range nF, ⟪(fock.a (σ, Fn x)) Ψ, T σ x⟫ = ∑ x ∈ range 6, ∑ x_1 ∈ range 6, ∑ x_2 ∈ range (nM + sz x x_1), ∑ x_3 ∈ range 2, ⟪(fock.a (σ, Fn (idx x x_2))) Ψ, yv Ψ σ x x_1 x_3 (sP x x_1 x_2)⟫
  unfold LG at O
  --> O : ∑ x ∈ range nF, ∑ y ∈ range 6, omT x y * g1 Ψ x y = ∑ i ∈ range 6, …
  rw [O]; simp only [l]
  refine (sum_le_sum fun σ _ => add_le_add le_rfl (q σ)).trans ?_
  simp only [sDD, costT, mul_sum (range 6) _ (2:ℝ), ← sum_add_distrib (s := range 6), ← sum_sub_distrib (s := range 6)]
  rw [sum_comm]; refine sle fun i a => ?_
  --> i : ℕ;  a : i < 6  ⊢ (long)
  rw [sum_comm]; refine sle fun j b => ?_
  --> j : ℕ;  b : j < 6  ⊢ (long)
  have hl (i) : 2 * Ov i i - g1 Ψ i i = ‖fock.d (true, Fn i) Ψ‖ ^ 2 + ‖fock.d (false, Fn i) Ψ‖ ^ 2 := by
    simp only [← real_inner_self_eq_norm_sq, d_d, N, O_eq, Fn_ip, g1, gam, Fintype.sum_bool, if_true]; /-> ⊢ 2 * Ov i i - (⟪(fock.a (true, Fn i)) Ψ, (fock.a (true, Fn i)) Ψ⟫ + ⟪(fock.a (false, Fn i)) Ψ, (fock.a (false, Fn i)) Ψ⟫) = Ov i i * 1 - ⟪(fock.a (true, Fn i)) Ψ, (fock.a (true, Fn i)) Ψ⟫ + (Ov i i * 1 - ⟪(fock.a (false, Fn i)) Ψ, (fock.a (false, Fn i)) Ψ⟫) -/ ring
  have e : ∑ σ, ∑ t ∈ range 2, ∑ k ∈ range 6, ∑ l ∈ range 6, ∑ u ∈ range 2,
      eM i j t * eM k l u * (|oSp i k 0 0 * oSp j l t u - oSp i l 0 u * oSp j k t 0| * nu k l / nu i j * A i j (spn σ t) + nu i j * nu k l * hb Ψ σ i j t k l u)
      = omg i j * (∑ σ, A i j σ) + hoI i j * (2 * Ov i i - g1 Ψ i i) + hoJ i j * (2 * Ov j j - g1 Ψ j j) := by
    simp only [hl, Fintype.sum_bool, omg, hoI, hoJ, sum_mul, ← sum_add_distrib]
    refine scg fun t _ => scg fun k _ => scg fun l _ => scg fun u _ => ?_
    --> t : ℕ;  x✝³ : t < 2;  k : ℕ;  x✝² : k < 6;  l : ℕ;  x✝¹ : l < 6;  u : ℕ;  x✝ : u < 2  ⊢ (long)
    by_cases h : t = 0 <;> simp only [hb, hol, spn, h, if_true, if_false, Bool.not_true, Bool.not_false] <;> ring
  have o : 0 ≤ omg i j := sum_nonneg fun t _ => sum_nonneg fun k _ => sum_nonneg fun l _ => sum_nonneg fun u _ => by
    --> t : ℕ;  x✝³ : t ∈ range 2;  k : ℕ;  x✝² : k ∈ range 6;  l : ℕ;  x✝¹ : l ∈ range 6;  u : ℕ
    --> x✝ : u ∈ range 2
    --> ⊢ 0 ≤ eM i j t * eM k l u * (|oSp i k 0 0 * oSp j l t u - oSp i l 0 u * oSp j k t 0| * nu k l / nu i j)
    have := en i j t; have := en k l u; have := np i j; have := np k l; /-> this✝² : 0 ≤ eM i j t;  this✝¹ : 0 ≤ eM k l u;  this✝ : 0 < nu i j;  this : 0 < nu k l -/ positivity
  have o : omg i j * ∑ σ, A i j σ ≤ _ := mul_le_mul_of_nonneg_left (hA a b).2 o
  --> o : omg i j * ∑ σ, A i j σ ≤ omg i j * (2 * Gam i j - t2v Ψ i j)  ⊢ (long)
  rw [sum_add_distrib, e, ← mul_sum, sum_comm]
  simp only [yv_lin, sO, sum_add_distrib, sum_sub_distrib, mul_assoc (2:ℝ), mul_assoc (4:ℝ), ← mul_sum]
  unfold t2v at o; /-> o : omg i j * ∑ σ, A i j σ ≤ omg i j * (2 * Gam i j - (2 * ∑ n ∈ range (nM + sz j i), ∑ a ∈ range 6, sW i j n a * g1 Ψ (idx j n) a - ∑ b ∈ range 6, ∑ a ∈ range 6, sWW i j b a * g1 Ψ b a))  ⊢ (long) -/ linarith

lemma EE_EE (p q r s) : ⟪EE Ψ (Fn p) (Fn q), EE Ψ (Fn r) (Fn s)⟫ = Ov q s * g1 Ψ p r + g2 Ψ p s q r := by
  simp [EE, inner_add_left, inner_add_right, d_d, O_eq, Fn_ip, g1, g2, gam, DD, fock.aa (_, Fn q) (_, Fn r)]; ring
lemma EE_one (p q) : ⟪Ψ, EE Ψ p q⟫ = gam Ψ p q := by simp only [EE, inner_sum, fock.adj, gam, real_inner_comm (fock.a (_, q) Ψ)]
def cv (l : ℕ → ℕ → ℝ) (v : ℕ → ℕ → Fk) : Fk := ∑ i ∈ range nM ×ˢ range nM, l i.1 i.2 • v i.1 i.2
lemma cv_cv (l k v) : ⟪cv l v, cv k v⟫ = S4 nM fun p q r s => l p q * k r s * ⟪v p q, v r s⟫ := by rw [cv, cv, gram, S4_pr]
lemma cv_nn (n : ℕ) (l : ℕ → ℕ → ℕ → ℝ) (v : Bool → Bool → ℕ → ℕ → Fk) : 0 ≤ S4 nM fun p q r s => (∑ k ∈ range n, l k p q * l k r s) * ∑ σ, ∑ τ, ⟪v σ τ p q, v σ τ r s⟫ := by
  simp only [sum_mul, mul_sum, S4_sum, ← cv_cv]
  --> ⊢ 0 ≤ ∑ x, ∑ x_1, ∑ x_2 ∈ range n, ⟪cv (l x_2) (v x x_1), cv (l x_2) (v x x_1)⟫
  exact sum_nonneg fun _ _ => sum_nonneg fun _ _ => sum_nonneg fun _ _ => real_inner_self_nonneg
def Jv (k : ℕ) : Fk := EE Ψ (Fn (jV k)) (Fn (jU k)) - EE Ψ (Fn (jU k)) (Fn (jV k))
def S2 (f g : ℕ → ℕ → ℝ) : ℝ := ∑ p ∈ range nM, ∑ r ∈ range nM, f p r * g p r
def Qk (p q r s : ℕ) : ℝ := ∑ σ, ∑ τ, ⟪fock.d (σ, Fn p) (fock.d (τ, Fn q) Ψ), fock.d (σ, Fn r) (fock.d (τ, Fn s) Ψ)⟫
lemma d_sq (i : Md) (u : Fk) : ‖fock.d i u‖ ^ 2 = fock.O i i * ‖u‖ ^ 2 - ‖fock.a i u‖ ^ 2 := by simpa only [real_inner_self_eq_norm_sq] using d_d i i u u
lemma young {t : ℝ} (h : 0 < t) (u v : Fk) : ‖u + v‖ ^ 2 ≤ (1 + t) * ‖u‖ ^ 2 + (1 + 1 / t) * ‖v‖ ^ 2 := by
  have := amgm one_pos h ‖u‖ ‖v‖
  --> this : ‖u‖ * ‖v‖ ≤ (t / 1 * ‖u‖ ^ 2 + 1 / t * ‖v‖ ^ 2) / 2
  rw [norm_add_sq_real]; rw [div_one] at this; /-> this : ‖u‖ * ‖v‖ ≤ (t * ‖u‖ ^ 2 + 1 / t * ‖v‖ ^ 2) / 2  ⊢ ‖u‖ ^ 2 + 2 * ⟪u, v⟫ + ‖v‖ ^ 2 ≤ (1 + t) * ‖u‖ ^ 2 + (1 + 1 / t) * ‖v‖ ^ 2 -/ linarith [real_inner_le_norm u v]
lemma dr_core (A I J : Md) {W V Z : Fk} (e : fock.a A W = V + Z) {s t : ℝ} (hs : 0 < s) (ht : 0 < t) :
    0 ≤ fock.O J J * ‖fock.d I (fock.d A Ψ)‖ ^ 2 + fock.O A A * ((1 + s) * ‖fock.d I (fock.d J Ψ) - W‖ ^ 2 - ‖fock.d I (fock.d J Ψ)‖ ^ 2) + (1 + 1 / s) * ((1 + t) * ‖V‖ ^ 2 + (1 + 1 / t) * ‖Z‖ ^ 2) := by
  have a := d_sq J (fock.d I (fock.d A Ψ))
  --> a : ‖(fock.d J) ((fock.d I) ((fock.d A) Ψ))‖ ^ 2 = fock.O J J * ‖(fock.d I) ((fock.d A) Ψ)‖ ^ 2 - ‖(fock.a J) ((fock.d I) ((fock.d A) Ψ))‖ ^ 2
  rw [fock.dd J I, fock.dd J A, map_neg, fock.dd I A (fock.d J Ψ), norm_neg, norm_neg, norm_neg, d_sq A] at a
  --> a : fock.O A A * ‖(fock.d I) ((fock.d J) Ψ)‖ ^ 2 - ‖(fock.a A) ((fock.d I) ((fock.d J) Ψ))‖ ^ 2 = …
  have b := young hs (fock.a A (fock.d I (fock.d J Ψ) - W)) (fock.a A W)
  --> b : ‖(fock.a A) ((fock.d I) ((fock.d J) Ψ) - W) + (fock.a A) W‖ ^ 2 ≤ (1 + s) * ‖(fock.a A) ((fock.d I) ((fock.d J) Ψ) - W)‖ ^ 2 + (1 + 1 / s) * ‖(fock.a A) W‖ ^ 2
  rw [← map_add, sub_add_cancel, e] at b
  --> b : ‖(fock.a A) ((fock.d I) ((fock.d J) Ψ))‖ ^ 2 ≤ … + (1 + 1 / s) * ‖V + Z‖ ^ 2
  have c := mul_nonneg (show 0 ≤ 1 + s by positivity) ((sq_nonneg _).trans (d_sq A (fock.d I (fock.d J Ψ) - W)).le)
  --> c : 0 ≤ (1 + s) * (fock.O A A * ‖(fock.d I) ((fock.d J) Ψ) - W‖ ^ 2 - ‖(fock.a A) ((fock.d I) ((fock.d J) Ψ) - W)‖ ^ 2)
  linarith [mul_le_mul_of_nonneg_left (young ht V Z) (show 0 ≤ 1 + 1 / s by positivity), sq_nonneg ‖fock.a J (fock.d I (fock.d A Ψ))‖]
lemma drT_comm (c p q) : drT c p q = drT c q p := by simp only [drT, max_comm p, min_comm p]
lemma dr_T (c σ) (u : Fk) : ‖cv (drT c) fun p q => fock.d (σ, Fn p) (fock.d (!σ, Fn q) u)‖ ^ 2 ≤ drN c * ‖u‖ ^ 2 + ‖cv (drT c) fun p q => fock.a (!σ, Fn q) (fock.a (σ, Fn p) u)‖ ^ 2 := by
  have P (v : ℕ → Fk) : 0 ≤ S4 nM fun p q r s => drT c p q * drT c r s * ⟪v r, v p⟫ * Ov q s := by
    simp only [← Fn_ip]
    --> ⊢ 0 ≤ S4 nM fun p q r s => drT c p q * drT c r s * ⟪v r, v p⟫ * ip (Fn q).f (Fn s).f
    refine (HI.sum _ fun p _ => HI.sum _ fun q _ => HI.sum _ fun r _ => HI.sum _ fun s _ => ((Fn q).h.hi (Fn s).h).smul _).nn fun x => ?_
    --> x : Space
    --> ⊢ 0 ≤ ∑ i ∈ range nM, ∑ i_1 ∈ range nM, ∑ i_2 ∈ range nM, ∑ i_3 ∈ range nM, drT c i i_1 * drT c i_2 i_3 * ⟪v i_2, v i⟫ * ((Fn i_1).f x * (Fn i_3).f x)
    refine (real_inner_self_nonneg (x := cv (fun p q => drT c p q * (Fn q).f x) fun p _ => v p)).trans (le_of_eq ?_)
    --> ⊢ ⟪cv (fun p q => drT c p q * (Fn q).f x) fun p x => v p, cv (fun p q => drT c p q * (Fn q).f x) fun p x => v p⟫ = …
    rw [cv_cv]; /-> ⊢ (S4 nM fun p q r s => drT c p q * (Fn q).f x * (drT c r s * (Fn s).f x) * ⟪v p, v r⟫) = … -/ exact S4_cg fun p _ q _ r _ s _ => by rw [real_inner_comm]; /-> p : ℕ;  x✝³ : p < nM;  q : ℕ;  x✝² : q < nM;  r : ℕ;  x✝¹ : r < nM;  s : ℕ;  x✝ : s < nM  ⊢ … * ⟪v r, v p⟫ = drT c p q * drT c r s * ⟪v r, v p⟫ * ((Fn q).f x * (Fn s).f x) -/ ring
  have a := P fun p => fock.a (σ, Fn p) u
  --> a : 0 ≤ S4 nM fun p q r s => drT c p q * drT c r s * ⟪(fock.a (σ, Fn r)) u, (fock.a (σ, Fn p)) u⟫ * Ov q s
  have b := P fun p => fock.a (!σ, Fn p) u
  --> b : 0 ≤ S4 nM fun p q r s => drT c p q * drT c r s * ⟪(fock.a (!σ, Fn r)) u, (fock.a (!σ, Fn p)) u⟫ * Ov q s
  rw [S4_12, S4_34] at b
  --> b : 0 ≤ S4 nM fun p q r s => drT c q p * drT c s r * ⟪(fock.a (!σ, Fn s)) u, (fock.a (!σ, Fn q)) u⟫ * Ov p r
  have n : drN c = S4 nM fun p q r s => drT c p q * drT c r s * (Ov p r * Ov q s) := by
    rw [S4_34, S4_23]; simp only [drN, drO, sum_mul_sum]; /-> ⊢ ∑ x ∈ range nM, ∑ s ∈ range nM, ∑ i ∈ range nM, ∑ j ∈ range nM, drT c x i * Ov i s * (drT c s j * Ov j x) = S4 nM fun p q r s => drT c p r * drT c s q * (Ov p s * Ov r q) -/ exact S4_cg fun p _ q _ r _ s _ => by rw [drT_comm c q s, Ov_comm s p]; /-> p : ℕ;  x✝³ : p < nM;  q : ℕ;  x✝² : q < nM;  r : ℕ;  x✝¹ : r < nM;  s : ℕ;  x✝ : s < nM  ⊢ drT c p r * Ov r q * (drT c s q * Ov p s) = drT c p r * drT c s q * (Ov p s * Ov r q) -/ ring
  refine (le_add_of_nonneg_right (add_nonneg a b)).trans (le_of_eq ?_)
  --> ⊢ … + ((S4 nM fun p q r s => drT c p q * drT c r s * ⟪(fock.a (σ, Fn r)) u, (fock.a (σ, Fn p)) u⟫ * Ov q s) + S4 nM fun p q r s => drT c q p * drT c s r * ⟪(fock.a (!σ, Fn s)) u, (fock.a (!σ, Fn q)) u⟫ * Ov p r) = …
  rw [n, mul_comm _ (‖u‖ ^ 2)]; simp only [← real_inner_self_eq_norm_sq, cv_cv, ← S4_smul, ← S4_add]
  --> ⊢ (S4 nM fun p q r s => drT c p q * drT c r s * ⟪…, (fock.d (σ, Fn r)) ((fock.d (!σ, Fn s)) u)⟫ + (… + …)) = S4 nM fun p q r s => ⟪u, u⟫ * (drT c p q * drT c r s * (Ov p r * Ov q s)) + drT c p q * drT c r s * ⟪…, (fock.a (!σ, Fn s)) ((fock.a (σ, Fn r)) u)⟫
  refine S4_cg fun p _ q _ r _ s _ => ?_
  --> p : ℕ;  x✝³ : p < nM;  q : ℕ;  x✝² : q < nM;  r : ℕ;  x✝¹ : r < nM;  s : ℕ;  x✝ : s < nM  ⊢ (long)
  simp only [dd_dd, O_eq, Fn_ip, if_true, Bool.eq_not_self, Bool.not_eq_self, if_false, drT_comm c q p, drT_comm c s r, Ov_comm r p, Ov_comm s q]; rw [real_inner_comm (fock.a (!σ, Fn q) (fock.a (σ, Fn p) u))]; ring
lemma dr_one (N : ⟪Ψ, Ψ⟫ = 1) {c} (hc : c < nM) (k) : 0 ≤ Ov c c * S2 (fun p q => drA c k p * drA c k q) (fun q s => Qk Ψ c q c s)
    + 2 * ((1 + drP c 0) * S4 nM (fun p q r s => (dl2 p q c c - drT c p q) * (dl2 r s c c - drT c r s) * Qk Ψ p q r s) - Qk Ψ c c c c
      + drK c * S4 nM fun p q r s => drT c p q * drT c r s * g2 Ψ p q r s) * S2 (fun p q => drA c k p * drA c k q) Ov
    + 2 * drK c * drN c * S2 (fun p q => drA c k p * drA c k q) (g1 Ψ) + 4 * ((1 + 1 / drP c 0) * (1 + 1 / drP c 1)) * S2 (fun p q => drW c k p * drW c k q) Ov := by
  have il (a : ℕ → ℝ) (q) : ip (TF.lin nM a Fn).f (Fn q).f = ∑ p ∈ range nM, a p * Ov p q := by simp only [TF.lin, ip_lin (fun _ => (Fn _).h) (Fn _).h.bi, Fn_ip]
  have nl (a : ℕ → ℝ) : ip (TF.lin nM a Fn).f (TF.lin nM a Fn).f = S2 (fun p q => a p * a q) Ov :=
    (ip_lin' (fun _ => (Fn _).h) (TF.h _).bi).trans (scg fun p _ => by rw [il, mul_sum]; /-> a : ℕ → ℝ;  p : ℕ;  x✝ : p < nM  ⊢ ∑ i ∈ range nM, a p * (a i * Ov i p) = ∑ r ∈ range nM, (fun p q => a p * a q) p r * Ov p r -/ exact scg fun q _ => by rw [Ov_comm]; /-> q : ℕ;  x✝ : q < nM  ⊢ a p * (a q * Ov p q) = (fun p q => a p * a q) p q * Ov p q -/ ring)
  obtain ⟨A, hA⟩ : ∃ A, A = TF.lin nM (drA c k) Fn := ⟨_, rfl⟩
  obtain ⟨w, hw⟩ : ∃ A, A = TF.lin nM (drW c k) Fn := ⟨_, rfl⟩
  have p0 : 0 < drP c 0 := pos_pos _
  have p1 : 0 < drP c 1 := pos_pos _
  have oa : 0 ≤ ip A.f A.f := O_nn (true, A)
  let R (σ τ) := ‖cv (fun p q => dl2 p q c c - drT c p q) fun p q => fock.d (σ, Fn p) (fock.d (τ, Fn q) Ψ)‖ ^ 2
  let T (σ τ) := ‖cv (drT c) fun p q => fock.a (τ, Fn q) (fock.a (σ, Fn p) Ψ)‖ ^ 2
  have K (ρ σ) : 0 ≤ Ov c c * ‖fock.d (σ, Fn c) (fock.d (ρ, A) Ψ)‖ ^ 2 + ip A.f A.f * ((1 + drP c 0) * (∑ τ, R σ τ) - ‖fock.d (σ, Fn c) (fock.d (!σ, Fn c) Ψ)‖ ^ 2)
      + (1 + 1 / drP c 0) * ((1 + drP c 1) * (drN c * ‖fock.a (ρ, A) Ψ‖ ^ 2 + ip A.f A.f * ∑ τ, T σ τ) + (1 + 1 / drP c 1) * ip w.f w.f) := by
    have dw (τ) : fock.d (τ, w) Ψ = ∑ p ∈ range nM, ∑ q ∈ range nM, drT c p q • ip A.f (Fn q).f • fock.d (τ, Fn p) Ψ := by
      rw [hw, d_lin]; refine sum_congr rfl fun p _ => ?_
      --> p : ℕ;  x✝ : p ∈ range nM
      --> ⊢ drW c k p • (fock.d (τ, Fn p)) Ψ = ∑ q ∈ range nM, drT c p q • ip A.f (Fn q).f • (fock.d (τ, Fn p)) Ψ
      simp only [← mul_smul, ← sum_smul]; congr 1
      --> ⊢ drW c k p = ∑ i ∈ range nM, drT c p i * ip A.f (Fn i).f
      simp only [drW, drO, hA, il, mul_sum]; rw [sum_comm]; /-> ⊢ ∑ y ∈ range nM, ∑ x ∈ range nM, drA c k x * (drT c p y * Ov y x) = ∑ x ∈ range nM, ∑ i ∈ range nM, drT c p x * (drA c k i * Ov i x) -/ exact scg fun q _ => scg fun x _ => by rw [Ov_comm]; /-> q : ℕ;  x✝¹ : q < nM;  x : ℕ;  x✝ : x < nM  ⊢ drA c k x * (drT c p q * Ov x q) = drT c p q * (drA c k x * Ov x q) -/ ring
    have := dr_core Ψ (ρ, A) (σ, Fn c) (!σ, Fn c) (W := cv (drT c) fun p q => fock.d (σ, Fn p) (fock.d (!σ, Fn q) Ψ)) (V := cv (drT c) fun p q => fock.d (σ, Fn p) (fock.d (!σ, Fn q) (fock.a (ρ, A) Ψ)))
      (Z := if ρ = σ then fock.d (!σ, w) Ψ else -fock.d (σ, w) Ψ) (by
        --> ⊢ (fock.a (ρ, A)) (cv (drT c) fun p q => (fock.d (σ, Fn p)) ((fock.d (!σ, Fn q)) Ψ)) = (cv (drT c) fun p q => (fock.d (σ, Fn p)) ((fock.d (!σ, Fn q)) ((fock.a (ρ, A)) Ψ))) + if ρ = σ then (fock.d (!σ, w)) Ψ else -(fock.d (σ, w)) Ψ
        simp only [cv, sum_product, map_sum, map_smul, fock.ad, map_sub, O_eq, Bool.eq_not]
        --> ⊢ ∑ x ∈ range nM, ∑ x_1 ∈ range nM, drT c x x_1 • ((if ρ = σ then ip A.f (Fn x).f else 0) • (fock.d (!σ, Fn x_1)) Ψ - ((if ρ ≠ σ then ip A.f (Fn x_1).f else 0) • (fock.d (σ, Fn x)) Ψ - (fock.d (σ, Fn x)) ((fock.d (!σ, Fn x_1)) ((fock.a (ρ, A)) Ψ)))) = ∑ x ∈ range nM, ∑ x_1 ∈ range nM, drT c x x_1 • (fock.d (σ, Fn x)) ((fock.d (!σ, Fn x_1)) ((fock.a (ρ, A)) Ψ)) + …
        by_cases h : ρ = σ
        --> h : ρ = σ
        · rw [if_pos h (α := Fk), (dw _).trans sum_comm]; simp only [← sum_add_distrib]
          --> ⊢ … = ∑ x ∈ range nM, ∑ x_1 ∈ range nM, (… + drT c x_1 x • ip A.f (Fn x).f • (fock.d (!σ, Fn x_1)) Ψ)
          exact sum_congr rfl fun p _ => sum_congr rfl fun q _ => by simp only [h, if_true, ne_eq, not_true, if_false, drT_comm c q p]; /-> p : ℕ;  x✝¹ : p ∈ range nM;  q : ℕ;  x✝ : q ∈ range nM  ⊢ drT c p q • (ip A.f (Fn p).f • (fock.d (!σ, Fn q)) Ψ - (0 • (fock.d (σ, Fn p)) Ψ - (fock.d (σ, Fn p)) ((fock.d (!σ, Fn q)) ((fock.a (σ, A)) Ψ)))) = drT c p q • (fock.d (σ, Fn p)) ((fock.d (!σ, Fn q)) ((fock.a (σ, A)) Ψ)) + drT c p q • ip A.f (Fn p).f • (fock.d (!σ, Fn q)) Ψ -/ module
        --> h : ¬ρ = σ
        · rw [if_neg h (α := Fk), dw]; simp only [← sum_neg_distrib, ← sum_add_distrib]
          --> ⊢ … = ∑ x ∈ range nM, ∑ x_1 ∈ range nM, (… + -(drT c x x_1 • ip A.f (Fn x_1).f • (fock.d (σ, Fn x)) Ψ))
          exact sum_congr rfl fun p _ => sum_congr rfl fun q _ => by simp only [h, if_true, ne_eq, not_false_eq_true, if_false]; module) p0 p1
    simp only [O_eq, if_true, Fn_ip] at this
    refine this.trans ?_
    gcongr _ + _ * (_ * ?_ - _) + _ * (_ * ?_ + _ * ?_)
    --> ⊢ ‖… - cv (drT c) fun p q => (fock.d (σ, Fn p)) ((fock.d (!σ, Fn q)) Ψ)‖ ^ 2 ≤ ∑ τ, R σ τ
    · refine le_trans (le_of_eq ?_) (single_le_sum (f := R σ) (fun _ _ => sq_nonneg _) (mem_univ (!σ)))
      --> ⊢ ‖(fock.d (σ, Fn c)) ((fock.d (!σ, Fn c)) Ψ) - cv (drT c) fun p q => (fock.d (σ, Fn p)) ((fock.d (!σ, Fn q)) Ψ)‖ ^ 2 = R σ !σ
      simp only [R]; congr 2; /-> ⊢ (… - …) = cv (fun p q => dl2 p q c c - drT c p q) fun p q => (fock.d (σ, Fn p)) ((fock.d (!σ, Fn q)) Ψ) -/ simp [cv, sub_smul, sum_product, dl2, ite_and, hc]
    --> ⊢ ‖cv (drT c) fun p q => (fock.d (σ, Fn p)) ((fock.d (!σ, Fn q)) ((fock.a (ρ, A)) Ψ))‖ ^ 2 ≤ drN c * ‖(fock.a (ρ, A)) Ψ‖ ^ 2 + ip A.f A.f * ∑ τ, T σ τ
    · refine (dr_T c σ _).trans (add_le_add le_rfl (le_trans ?_ (mul_le_mul_of_nonneg_left (single_le_sum (f := T σ) (fun _ _ => sq_nonneg _) (mem_univ (!σ))) oa)))
      --> ⊢ ‖cv (drT c) fun p q => (fock.a (!σ, Fn q)) ((fock.a (σ, Fn p)) ((fock.a (ρ, A)) Ψ))‖ ^ 2 ≤ ip A.f A.f * T σ !σ
      have := (sq_nonneg _).trans (d_sq (ρ, A) (cv (drT c) fun p q => fock.a (!σ, Fn q) (fock.a (σ, Fn p) Ψ))).le
      --> this : 0 ≤ fock.O (ρ, A) (ρ, A) * ‖cv (drT c) fun p q => (fock.a (!σ, Fn q)) ((fock.a (σ, Fn p)) Ψ)‖ ^ 2 - ‖(fock.a (ρ, A)) (cv (drT c) fun p q => (fock.a (!σ, Fn q)) ((fock.a (σ, Fn p)) Ψ))‖ ^ 2
      rw [sub_nonneg, O_eq, if_pos rfl] at this
      --> this : … ≤ ip A.f A.f * ‖cv (drT c) fun p q => (fock.a (!σ, Fn q)) ((fock.a (σ, Fn p)) Ψ)‖ ^ 2
      refine le_trans (le_of_eq ?_) this
      --> ⊢ … = ‖(fock.a (ρ, A)) (cv (drT c) fun p q => (fock.a (!σ, Fn q)) ((fock.a (σ, Fn p)) Ψ))‖ ^ 2
      simp only [cv, map_sum, map_smul, fock.aa (ρ, A) (_, Fn _), map_neg, neg_neg]
    --> ⊢ ‖if ρ = σ then (fock.d (!σ, w)) Ψ else -(fock.d (σ, w)) Ψ‖ ^ 2 ≤ ip w.f w.f
    · have e (τ) : ‖fock.d (τ, w) Ψ‖ ^ 2 ≤ ip w.f w.f := by rw [d_sq, ← real_inner_self_eq_norm_sq Ψ, N, O_eq, if_pos rfl, mul_one]; /-> ⊢ ip w.f w.f - ‖(fock.a (τ, w)) Ψ‖ ^ 2 ≤ ip w.f w.f -/ exact sub_le_self _ (sq_nonneg _)
      split_ifs <;> simp only [norm_neg, e]
  have e1 : S2 (fun p q => drA c k p * drA c k q) (fun q s => Qk Ψ c q c s) = ∑ σ, ∑ ρ, ‖fock.d (σ, Fn c) (fock.d (ρ, A) Ψ)‖ ^ 2 := by
    simp only [hA, d_lin, map_sum, map_smul, ← real_inner_self_eq_norm_sq, gram]; /-> ⊢ … = ∑ x, ∑ x_1, ∑ i ∈ range nM, ∑ j ∈ range nM, drA c k i * drA c k j * ⟪(fock.d (x, Fn c)) ((fock.d (x_1, Fn i)) Ψ), (fock.d (x, Fn c)) ((fock.d (x_1, Fn j)) Ψ)⟫ -/ simp only [S2, Qk, Fintype.sum_bool, mul_add, sum_add_distrib]
  have e2 : S2 (fun p q => drA c k p * drA c k q) (g1 Ψ) = ∑ ρ, ‖fock.a (ρ, A) Ψ‖ ^ 2 := by
    have e (ρ) : ‖fock.a (ρ, A) Ψ‖ ^ 2 = ∑ p ∈ range nM, ∑ q ∈ range nM, drA c k p * drA c k q * ⟪fock.a (ρ, Fn p) Ψ, fock.a (ρ, Fn q) Ψ⟫ := by
      have l (v) : ⟪fock.a (ρ, A) Ψ, v⟫ = ∑ p ∈ range nM, drA c k p * ⟪fock.a (ρ, Fn p) Ψ, v⟫ := by simp only [← fock.adj, hA, d_lin, inner_sum, real_inner_smul_right]
      rw [← real_inner_self_eq_norm_sq, l]; refine scg fun p _ => ?_
      --> p : ℕ;  x✝ : p < nM  ⊢ drA c k p * ⟪(fock.a (ρ, Fn p)) Ψ, (fock.a (ρ, A)) Ψ⟫ = …
      rw [real_inner_comm, l, mul_sum]; /-> ⊢ ∑ i ∈ range nM, drA c k p * (drA c k i * ⟪(fock.a (ρ, Fn i)) Ψ, (fock.a (ρ, Fn p)) Ψ⟫) = … -/ exact scg fun q _ => by rw [real_inner_comm]; /-> q : ℕ;  x✝ : q < nM  ⊢ drA c k p * (drA c k q * …) = drA c k p * drA c k q * ⟪(fock.a (ρ, Fn p)) Ψ, (fock.a (ρ, Fn q)) Ψ⟫ -/ ring
    simp only [e, S2, g1, gam, Fintype.sum_bool, mul_add, sum_add_distrib]
  have e3 : S4 nM (fun p q r s => (dl2 p q c c - drT c p q) * (dl2 r s c c - drT c r s) * Qk Ψ p q r s) = ∑ σ, ∑ τ, R σ τ := by
    simp only [R, ← real_inner_self_eq_norm_sq, cv_cv, Qk, mul_sum, S4_sum]
  have e4 : S4 nM (fun p q r s => drT c p q * drT c r s * g2 Ψ p q r s) = ∑ σ, ∑ τ, T σ τ := by
    simp only [T, ← real_inner_self_eq_norm_sq, cv_cv, g2, DD, mul_sum, S4_sum]
  have z (σ) : ‖fock.d (σ, Fn c) (fock.d (σ, Fn c) Ψ)‖ ^ 2 = 0 := by
    have := congrArg (⟪fock.d (σ, Fn c) (fock.d (σ, Fn c) Ψ), ·⟫) (fock.dd (σ, Fn c) (σ, Fn c) Ψ)
    --> this : ⟪(fock.d (σ, Fn c)) ((fock.d (σ, Fn c)) Ψ), (fock.d (σ, Fn c)) ((fock.d (σ, Fn c)) Ψ)⟫ = ⟪(fock.d (σ, Fn c)) ((fock.d (σ, Fn c)) Ψ), -(fock.d (σ, Fn c)) ((fock.d (σ, Fn c)) Ψ)⟫
    simp only [inner_neg_right, real_inner_self_eq_norm_sq] at this; /-> this : ‖(fock.d (σ, Fn c)) ((fock.d (σ, Fn c)) Ψ)‖ ^ 2 = -‖(fock.d (σ, Fn c)) ((fock.d (σ, Fn c)) Ψ)‖ ^ 2 -/ linarith
  refine (sum_nonneg (s := univ) fun ρ _ => sum_nonneg (s := univ) fun σ _ => K ρ σ).trans (le_of_eq ?_)
  --> ⊢ ∑ i, ∑ i_1, (Ov c c * ‖(fock.d (i_1, Fn c)) ((fock.d (i, A)) Ψ)‖ ^ 2 + ip A.f A.f * ((1 + drP c 0) * ∑ τ, R i_1 τ - ‖(fock.d (i_1, Fn c)) ((fock.d (!i_1, Fn c)) Ψ)‖ ^ 2) + (1 + 1 / drP c 0) * ((1 + drP c 1) * (drN c * ‖(fock.a (i, A)) Ψ‖ ^ 2 + ip A.f A.f * ∑ τ, T i_1 τ) + (1 + 1 / drP c 1) * ip w.f w.f)) = …
  rw [e1, e2, e3, e4, ← nl, ← nl, ← hA, ← hw]
  --> ⊢ … = Ov c c * ∑ σ, ∑ ρ, ‖(fock.d (σ, Fn c)) ((fock.d (ρ, A)) Ψ)‖ ^ 2 + 2 * ((1 + drP c 0) * ∑ σ, ∑ τ, R σ τ - Qk Ψ c c c c + drK c * ∑ σ, ∑ τ, T σ τ) * ip A.f A.f + 2 * drK c * drN c * ∑ ρ, ‖(fock.a (ρ, A)) Ψ‖ ^ 2 + … * ip w.f w.f
  simp only [Qk, Fintype.sum_bool, real_inner_self_eq_norm_sq, z, drK, Bool.not_true, Bool.not_false]; ring
lemma dress (N : ⟪Ψ, Ψ⟫ = 1) (F : FSos) : 0 ≤ S4 nM (fun p q r s => xD p q r s * Qk Ψ p q r s) + S4 nM (fun p q r s => zD p q r s * g2 Ψ p q r s) + S2 omD (g1 Ψ) + costD := by
  simp only [xD, zD, sum_mul, S4_sum, S2, omD, sum_comm (t := range nD) (s := range nM), costD, ← sum_add_distrib (s := range nD)]
  refine sum_nonneg fun c h => ?_
  --> c : ℕ;  h : c ∈ range nD  ⊢ (long)
  obtain ⟨hc, m⟩ := F.2.2.2.2 c (mem_range.1 h)
  --> hc : c < nM
  --> m : ∀ p < nM, ∀ q < nM, if drM c p q = 0 then drT c p q = 0 ∧ (p ≠ c ∨ q ≠ c ∧ ∀ k < drR c, drA c k q = 0) else iQ p q ≠ 0
  --> ⊢ (long)
  have z {p q} (a : p < nM) (b : q < nM) (h : drM c p q = 0) : drT c p q = 0 ∧ dl2 p q c c = 0 ∧ ∀ r s, dl2 p r c c * drPi c q s = 0 ∧ dl2 r p c c * drPi c s q = 0 := by
    have := m p a q b; rw [if_pos h] at this
    --> this : drT c p q = 0 ∧ (p ≠ c ∨ q ≠ c ∧ ∀ k < drR c, drA c k q = 0)
    obtain ⟨t, u | ⟨u, v⟩⟩ := this
    --> t : drT c p q = 0;  u : p ≠ c
    · simp [t, dl2, u]
    --> t : drT c p q = 0;  u : q ≠ c;  v : ∀ k < drR c, drA c k q = 0
    · exact ⟨t, by simp [dl2, u], fun r s => ⟨mul_eq_zero_of_right _ (sum_eq_zero fun k l => by rw [v k (mem_range.1 l), zero_mul]), mul_eq_zero_of_right _ (sum_eq_zero fun k l => by rw [v k (mem_range.1 l), mul_zero])⟩⟩
  rw [S4_cg (g := fun p q r s => xD0 c p q r s * Qk Ψ p q r s) fun p a q b r d s e => by
      --> p : ℕ;  a : p < nM;  q : ℕ;  b : q < nM;  r : ℕ;  d : r < nM;  s : ℕ;  e : s < nM
      --> ⊢ (if drM c p q = 0 ∨ drM c r s = 0 then 0 else xD0 c p q r s) * Qk Ψ p q r s = xD0 c p q r s * Qk Ψ p q r s
      split_ifs with h; swap; /-> h : ¬(drM c p q = 0 ∨ drM c r s = 0)  ⊢ xD0 c p q r s * Qk Ψ p q r s = xD0 c p q r s * Qk Ψ p q r s -/ rfl
      --> h : drM c p q = 0 ∨ drM c r s = 0  ⊢ 0 * Qk Ψ p q r s = xD0 c p q r s * Qk Ψ p q r s
      rcases h with h | h
      --> h : drM c p q = 0
      · simp only [xD0, (z a b h).1, (z a b h).2.1, ((z a b h).2.2 _ _).1]; /-> ⊢ 0 * Qk Ψ p q r s = (Ov c c * 0 + 2 * drTr c * ((1 + drP c 0) * ((0 - 0) * (dl2 r s c c - drT c r s)) - 0 * dl2 r s c c)) * Qk Ψ p q r s -/ ring
      --> h : drM c r s = 0
      · simp only [xD0, (z d e h).1, (z d e h).2.1, ((z d e h).2.2 _ _).2]; /-> ⊢ 0 * Qk Ψ p q r s = (Ov c c * 0 + 2 * drTr c * ((1 + drP c 0) * ((dl2 p q c c - drT c p q) * (0 - 0)) - dl2 p q c c * 0)) * Qk Ψ p q r s -/ ring]
  --> ⊢ 0 ≤ ((S4 nM fun p q r s => xD0 c p q r s * Qk Ψ p q r s) + S4 nM fun p q r s => (if drM c p q = 0 ∨ drM c r s = 0 then 0 else 2 * drTr c * drK c * (drT c p q * drT c r s)) * g2 Ψ p q r s) + ∑ x ∈ range nM, ∑ x_1 ∈ range nM, 2 * drK c * drN c * drPi c x x_1 * g1 Ψ x x_1 + 4 * ((1 + 1 / drP c 0) * (1 + 1 / drP c 1)) * ∑ k ∈ range (drR c), ∑ p ∈ range nM, ∑ q ∈ range nM, drW c k p * drW c k q * Ov p q
  have e : S4 nM (fun p q r s => (if drM c p q = 0 ∨ drM c r s = 0 then 0 else 2 * drTr c * drK c * (drT c p q * drT c r s)) * g2 Ψ p q r s) = 2 * drTr c * drK c * S4 nM fun p q r s => drT c p q * drT c r s * g2 Ψ p q r s := by
    rw [← S4_smul]; refine S4_cg fun p a q b r d s e => ?_
    --> p : ℕ;  a : p < nM;  q : ℕ;  b : q < nM;  r : ℕ;  d : r < nM;  s : ℕ;  e : s < nM
    --> ⊢ … = 2 * drTr c * drK c * (drT c p q * drT c r s * g2 Ψ p q r s)
    split_ifs with h; swap; /-> h : ¬(drM c p q = 0 ∨ drM c r s = 0)  ⊢ … * g2 Ψ p q r s = … -/ ring
    --> h : drM c p q = 0 ∨ drM c r s = 0
    --> ⊢ 0 * g2 Ψ p q r s = 2 * drTr c * drK c * (drT c p q * drT c r s * g2 Ψ p q r s)
    rcases h with h | h
    --> h : drM c p q = 0
    · simp [(z a b h).1]
    --> h : drM c r s = 0
    · simp [(z d e h).1]
  have e1 : S4 nM (fun p q r s => dl2 p r c c * drPi c q s * Qk Ψ p q r s) = S2 (drPi c) fun q s => Qk Ψ c q c s := by simp [S4, S2, dl2, ite_and, hc]
  have e2 : S4 nM (fun p q r s => dl2 p q c c * dl2 r s c c * Qk Ψ p q r s) = Qk Ψ c c c c := by simp [S4, dl2, ite_and, hc]
  have l (f) : ∑ k ∈ range (drR c), S2 (fun p q => drA c k p * drA c k q) f = S2 (drPi c) f := by simp only [S2, drPi, sum_mul, sum_comm (s := range (drR c))]
  have P := sum_nonneg (s := range (drR c)) fun k _ => dr_one Ψ N hc k
  simp only [sum_add_distrib, ← mul_sum, l] at P
  --> P : 0 ≤ (Ov c c * S2 (drPi c) fun q s => Qk Ψ c q c s) + 2 * (((1 + drP c 0) * S4 nM fun p q r s => (dl2 p q c c - drT c p q) * (dl2 r s c c - drT c r s) * Qk Ψ p q r s) - Qk Ψ c c c c + drK c * S4 nM fun p q r s => drT c p q * drT c r s * g2 Ψ p q r s) * S2 (drPi c) Ov + 2 * drK c * drN c * S2 (drPi c) (g1 Ψ) + 4 * ((1 + 1 / drP c 0) * (1 + 1 / drP c 1)) * ∑ i ∈ range (drR c), S2 (fun p q => drW c i p * drW c i q) Ov
  refine P.trans (le_of_eq ?_)
  simp only [e, xD0, add_mul _ _ (Qk Ψ _ _ _ _), mul_assoc (Ov c c), mul_assoc (2 * drTr c) _ (Qk Ψ _ _ _ _), sub_mul _ _ (Qk Ψ _ _ _ _), mul_assoc (1 + drP c 0), S4_add, S4_sub, S4_smul, e1, e2, mul_assoc _ (drPi c _ _) (g1 Ψ _ _), ← mul_sum]
  simp only [S2, drTr]; ring
theorem sos (N : ⟪Ψ, Ψ⟫ = 1) (F : FSos) : 1 / 2 * ∑ k ∈ range nJ, ∑ l ∈ range nJ, WJ k l * ⟪Jv Ψ k, Jv Ψ l⟫ + S2 omS (g1 Ψ) ≤ costS + S4 nM fun p q r s => zS p q r s * g2 Ψ p q r s := by
  have DR := dress Ψ N F
  --> DR : 0 ≤ ((S4 nM fun p q r s => xD p q r s * Qk Ψ p q r s) + S4 nM fun p q r s => zD p q r s * g2 Ψ p q r s) + S2 omD (g1 Ψ) + costD
  obtain ⟨_, _, hG, hJ, hD⟩ := F
  --> left✝¹ : 0 < nB;  left✝ : ∀ p < nM, ∀ q < nM, iQ p q = 0 ∨ msk p q ≠ 0
  --> hG : ∀ b < nB, 0 < rG b 2 ∧ ∀ p < nM, ∀ q < nM, iG b p q < rG b 2 ∧ (iG b p q = 0 ∨ ∀ r < nM, ∀ s < nM, iG b r s = 0 ∨ msk p s ≠ 0 ∧ msk s p ≠ 0)
  --> hJ : ∀ k < nJ, jU k < nM ∧ jV k < nM ∧ ∀ p < nM, ∀ q < nM, (if iG 0 p q = 0 then 0 else lJ (iG 0 p q) k) = dl2 p q (jV k) (jU k) - dl2 p q (jU k) (jV k)
  --> hD : ∀ c < nD, c < nM ∧ ∀ p < nM, ∀ q < nM, if drM c p q = 0 then drT c p q = 0 ∧ (p ≠ c ∨ q ≠ c ∧ ∀ k < drR c, drA c k q = 0) else iQ p q ≠ 0
  have one (X : ℕ → ℕ → ℕ → ℕ → ℝ) (o g : ℕ → ℕ → ℝ) (h : ∀ p r, o p r = ∑ q ∈ range nM, ∑ s ∈ range nM, X p q r s * Ov q s) : S4 nM (fun p q r s => X p q r s * (Ov q s * g p r)) = S2 o g := by
    rw [S4_23]; /-> ⊢ (S4 nM fun p q r s => X p r q s * (Ov r s * g p q)) = S2 o g -/ simp only [S4, S2, h, sum_mul, mul_assoc]
  have oG (b t) := one (xG b t) (omG b t) (g1 Ψ) fun p r => scg fun q _ => by split_ifs with h <;> simp [xG, h]
  --> oG : ∀ (b t : ℕ), (S4 nM fun p q r s => xG b t p q r s * (Ov q s * g1 Ψ p r)) = S2 (omG b t) (g1 Ψ)
  have oJ := one xJ omJ (g1 Ψ) fun p r => scg fun q _ => by split_ifs with h <;> simp [xJ, h]
  --> oJ : (S4 nM fun p q r s => xJ p q r s * (Ov q s * g1 Ψ p r)) = S2 omJ (g1 Ψ)
  have p1 (X : ℕ → ℕ → ℕ → ℕ → ℝ) : S4 nM (fun p q r s => X p q r s * g2 Ψ p s q r) = S4 nM fun p q r s => X p r s q * g2 Ψ p q r s := by rw [S4_34, S4_23]
  have p2 (X : ℕ → ℕ → ℕ → ℕ → ℝ) : S4 nM (fun p q r s => X p q r s * g2 Ψ p s r q) = S4 nM fun p q r s => X p s r q * g2 Ψ p q r s := by rw [S4_34, S4_23, S4_34]
  have J : 1 / 2 * ∑ k ∈ range nJ, ∑ l ∈ range nJ, WJ k l * ⟪Jv Ψ k, Jv Ψ l⟫ = S2 omJ (g1 Ψ) + S4 nM fun p q r s => xJ p r s q * g2 Ψ p q r s := by
    have e {k} (h : k < nJ) : Jv Ψ k = cv (fun p q => if iG 0 p q = 0 then 0 else lJ (iG 0 p q) k) fun p q => EE Ψ (Fn p) (Fn q) := by
      rw [cv, sum_product]
      --> ⊢ Jv Ψ k = ∑ x ∈ range nM, ∑ y ∈ range nM, (if iG 0 (x, y).1 (x, y).2 = 0 then 0 else lJ (iG 0 (x, y).1 (x, y).2) k) • EE Ψ (Fn (x, y).1) (Fn (x, y).2)
      refine Eq.trans ?_ (sum_congr rfl fun p a => sum_congr rfl fun q b => congrArg (· • EE Ψ (Fn p) (Fn q)) ((hJ k h).2.2 p (mem_range.1 a) q (mem_range.1 b)).symm)
      --> ⊢ Jv Ψ k = ∑ p ∈ range nM, ∑ q ∈ range nM, (dl2 p q (jV k) (jU k) - dl2 p q (jU k) (jV k)) • EE Ψ (Fn p) (Fn q)
      simp [sub_smul, dl2, ite_and, (hJ k h).1, (hJ k h).2.1, Jv]
    rw [scg fun k a => scg fun l b => by rw [e a, e b, cv_cv], ← oJ, ← p1]
    --> ⊢ (1 / 2 * ∑ i ∈ range nJ, ∑ i_1 ∈ range nJ, WJ i i_1 * S4 nM fun p q r s => ((if iG 0 p q = 0 then 0 else lJ (iG 0 p q) i) * if iG 0 r s = 0 then 0 else lJ (iG 0 r s) i_1) * ⟪EE Ψ (Fn p) (Fn q), EE Ψ (Fn r) (Fn s)⟫) = (S4 nM fun p q r s => xJ p q r s * (Ov q s * g1 Ψ p r)) + S4 nM fun p q r s => xJ p q r s * g2 Ψ p s q r
    simp only [← S4_smul, ← S4_sum, ← S4_add, EE_EE]
    --> ⊢ (S4 nM fun p q r s => 1 / 2 * ∑ i ∈ range nJ, ∑ i_1 ∈ range nJ, WJ i i_1 * (… * (Ov q s * g1 Ψ p r + g2 Ψ p s q r))) = S4 nM fun p q r s => xJ p q r s * (Ov q s * g1 Ψ p r) + xJ p q r s * g2 Ψ p s q r
    refine S4_cg fun p _ q _ r _ s _ => ?_
    --> p : ℕ;  x✝³ : p < nM;  q : ℕ;  x✝² : q < nM;  r : ℕ;  x✝¹ : r < nM;  s : ℕ;  x✝ : s < nM
    --> ⊢ 1 / 2 * ∑ i ∈ range nJ, ∑ i_1 ∈ range nJ, WJ i i_1 * (((if iG 0 p q = 0 then 0 else lJ (iG 0 p q) i) * if iG 0 r s = 0 then 0 else lJ (iG 0 r s) i_1) * (Ov q s * g1 Ψ p r + g2 Ψ p s q r)) = xJ p q r s * (Ov q s * g1 Ψ p r) + xJ p q r s * g2 Ψ p s q r
    rw [← mul_add]
    --> ⊢ … = xJ p q r s * (Ov q s * g1 Ψ p r + g2 Ψ p s q r)
    by_cases a : iG 0 p q = 0
    --> a : iG 0 p q = 0
    · simp [xJ, a]
    --> a : ¬iG 0 p q = 0
    by_cases b : iG 0 r s = 0
    --> b : iG 0 r s = 0
    · simp [xJ, b]
    --> b : ¬iG 0 r s = 0
    simp only [xJ, a, b, or_self, if_false, tJ, tJ1, mul_sum, sum_mul]; congr! 2; /-> a✝¹ : x✝¹ ∈ range nJ;  a✝ : x✝ ∈ range nJ  ⊢ 1 / 2 * (WJ x✝¹ x✝ * (lJ (iG 0 p q) x✝¹ * lJ (iG 0 r s) x✝ * (Ov q s * g1 Ψ p r + g2 Ψ p s q r))) = lJ (iG 0 p q) x✝¹ * (WJ x✝¹ x✝ / 2 * lJ (iG 0 r s) x✝) * (Ov q s * g1 Ψ p r + g2 Ψ p s q r) -/ ring
  let l (b t k p q) := if iG b p q = 0 then 0 else lG b t (iG b p q) k
  have xg {b} (h : b < nB) (t) (K : ℕ → ℕ → ℕ → ℕ → ℝ) : S4 nM (fun p q r s => (∑ k ∈ range (rG b t), l b t k p q * l b t k r s) * K p q r s) = S4 nM fun p q r s => xG b t p q r s * K p q r s := by
    refine S4_cg fun p hp q hq r hr s hs => ?_
    --> p : ℕ;  hp : p < nM;  q : ℕ;  hq : q < nM;  r : ℕ;  hr : r < nM;  s : ℕ;  hs : s < nM
    --> ⊢ (∑ k ∈ range (rG b t), l b t k p q * l b t k r s) * K p q r s = xG b t p q r s * K p q r s
    by_cases a : iG b p q = 0 <;> by_cases c : iG b r s = 0 <;> simp [l, xG, a, c, tG, ((hG b h).2 p hp q hq).1, ((hG b h).2 r hr s hs).1]
  have GT {b} (h : b < nB) : 0 ≤ 3 / 2 * S2 (omG b 1) (g1 Ψ) - (S4 nM fun p q r s => xG b 1 p s r q * g2 Ψ p q r s) - 1 / 2 * S4 nM fun p q r s => xG b 1 p r s q * g2 Ψ p q r s := by
    refine (cv_nn (rG b 1) (l b 1) fun σ τ p q => fock.d (τ, Fn q) (fock.a (σ, Fn p) Ψ) - (if σ = τ then (1 / 2 : ℝ) else 0) • EE Ψ (Fn p) (Fn q)).trans (le_of_eq ?_)
    --> ⊢ (S4 nM fun p q r s => (∑ k ∈ range (rG b 1), l b 1 k p q * l b 1 k r s) * ∑ σ, ∑ τ, ⟪(fock.d (τ, Fn q)) ((fock.a (σ, Fn p)) Ψ) - (if σ = τ then 1 / 2 else 0) • EE Ψ (Fn p) (Fn q), (fock.d (τ, Fn s)) ((fock.a (σ, Fn r)) Ψ) - (if σ = τ then 1 / 2 else 0) • EE Ψ (Fn r) (Fn s)⟫) = …
    rw [xg h, ← oG, ← p1 (xG b 1), ← p2 (xG b 1)]; simp only [← S4_smul, ← S4_sub]
    --> ⊢ (S4 nM fun p q r s => xG b 1 p q r s * …) = S4 nM fun p q r s => 3 / 2 * (xG b 1 p q r s * (Ov q s * g1 Ψ p r)) - xG b 1 p q r s * g2 Ψ p s r q - 1 / 2 * (xG b 1 p q r s * g2 Ψ p s q r)
    refine S4_cg fun p _ q _ r _ s _ => ?_
    --> p : ℕ;  x✝³ : p < nM;  q : ℕ;  x✝² : q < nM;  r : ℕ;  x✝¹ : r < nM;  s : ℕ;  x✝ : s < nM
    --> ⊢ xG b 1 p q r s * ∑ σ, ∑ τ, ⟪(fock.d (τ, Fn q)) ((fock.a (σ, Fn p)) Ψ) - (if σ = τ then 1 / 2 else 0) • EE Ψ (Fn p) (Fn q), (fock.d (τ, Fn s)) ((fock.a (σ, Fn r)) Ψ) - (if σ = τ then 1 / 2 else 0) • EE Ψ (Fn r) (Fn s)⟫ = 3 / 2 * (xG b 1 p q r s * (Ov q s * g1 Ψ p r)) - xG b 1 p q r s * g2 Ψ p s r q - 1 / 2 * (xG b 1 p q r s * g2 Ψ p s q r)
    simp [EE, inner_add_left, inner_add_right, inner_sub_left, inner_sub_right, real_inner_smul_left, real_inner_smul_right, d_d, O_eq, Fn_ip, g1, g2, gam, DD, fock.aa (_, Fn q) (_, Fn r)]; ring
  have GS {b} (h : b < nB) : 0 ≤ tG b 0 0 0 + 2 * S2 (xC b) (g1 Ψ) + (S2 (omG b 0) (g1 Ψ) + S4 nM fun p q r s => xG b 0 p r s q * g2 Ψ p q r s) := by
    refine (sum_nonneg (s := range (rG b 0)) fun k _ => real_inner_self_nonneg (x := lG b 0 0 k • Ψ + cv (l b 0 k) fun p q => EE Ψ (Fn p) (Fn q))).trans (le_of_eq ?_)
    --> ⊢ ∑ i ∈ range (rG b 0), ⟪lG b 0 0 i • Ψ + cv (l b 0 i) fun p q => EE Ψ (Fn p) (Fn q), lG b 0 0 i • Ψ + cv (l b 0 i) fun p q => EE Ψ (Fn p) (Fn q)⟫ = …
    simp only [real_inner_add_add_self, sum_add_distrib, ← mul_sum]; refine congrArg₂ _ (congrArg₂ _ ?_ (congrArg _ ?_)) ?_
    --> ⊢ ∑ x ∈ range (rG b 0), ⟪lG b 0 0 x • Ψ, lG b 0 0 x • Ψ⟫ = tG b 0 0 0
    · simp only [real_inner_smul_left, real_inner_smul_right, N, tG, (hG b h).1, and_self, if_true, mul_one]
    --> ⊢ ∑ i ∈ range (rG b 0), ⟪lG b 0 0 i • Ψ, cv (l b 0 i) fun p q => EE Ψ (Fn p) (Fn q)⟫ = S2 (xC b) (g1 Ψ)
    · simp only [real_inner_smul_left, cv, inner_sum, real_inner_smul_right, EE_one, sum_product, sum_comm (s := range (rG b 0))]
      --> ⊢ ∑ x ∈ range nM, ∑ y ∈ range nM, ∑ x_1 ∈ range (rG b 0), l b 0 x_1 x y * (lG b 0 0 x_1 * gam Ψ (Fn x) (Fn y)) = S2 (xC b) (g1 Ψ)
      refine scg fun p hp => scg fun q hq => ?_
      --> p : ℕ;  hp : p < nM;  q : ℕ;  hq : q < nM
      --> ⊢ ∑ x ∈ range (rG b 0), l b 0 x p q * (lG b 0 0 x * gam Ψ (Fn p) (Fn q)) = xC b p q * g1 Ψ p q
      by_cases a : iG b p q = 0
      --> a : iG b p q = 0
      · simp [l, xC, a]
      --> a : ¬iG b p q = 0
      simp only [l, xC, a, tG, ((hG b h).2 p hp q hq).1, (hG b h).1, and_self, if_true, if_false, sum_mul, g1]; congr! 1; /-> a✝ : x✝ ∈ range (rG b 0)  ⊢ lG b 0 (iG b p q) x✝ * (lG b 0 0 x✝ * gam Ψ (Fn p) (Fn q)) = lG b 0 0 x✝ * lG b 0 (iG b p q) x✝ * gam Ψ (Fn p) (Fn q) -/ ring
    --> ⊢ ∑ x ∈ range (rG b 0), ⟪cv (l b 0 x) fun p q => EE Ψ (Fn p) (Fn q), cv (l b 0 x) fun p q => EE Ψ (Fn p) (Fn q)⟫ = S2 (omG b 0) (g1 Ψ) + …
    · rw [← oG, ← p1 (xG b 0), ← S4_add]; simp only [cv_cv, ← S4_sum, ← sum_mul, xg h]; /-> ⊢ (S4 nM fun p q r s => xG b 0 p q r s * ⟪EE Ψ (Fn p) (Fn q), EE Ψ (Fn r) (Fn s)⟫) = S4 nM fun p q r s => xG b 0 p q r s * (Ov q s * g1 Ψ p r) + xG b 0 p q r s * g2 Ψ p s q r -/ simp only [EE_EE, mul_add]
  have Q : S4 nM (fun p q r s => xD p q r s * Qk Ψ p q r s) ≤ (S4 nM fun p q r s => xQ p q r s * g2 Ψ p q r s) + (2 * S2 omQ1 Ov - S2 omQ1 (g1 Ψ) - S2 omQ2 (g1 Ψ)) := by
    refine (le_add_of_nonneg_left (cv_nn rQ (fun k p q => if iQ p q = 0 then 0 else lQ (iQ p q) k) fun σ τ p q => fock.d (σ, Fn p) (fock.d (τ, Fn q) Ψ))).trans (le_of_eq ?_)
    --> ⊢ ((S4 nM fun p q r s => (∑ k ∈ range rQ, (if iQ p q = 0 then 0 else lQ (iQ p q) k) * if iQ r s = 0 then 0 else lQ (iQ r s) k) * ∑ σ, ∑ τ, ⟪(fock.d (σ, Fn p)) ((fock.d (τ, Fn q)) Ψ), (fock.d (σ, Fn r)) ((fock.d (τ, Fn s)) Ψ)⟫) + S4 nM …) = …
    let W (p q r s) := 2 * Ov p r * Ov q s - Ov q s * g1 Ψ p r - Ov p r * g1 Ψ q s
    have o1 (g) := one (fun p q r s => 2 * xQ p q r s - xQ p q s r) omQ1 g fun p r => scg fun q _ => scg fun s _ => by by_cases h : iQ p q = 0 <;> simp [xQ, h]
    --> o1 : ∀ (g : ℕ → ℕ → ℝ), (S4 nM fun p q r s => (2 * xQ p q r s - xQ p q s r) * (Ov q s * g p r)) = S2 omQ1 g
    have o2 := one (fun p q r s => 2 * xQ q p s r - xQ q p r s) omQ2 (g1 Ψ) fun p r => scg fun q _ => scg fun s _ => by by_cases h : iQ q p = 0 <;> simp [xQ, h]
    --> o2 : (S4 nM fun p q r s => (2 * xQ q p s r - xQ q p r s) * (Ov q s * g1 Ψ p r)) = S2 omQ2 (g1 Ψ)
    rw [S4_12, S4_34] at o2
    --> o2 : (S4 nM fun p q r s => (2 * xQ p q r s - xQ p q s r) * (Ov p r * g1 Ψ q s)) = S2 omQ2 (g1 Ψ)
    have w := sub_eq_zero.2 (S4_34 nM fun p q r s => xQ p q s r * W p q r s)
    --> w : ((S4 nM fun p q r s => xQ p q s r * W p q r s) - S4 nM fun p q r s => xQ p q r s * W p q s r) = 0
    refine Eq.trans ?_ (add_zero _)
    --> ⊢ ((S4 nM fun p q r s => (∑ k ∈ range rQ, (if iQ p q = 0 then 0 else lQ (iQ p q) k) * if iQ r s = 0 then 0 else lQ (iQ r s) k) * ∑ σ, ∑ τ, ⟪(fock.d (σ, Fn p)) ((fock.d (τ, Fn q)) Ψ), (fock.d (σ, Fn r)) ((fock.d (τ, Fn s)) Ψ)⟫) + S4 nM fun p q r s => xD p q r s * Qk Ψ p q r s) = (S4 nM fun p q r s => xQ p q r s * g2 Ψ p q r s) + (2 * S2 omQ1 Ov - S2 omQ1 (g1 Ψ) - S2 omQ2 (g1 Ψ)) + 0
    rw [← o1, ← o1, ← o2]; conv_rhs => rw [← w]
    --> ⊢ … = … + (((2 * S4 nM fun p q r s => (2 * xQ p q r s - xQ p q s r) * (Ov q s * Ov p r)) - S4 nM fun p q r s => (2 * xQ p q r s - xQ p q s r) * (Ov q s * g1 Ψ p r)) - S4 nM fun p q r s => (2 * xQ p q r s - xQ p q s r) * (Ov p r * g1 Ψ q s)) + ((S4 nM fun p q r s => xQ p q s r * W p q r s) - S4 nM fun p q r s => xQ p q r s * W p q s r)
    simp only [← S4_smul, ← S4_sub, ← S4_add]
    --> ⊢ (S4 nM fun p q r s => … + xD p q r s * Qk Ψ p q r s) = S4 nM fun p q r s => xQ p q r s * g2 Ψ p q r s + (2 * ((2 * xQ p q r s - xQ p q s r) * (Ov q s * Ov p r)) - … - …) + (xQ p q s r * W p q r s - xQ p q r s * W p q s r)
    refine S4_cg fun p hp q hq r hr s hs => ?_
    --> p : ℕ;  hp : p < nM;  q : ℕ;  hq : q < nM;  r : ℕ;  hr : r < nM;  s : ℕ;  hs : s < nM  ⊢ (long)
    have x : ∑ k ∈ range rQ, (if iQ p q = 0 then 0 else lQ (iQ p q) k) * (if iQ r s = 0 then 0 else lQ (iQ r s) k) + xD p q r s = xQ p q r s := by
      have z (h : iQ p q = 0 ∨ iQ r s = 0) : xD p q r s = 0 := sum_eq_zero fun c k => if_pos (by
        --> h : iQ p q = 0 ∨ iQ r s = 0;  c : ℕ;  k : c ∈ range nD  ⊢ drM c p q = 0 ∨ drM c r s = 0
        have a := (hD c (mem_range.1 k)).2 p hp q hq; have b := (hD c (mem_range.1 k)).2 r hr s hs
        --> a : if drM c p q = 0 then drT c p q = 0 ∧ (p ≠ c ∨ q ≠ c ∧ ∀ k < drR c, drA c k q = 0) else iQ p q ≠ 0
        --> b : if drM c r s = 0 then drT c r s = 0 ∧ (r ≠ c ∨ s ≠ c ∧ ∀ k < drR c, drA c k s = 0) else iQ r s ≠ 0
        by_contra n; rw [not_or] at n; rw [if_neg n.1] at a; rw [if_neg n.2] at b; /-> a : iQ p q ≠ 0;  b : iQ r s ≠ 0;  n : ¬drM c p q = 0 ∧ ¬drM c r s = 0  ⊢ False -/ exact h.elim a b)
      by_cases a : iQ p q = 0 <;> by_cases c : iQ r s = 0 <;> simp [xQ, a, c, tQ, z]
      --> a : ¬iQ p q = 0;  c : ¬iQ r s = 0
      --> ⊢ ∑ x ∈ range rQ, lQ (iQ p q) x * lQ (iQ r s) x = ∑ k ∈ range rQ, lQ (max (iQ p q) (iQ r s)) k * lQ (min (iQ p q) (iQ r s)) k
      rcases le_total (iQ p q) (iQ r s) with h | h <;> simp [h, mul_comm]
    rw [Qk, ← add_mul, x]; simp only [real_inner_comm _ (fock.d (_, Fn p) _), dd_dd, N]
    simp [W, O_eq, Fn_ip, g1, g2, gam, DD]; ring
  have H : 0 ≤ 2 * S2 xH Ov - S2 xH (g1 Ψ) := by
    refine (sum_nonneg (s := range rH) fun k _ => sum_nonneg (s := univ) fun σ _ => real_inner_self_nonneg (x := ∑ p ∈ range nM, lH p k • fock.d (σ, Fn p) Ψ)).trans (le_of_eq ?_)
    --> ⊢ ∑ i ∈ range rH, ∑ i_1, ⟪∑ p ∈ range nM, lH p i • (fock.d (i_1, Fn p)) Ψ, ∑ p ∈ range nM, lH p i • (fock.d (i_1, Fn p)) Ψ⟫ = 2 * S2 xH Ov - S2 xH (g1 Ψ)
    simp only [gram, Fintype.sum_bool, S2, xH, sum_mul, mul_sum, ← sum_add_distrib, ← sum_sub_distrib, sum_comm (s := range rH)]
    --> ⊢ ∑ x ∈ range nM, ∑ y ∈ range nM, ∑ x_1 ∈ range rH, (lH x x_1 * lH y x_1 * ⟪(fock.d (true, Fn x)) Ψ, (fock.d (true, Fn y)) Ψ⟫ + lH x x_1 * lH y x_1 * ⟪(fock.d (false, Fn x)) Ψ, (fock.d (false, Fn y)) Ψ⟫) = ∑ x ∈ range nM, ∑ x_1 ∈ range nM, ∑ x_2 ∈ range rH, (2 * (lH x x_2 * lH x_1 x_2 * Ov x x_1) - lH x x_2 * lH x_1 x_2 * g1 Ψ x x_1)
    refine scg fun p _ => scg fun r _ => scg fun k _ => ?_
    --> p : ℕ;  x✝² : p < nM;  r : ℕ;  x✝¹ : r < nM;  k : ℕ;  x✝ : k < rH
    --> ⊢ lH p k * lH r k * ⟪(fock.d (true, Fn p)) Ψ, (fock.d (true, Fn r)) Ψ⟫ + lH p k * lH r k * ⟪(fock.d (false, Fn p)) Ψ, (fock.d (false, Fn r)) Ψ⟫ = 2 * (lH p k * lH r k * Ov p r) - lH p k * lH r k * g1 Ψ p r
    simp only [d_d, N, O_eq, Fn_ip, g1, gam, Fintype.sum_bool, if_true, real_inner_comm (fock.a (_, Fn r) Ψ)]; /-> ⊢ lH p k * lH r k * (Ov p r * 1 - ⟪(fock.a (true, Fn r)) Ψ, (fock.a (true, Fn p)) Ψ⟫) + lH p k * lH r k * (Ov p r * 1 - ⟪(fock.a (false, Fn r)) Ψ, (fock.a (false, Fn p)) Ψ⟫) = 2 * (lH p k * lH r k * Ov p r) - lH p k * lH r k * (⟪(fock.a (true, Fn r)) Ψ, (fock.a (true, Fn p)) Ψ⟫ + ⟪(fock.a (false, Fn r)) Ψ, (fock.a (false, Fn p)) Ψ⟫) -/ ring
  have G := sum_nonneg (s := range nB) fun b h => add_nonneg (GS (mem_range.1 h)) (GT (mem_range.1 h))
  --> G : 0 ≤ ∑ i ∈ range nB, (tG i 0 0 0 + 2 * S2 (xC i) (g1 Ψ) + (S2 (omG i 0) (g1 Ψ) + S4 nM fun p q r s => xG i 0 p r s q * g2 Ψ p q r s) + ((3 / 2 * S2 (omG i 1) (g1 Ψ) - S4 nM fun p q r s => xG i 1 p s r q * g2 Ψ p q r s) - 1 / 2 * S4 nM fun p q r s => xG i 1 p r s q * g2 Ψ p q r s))
  rw [J]
  --> ⊢ (S2 omJ (g1 Ψ) + S4 nM fun p q r s => xJ p r s q * g2 Ψ p q r s) + S2 omS (g1 Ψ) ≤ …
  simp only [zS, add_mul, sub_mul, sum_mul, S4_add, S4_sub, S4_sum]
  --> ⊢ … ≤ costS + ((((S4 nM fun p q r s => xQ p q r s * g2 Ψ p q r s) + S4 nM fun p q r s => zD p q r s * g2 Ψ p q r s) + S4 nM fun p q r s => xJ p r s q * g2 Ψ p q r s) + ∑ x ∈ range nB, (((S4 nM fun p q r s => xG x 0 p r s q * g2 Ψ p q r s) - S4 nM fun p q r s => xG x 1 p s r q * g2 Ψ p q r s) - S4 nM fun p q r s => xG x 1 p r s q / 2 * g2 Ψ p q r s))
  have hf (b) : S4 nM (fun p q r s => xG b 1 p r s q / 2 * g2 Ψ p q r s) = 1 / 2 * S4 nM fun p q r s => xG b 1 p r s q * g2 Ψ p q r s := by
    rw [← S4_smul]; /-> ⊢ … = S4 nM fun p q r s => 1 / 2 * (xG b 1 p r s q * g2 Ψ p q r s) -/ exact S4_cg fun _ _ _ _ _ _ _ _ => by ring
  simp only [hf, S2, omS, costS, add_mul, sub_mul, sum_mul, mul_assoc, sum_add_distrib, sum_sub_distrib, ← mul_sum, sum_comm (t := range nB)] at G H Q DR ⊢
  --> DR : 0 ≤ … + ∑ p ∈ range nM, ∑ r ∈ range nM, omD p r * g1 Ψ p r + costD
  --> Q : … ≤ … + (2 * ∑ p ∈ range nM, ∑ r ∈ range nM, omQ1 p r * Ov p r - ∑ p ∈ range nM, ∑ r ∈ range nM, omQ1 p r * g1 Ψ p r - ∑ p ∈ range nM, ∑ r ∈ range nM, omQ2 p r * g1 Ψ p r)
  --> H : 0 ≤ 2 * ∑ p ∈ range nM, ∑ r ∈ range nM, xH p r * Ov p r - ∑ p ∈ range nM, ∑ r ∈ range nM, xH p r * g1 Ψ p r
  --> ⊢ (long)
  linarith
end
end Q
end

noncomputable section
namespace Q
open MeasureTheory Finset Numerics St

def Pk (k : ℕ) (x y : Space) : ℝ := pc k 0 + pc k 1 * d2 x y + pc k 2 * (d2 x y * d2 x y)
lemma pc_pos (k j) : 0 < pc k j := pos_pos _
lemma Pk_ge (k x y) : pc k 0 ≤ Pk k x y := by
  have := pc_pos k 1; have := pc_pos k 2; have := d2_nn x y
  --> this✝¹ : 0 < pc k 1;  this✝ : 0 < pc k 2;  this : 0 ≤ d2 x y
  rw [Pk, add_assoc]; /-> ⊢ pc k 0 ≤ pc k 0 + (pc k 1 * d2 x y + pc k 2 * (d2 x y * d2 x y)) -/ exact le_add_of_nonneg_right (by positivity)
lemma Pk_pos (k x y) : 0 < Pk k x y := (pc_pos k 0).trans_le (Pk_ge k x y)
lemma Pk_bd (k) : Dm (fun _ => 1) fun p : Space × Space => 1 / Pk k p.1 p.2 :=
  ⟨by unfold Pk d2; fun_prop, 1 / pc k 0, (one_div_pos.2 (pc_pos k 0)).le, fun p => by
    --> ⊢ |(fun p => 1 / Pk k p.1 p.2) p| ≤ 1 / pc k 0 * (fun x => 1) p
    rw [abs_of_pos (one_div_pos.2 (Pk_pos _ _ _)), mul_one]; /-> ⊢ 1 / Pk k p.1 p.2 ≤ 1 / pc k 0 -/ exact one_div_le_one_div_of_le (pc_pos k 0) (Pk_ge _ _ _)⟩
lemma Pk_eq (k x y) : Pk k x y = ∑ l ∈ range 14, mu l 0 x * ∑ m ∈ range 14, ec k l m * mu m 0 y := by
  simp only [sum_range_succ, sum_range_zero, ec]
  simp [ec0, ec1, ec2, mu, mo, Pk, d2]; ring
def pr (p q : ℕ) (z : Space × Space) : ℝ := (Fn p).f z.1 * (Fn q).f z.2
def PB (k : ℕ) (A B : Space × Space → ℝ) (v : ℝ) : Prop := HI (fun z => Pk k z.1 z.2 * (A z * B z)) v
lemma PB_pr (k p q r s) : PB k (pr p q) (pr r s) (PP k p q r s) := by
  have P {f g : Space → ℝ} {u v} (a : HI f u) (b : HI g v) : HI (fun z : Space × Space => f z.1 * g z.2) (u * v) :=
    ⟨a.1.mul_prod b.1, by rw [← a.2, ← b.2]; /-> f g : Space → ℝ;  u v : ℝ;  a : HI f u;  b : HI g v  ⊢ ∫ (x : Space × Space), (fun z => f z.1 * g z.2) x = (∫ (x : Space), f x) * ∫ (x : Space), g x -/ exact integral_prod_mul f g⟩
  refine (HI.sum (range 14) fun l a => P (Mo_hi (mem_range.1 a) p r) (HI.sum (range 14) fun m b => (Mo_hi (mem_range.1 b) q s).smul (ec k l m))).cg (fun z => ?_) rfl
  --> z : Space × Space
  --> ⊢ Pk k z.1 z.2 * (pr p q z * pr r s z) = ∑ i ∈ range 14, mu i 0 z.1 * ((Fn p).f z.1 * (Fn r).f z.1) * ∑ i_1 ∈ range 14, ec k i i_1 * (mu i_1 0 z.2 * ((Fn q).f z.2 * (Fn s).f z.2))
  simp only [Pk_eq, mul_sum, sum_mul, pr]; congr! 2; /-> a✝¹ : x✝¹ ∈ range 14;  a✝ : x✝ ∈ range 14  ⊢ mu x✝¹ 0 z.1 * (ec k x✝¹ x✝ * mu x✝ 0 z.2) * ((Fn p).f z.1 * (Fn q).f z.2 * ((Fn r).f z.1 * (Fn s).f z.2)) = mu x✝¹ 0 z.1 * ((Fn p).f z.1 * (Fn r).f z.1) * (ec k x✝¹ x✝ * (mu x✝ 0 z.2 * ((Fn q).f z.2 * (Fn s).f z.2))) -/ ring
section
variable {k : ℕ} {A B C : Space × Space → ℝ} {u v : ℝ}
lemma PB.symm (h : PB k A B v) : PB k B A v := HI.cg h (fun _ => by ring) rfl
lemma PB.cg (h : PB k A B v) (e : u = v) : PB k A B u := e ▸ h
lemma PB.add (h : PB k A C u) (j : PB k B C v) : PB k (fun z => A z + B z) C (u + v) := (HI.add h j).cg (fun _ => by ring) rfl
lemma PB.smul (h : PB k A C u) (c : ℝ) : PB k (fun z => c * A z) C (c * u) := (HI.smul h c).cg (fun _ => by ring) rfl
lemma PB.sum (n : ℕ) {A : ℕ → _} {u : ℕ → ℝ} (h : ∀ i < n, PB k (A i) C (u i)) : PB k (fun z => ∑ i ∈ range n, A i z) C (∑ i ∈ range n, u i) :=
  (HI.sum _ fun i a => h i (mem_range.1 a)).cg (fun _ => by simp only [sum_mul, mul_sum]) rfl
end
lemma PP_sw (k p q r s) : PP k q p s r = PP k p q r s := by
  rw [← (PB_pr k p q r s).2, ← (PB_pr k q p s r).2, Measure.volume_eq_prod, ← integral_prod_swap]
  --> ⊢ ∫ (z : Space × Space), Pk k z.swap.1 z.swap.2 * (pr q p z.swap * pr s r z.swap) ∂volume.prod volume = ∫ (x : Space × Space), (fun z => Pk k z.1 z.2 * (pr p q z * pr r s z)) x ∂volume.prod volume
  congr 1; ext z; simp only [Pk, pr, Prod.swap, d2_comm z.2]; /-> z : Space × Space  ⊢ (pc k 0 + pc k 1 * d2 z.1 z.2 + pc k 2 * (d2 z.1 z.2 * d2 z.1 z.2)) * ((Fn q).f z.2 * (Fn p).f z.1 * ((Fn s).f z.2 * (Fn r).f z.1)) = (pc k 0 + pc k 1 * d2 z.1 z.2 + pc k 2 * (d2 z.1 z.2 * d2 z.1 z.2)) * ((Fn p).f z.1 * (Fn q).f z.2 * ((Fn r).f z.1 * (Fn s).f z.2)) -/ ring
def gf (k i j : ℕ) (z : Space × Space) : ℝ := ∑ m ∈ range (gN k i j), ∑ n ∈ range (gN k j i), gV k i j m n * pr (loc i + m) (loc j + n) z
lemma PB_g (k p q i j) : PB k (pr p q) (gf k i j) (∑ l ∈ range 14, ∑ n ∈ range (gN k j i), gY k i j p l n * Nu k l q (loc j + n)) := by
  refine (PB.sum _ fun m _ => PB.sum _ fun n _ => (PB_pr k p q _ _).symm.smul _).symm.cg ?_
  --> ⊢ ∑ l ∈ range 14, … = ∑ i_1 ∈ range (gN k i j), ∑ i_2 ∈ range (gN k j i), gV k i j i_1 i_2 * PP k p q (loc i + i_1) (loc j + i_2)
  simp only [gY, PP, sum_mul, mul_sum, sum_comm (s := range 14)]; rw [sum_comm]; congr! 3; /-> a✝² : x✝² ∈ range (gN k i j);  a✝¹ : x✝¹ ∈ range (gN k j i);  a✝ : x✝ ∈ range 14  ⊢ gV k i j x✝² x✝¹ * Mo x✝ p (loc i + x✝²) * Nu k x✝ q (loc j + x✝¹) = gV k i j x✝² x✝¹ * (Mo x✝ p (loc i + x✝²) * Nu k x✝ q (loc j + x✝¹)) -/ ring
lemma sgn_sq (e) : sgn e ^ 2 = 1 := by unfold sgn; split_ifs <;> norm_num
lemma fold (P : FPair) {e} {x : ℕ → ℕ → ℝ} (sy : ∀ p q, x q p = sgn e * x p q) (f : ℕ → ℕ → ℝ) (z : ∀ p < nM, ∀ q < nM, msk p q = 0 → f p q = 0) :
    ∑ p ∈ range nM, ∑ q ∈ range nM, f p q * x p q = ∑ i ∈ range nP, pW i * (f (pA i) (pB i) + sgn e * f (pB i) (pA i)) * x (pA i) (pB i) := by
  have : LG nM nM (fun p q => f p q * x p q) _ _ := LG.sum fun i (h : i < nP) => ((LG.at (P.1 i h).1 (P.1 i h).2).add (LG.at (P.1 i h).2 (P.1 i h).1)).smul (pW i)
  --> this : LG nM nM (fun p q => f p q * x p q) (fun x y => ∑ i ∈ range nP, pW i * (dl2 x y (pA i) (pB i) + dl2 x y (pB i) (pA i))) (∑ i ∈ range nP, pW i * (f (pA i) (pB i) * x (pA i) (pB i) + f (pB i) (pA i) * x (pB i) (pA i)))
  refine Eq.trans (scg fun p a => scg fun q b => ?_) (Eq.trans this (scg fun i _ => by rw [sy (pA i) (pB i)]; /-> i : ℕ;  x✝ : i < nP  ⊢ pW i * (f (pA i) (pB i) * x (pA i) (pB i) + f (pB i) (pA i) * (sgn e * x (pA i) (pB i))) = … -/ ring))
  --> p : ℕ;  a : p < nM;  q : ℕ;  b : q < nM
  --> ⊢ f p q * x p q = (fun x y => ∑ i ∈ range nP, pW i * (dl2 x y (pA i) (pB i) + dl2 x y (pB i) (pA i))) p q * (fun p q => f p q * x p q) p q
  rcases P.2.2.2.1 p a q b with h | h
  --> h : msk p q = 0
  · simp [z p a q b h]
  --> h : ∑ i ∈ range nP, pW i * (dl2 p q (pA i) (pB i) + dl2 p q (pB i) (pA i)) = 1
  · simp only [h, one_mul]
lemma six (M : FMo) (f : ℕ → ℕ → ℝ) : ∑ p ∈ range nM, ∑ q ∈ range nM, (if p < 6 ∧ q < 6 then f p q else 0) = ∑ p ∈ range 6, ∑ q ∈ range 6, f p q := by
  simp only [ite_and, sum_ite_irrel, sum_const_zero, sum_lt M.1]
def gD1 (k : ℕ) (D : ℕ → ℕ → ℕ → ℕ → ℝ) : ℝ := ∑ i ∈ range 6, ∑ j ∈ range 6, ∑ m ∈ range (gN k i j), ∑ n ∈ range (gN k j i), gV k i j m n * D (loc i + m) (loc j + n) i j
def rD (D : ℕ → ℕ → ℕ → ℕ → ℝ) : ℝ := ∑ i ∈ range 6, ∑ j ∈ range 6, ∑ p ∈ range nM, ∑ q ∈ range nM, rR i j p q * D p q i j
def Phi (D : ℕ → ℕ → ℕ → ℕ → ℝ) : ℝ := ∑ k ∈ range nPc, gD1 k D + -1 * rD D + S4 nM fun p q r s => zS p q r s * D p q r s
def Kk (k e i r : ℕ) : ℝ := ∑ m ∈ range (kN k e i), if r = kI (kO k e i + m) then kV (kO k e i + m) else 0
lemma piece (M : FMo) (P : FPair) {k} (hk : k < nPc) {F} (hF : Dm w2 F) {e} (he : e < 2) {x : ℕ → ℕ → ℝ} (hx : ∀ p q, HI (fun z => pr p q z * F z) (x p q)) (sy : ∀ p q, x q p = sgn e * x p q) :
    gD1 k (fun p q r s => x p q * x r s) - 1 / 2 * S4 6 (fun p q r s => gg k p q r s * (x p q * x r s))
      + ∑ i ∈ range nP, ∑ j ∈ range nP, x (pA i) (pB i) * KL k e i j * x (pA j) (pB j)
      ≤ 1 / 2 * ∫ z : Space × Space, 1 / Pk k z.1 z.2 * F z ^ 2 := by
  obtain ⟨w, hw⟩ : ∃ w : ℕ → ℝ, ∀ r, w r = ∑ j ∈ range nP, Kk k e j r * x (pA j) (pB j) := ⟨_, fun _ => rfl⟩
  let T (r z) := pr (pA r) (pB r) z + sgn e * pr (pB r) (pA r) z
  let A (z) := ∑ i ∈ range 6, ∑ j ∈ range 6, x i j * gf k i j z
  let B (z) := ∑ r ∈ range (nK k), w r * T r z
  have gg' (a b i j) : PB k (gf k a b) (gf k i j) (gg k a b i j) := PB.sum _ fun m _ => PB.sum _ fun n _ => (PB_g k _ _ i j).smul _
  have pg (p q i j) : PB k (pr p q) (gf k i j) (gXg k i j p q) := (PB_g k p q i j).cg (scg fun l _ => scg fun n h => by rw [gYt, if_pos h])
  have tt (r s) : PB k (T r) (T s) (2 * (PP k (pA r) (pB r) (pA s) (pB s) + sgn e * PP k (pA r) (pB r) (pB s) (pA s))) := by
    have h (p q) := ((PB_pr k p q (pA s) (pB s)).symm.add ((PB_pr k p q (pB s) (pA s)).symm.smul (sgn e))).symm
    --> h : ∀ (p q : ℕ), PB k (pr p q) (fun z => pr (pA s) (pB s) z + sgn e * pr (pB s) (pA s) z) (PP k p q (pA s) (pB s) + sgn e * PP k p q (pB s) (pA s))
    refine ((h _ _).add ((h _ _).smul (sgn e))).cg ?_
    --> ⊢ 2 * … = PP k (pA r) (pB r) (pA s) (pB s) + sgn e * PP k (pA r) (pB r) (pB s) (pA s) + sgn e * (PP k (pB r) (pA r) (pA s) (pB s) + sgn e * PP k (pB r) (pA r) (pB s) (pA s))
    rw [PP_sw k (pA r) (pB r) (pA s) (pB s), PP_sw k (pA r) (pB r) (pB s) (pA s)]; /-> ⊢ … = … + sgn e * (PP k (pA r) (pB r) (pB s) (pA s) + sgn e * PP k (pA r) (pB r) (pA s) (pB s)) -/ linear_combination -PP k (pA r) (pB r) (pA s) (pB s) * sgn_sq e
  have AA : PB k A A (S4 6 fun p q r s => gg k p q r s * (x p q * x r s)) :=
    (PB.sum 6 fun a _ => PB.sum 6 fun b _ => (PB.sum 6 fun i _ => PB.sum 6 fun j _ => (gg' a b i j).symm.smul (x i j)).symm.smul (x a b)).cg (by simp only [S4, mul_sum]; congr! 4; /-> a✝³ : x✝³ ∈ range 6;  a✝² : x✝² ∈ range 6;  a✝¹ : x✝¹ ∈ range 6;  a✝ : x✝ ∈ range 6  ⊢ gg k x✝³ x✝² x✝¹ x✝ * (x x✝³ x✝² * x x✝¹ x✝) = x x✝³ x✝² * (x x✝¹ x✝ * gg k x✝³ x✝² x✝¹ x✝) -/ ring)
  have BA : PB k B A (∑ r ∈ range (nK k), w r * ∑ i ∈ range 6, ∑ j ∈ range 6, gXe k e r i j * x i j) :=
    PB.sum _ fun r h => (PB.sum 6 fun i _ => PB.sum 6 fun j _ => (((pg _ _ i j).add ((pg _ _ i j).smul (sgn e))).symm.smul (x i j)).cg (by rw [gXe, if_pos h, mul_comm])).symm.smul _
  have BB : PB k B B (2 * ∑ r ∈ range (nK k), w r * ∑ s ∈ range (r + 1), Pe k e r s * w s) := by
    refine (PB.sum _ fun r _ => (PB.sum _ fun s _ => (tt r s).symm.smul (w s)).symm.smul (w r)).cg ?_
    --> ⊢ 2 * … = ∑ i ∈ range (nK k), w i * ∑ i_1 ∈ range (nK k), w i_1 * (2 * (PP k (pA i) (pB i) (pA i_1) (pB i_1) + sgn e * PP k (pA i) (pB i) (pB i_1) (pA i_1)))
    simp only [mul_sum]; rw [sum_tri _ fun r _ s _ => by rw [← (tt r s).2, (tt s r).symm.2]; /-> r : ℕ;  x✝¹ : r < nK k;  s : ℕ;  x✝ : s < nK k  ⊢ w r * (w s * (2 * (PP k (pA s) (pB s) (pA r) (pB r) + sgn e * PP k (pA s) (pB s) (pB r) (pA r)))) = w s * (w r * (2 * (PP k (pA s) (pB s) (pA r) (pB r) + sgn e * PP k (pA s) (pB s) (pB r) (pA r)))) -/ ring]
    --> ⊢ ∑ x ∈ range (nK k), ∑ i ∈ range (x + 1), 2 * (w x * (Pe k e x i * w i)) = ∑ i ∈ range (nK k), ∑ j ∈ range (i + 1), tri i j * (w i * (w j * (2 * (PP k (pA i) (pB i) (pA j) (pB j) + sgn e * PP k (pA i) (pB i) (pB j) (pA j)))))
    exact scg fun r a => scg fun s b => by rw [Pe, if_pos ⟨a, b⟩]; /-> r : ℕ;  a : r < nK k;  s : ℕ;  b : s < r + 1  ⊢ 2 * (w r * (tri r s * (PP k (pA r) (pB r) (pA s) (pB s) + sgn e * PP k (pA r) (pB r) (pB s) (pA s)) * w s)) = tri r s * (w r * (w s * (2 * (PP k (pA r) (pB r) (pA s) (pB s) + sgn e * PP k (pA r) (pB r) (pB s) (pA s))))) -/ ring
  have AF : HI (fun z => A z * F z) (gD1 k fun p q r s => x p q * x r s) :=
    (HI.sum _ fun i _ => HI.sum _ fun j _ => HI.sum _ fun m _ => HI.sum _ fun n _ => ((hx (loc i + m) (loc j + n)).smul (x i j * gV k i j m n)).cg (fun _ => rfl) (by ring)).cg
      (fun z => by simp only [A, gf, sum_mul, mul_sum, mul_assoc]) rfl
  have BF : HI (fun z => B z * F z) (∑ r ∈ range (nK k), w r * (2 * x (pA r) (pB r))) :=
    (HI.sum (range (nK k)) fun r _ => ((hx (pA r) (pB r)).add ((hx (pB r) (pA r)).smul (sgn e))).smul (w r)).cg (fun z => by simp only [B, T, sum_mul]; congr! 1; /-> z : Space × Space;  a✝ : x✝ ∈ range (nK k)  ⊢ w x✝ * (pr (pA x✝) (pB x✝) z + sgn e * pr (pB x✝) (pA x✝) z) * F z = w x✝ * (pr (pA x✝) (pB x✝) z * F z + sgn e * (pr (pB x✝) (pA x✝) z * F z)) -/ ring)
      (scg fun r _ => by rw [sy (pA r) (pB r)]; /-> r : ℕ;  x✝ : r < nK k  ⊢ w r * (2 * x (pA r) (pB r)) = w r * (x (pA r) (pB r) + sgn e * (sgn e * x (pA r) (pB r))) -/ linear_combination -w r * x (pA r) (pB r) * sgn_sq e)
  have I := (((AF.add BF).smul 2).sub ((HI.add AA (HI.smul BA 2)).add BB)).le (V_hi (Pk_bd k) hF) fun z => by
    --> z : Space × Space
    --> ⊢ 2 * (A z * F z + B z * F z) - (Pk k z.1 z.2 * (A z * A z) + 2 * (Pk k z.1 z.2 * (B z * A z)) + Pk k z.1 z.2 * (B z * B z)) ≤ 1 / Pk k z.1 z.2 * F z ^ 2
    have := Pk_pos k z.1 z.2
    --> this : 0 < Pk k z.1 z.2
    rw [one_div_mul_eq_div, le_div_iff₀ this]; /-> ⊢ (2 * (A z * F z + B z * F z) - …) * Pk k z.1 z.2 ≤ F z ^ 2 -/ nlinarith only [sq_nonneg (F z - Pk k z.1 z.2 * (A z + B z))]
  --> I : 2 * ((gD1 k fun p q r s => x p q * x r s) + ∑ r ∈ range (nK k), w r * (2 * x (pA r) (pB r))) - ((S4 6 fun p q r s => gg k p q r s * (x p q * x r s)) + 2 * ∑ r ∈ range (nK k), w r * ∑ i ∈ range 6, ∑ j ∈ range 6, gXe k e r i j * x i j + 2 * ∑ r ∈ range (nK k), w r * ∑ s ∈ range (r + 1), Pe k e r s * w s) ≤ ∫ (p : Space × Space), 1 / Pk k p.1 p.2 * F p ^ 2
  have sp {i} (h : i < nP) (f : ℕ → ℝ) : ∑ m ∈ range (kN k e i), kV (kO k e i + m) * f (kI (kO k e i + m)) = ∑ r ∈ range (nK k), Kk k e i r * f r := by
    simp only [Kk, sum_mul]; rw [sum_comm]; /-> ⊢ … = ∑ y ∈ range (kN k e i), ∑ x ∈ range (nK k), (if x = kI (kO k e i + y) then kV (kO k e i + y) else 0) * f x -/ exact scg fun m a => by simp [(P.2.1 k hk).2 e he i h m a]
  have L {r} (h : r < nK k) : ∑ j ∈ range nP, Lk k e j r * x (pA j) (pB j) = 2 * x (pA r) (pB r) - ∑ i ∈ range 6, ∑ j ∈ range 6, gXe k e r i j * x i j - ∑ s ∈ range (r + 1), Pe k e r s * w s := by
    simp only [Lk, if_pos h, sub_mul, sum_sub_distrib]; refine congrArg₂ _ (congrArg₂ _ ?_ ?_) ?_
    --> ⊢ ∑ x_1 ∈ range nP, 2 * dl r x_1 * x (pA x_1) (pB x_1) = 2 * x (pA r) (pB r)
    · simp [dl, h.trans_le (P.2.1 k hk).1]
    --> ⊢ ∑ x_1 ∈ range nP, pW x_1 * (gXo k e r (pA x_1) (pB x_1) + sgn e * gXo k e r (pB x_1) (pA x_1)) * x (pA x_1) (pB x_1) = …
    · rw [← fold P sy (gXo k e r) fun p _ q _ z => if_neg fun h => P.2.2.1 p h.1 q h.2 z]; /-> ⊢ ∑ p ∈ range nM, ∑ q ∈ range nM, gXo k e r p q * x p q = ∑ i ∈ range 6, ∑ j ∈ range 6, gXe k e r i j * x i j -/ simp only [gXo, ite_mul, zero_mul, six M]
    --> ⊢ ∑ x_1 ∈ range nP, PK k e x_1 r * x (pA x_1) (pB x_1) = ∑ s ∈ range (r + 1), Pe k e r s * w s
    · simp only [hw, mul_sum]; rw [sum_comm]; refine scg fun j a => ?_
      --> j : ℕ;  a : j < nP
      --> ⊢ PK k e j r * x (pA j) (pB j) = ∑ x_1 ∈ range (r + 1), Pe k e r x_1 * (Kk k e j x_1 * x (pA j) (pB j))
      rw [show PK k e j r = _ from sp a (Pe k e r), sum_mul, ← sum_lt (show r + 1 ≤ nK k from h)]; refine scg fun s _ => ?_
      --> s : ℕ;  x✝ : s < nK k
      --> ⊢ Kk k e j s * Pe k e r s * x (pA j) (pB j) = if s < r + 1 then Pe k e r s * (Kk k e j s * x (pA j) (pB j)) else 0
      split_ifs with c
      --> c : s < r + 1
      --> ⊢ Kk k e j s * Pe k e r s * x (pA j) (pB j) = Pe k e r s * (Kk k e j s * x (pA j) (pB j))
      · ring
      --> c : ¬s < r + 1  ⊢ Kk k e j s * Pe k e r s * x (pA j) (pB j) = 0
      · rw [Pe, if_neg fun z => c z.2]; /-> ⊢ Kk k e j s * 0 * x (pA j) (pB j) = 0 -/ ring
  have E : ∑ i ∈ range nP, ∑ j ∈ range nP, x (pA i) (pB i) * KL k e i j * x (pA j) (pB j)
      = ∑ r ∈ range (nK k), w r * ∑ j ∈ range nP, Lk k e j r * x (pA j) (pB j) := by
    simp only [hw, sum_mul_sum, sum_comm (s := range (nK k))]; refine scg fun i a => scg fun j _ => ?_
    --> i : ℕ;  a : i < nP;  j : ℕ;  x✝ : j < nP
    --> ⊢ … = ∑ x_1 ∈ range (nK k), Kk k e i x_1 * x (pA i) (pB i) * (Lk k e j x_1 * x (pA j) (pB j))
    rw [show KL k e i j = _ from sp a (Lk k e j)]; simp only [sum_mul, mul_sum]; congr! 1; /-> a✝ : x✝ ∈ range (nK k)  ⊢ x (pA i) (pB i) * (Kk k e i x✝ * Lk k e j x✝) * x (pA j) (pB j) = Kk k e i x✝ * x (pA i) (pB i) * (Lk k e j x✝ * x (pA j) (pB j)) -/ ring
  rw [E, scg fun r h => by rw [L h]]; simp only [mul_sub, sum_sub_distrib]; /-> ⊢ … + (∑ x_1 ∈ range (nK k), w x_1 * (2 * x (pA x_1) (pB x_1)) - ∑ x_1 ∈ range (nK k), w x_1 * ∑ i ∈ range 6, ∑ j ∈ range 6, gXe k e x_1 i j * x i j - ∑ x ∈ range (nK k), w x * ∑ s ∈ range (x + 1), Pe k e x s * w s) ≤ … -/ linarith
lemma zT_z (P : FPair) (G : FSos) {p q r s} (hp : p < nM) (hq : q < nM) (hr : r < nM) (hs : s < nM) (z : msk p q = 0 ∨ msk r s = 0) : zT p q r s = 0 := by
  have g {b p q r s} (hb : b < nB) (hp : p < nM) (hq : q < nM) (hr : r < nM) (hs : s < nM) := ((G.2.2.1 b hb).2 p hp q hq).2.imp_right fun h => h r hr s hs
  --> g : ∀ {b p q r s : ℕ}, b < nB → p < nM → q < nM → r < nM → s < nM → iG b p q = 0 ∨ iG b r s = 0 ∨ msk p s ≠ 0 ∧ msk s p ≠ 0
  have a {b} (hb : b < nB) : iG b p r = 0 ∨ iG b s q = 0 := by have := g hb hp hr hs hq; have := g hb hs hq hp hr; /-> this✝ : iG b p r = 0 ∨ iG b s q = 0 ∨ msk p q ≠ 0 ∧ msk q p ≠ 0;  this : iG b s q = 0 ∨ iG b p r = 0 ∨ msk s r ≠ 0 ∧ msk r s ≠ 0 -/ tauto
  have c {b} (hb : b < nB) : iG b p s = 0 ∨ iG b r q = 0 := by have := g hb hp hs hr hq; have := g hb hr hq hp hs; /-> this✝ : iG b p s = 0 ∨ iG b r q = 0 ∨ msk p q ≠ 0 ∧ msk q p ≠ 0;  this : iG b r q = 0 ∨ iG b p s = 0 ∨ msk r s ≠ 0 ∧ msk s r ≠ 0 -/ tauto
  have d : iQ p q = 0 ∨ iQ r s = 0 := by have := G.2.1 p hp q hq; have := G.2.1 r hr s hs; /-> this✝ : iQ p q = 0 ∨ msk p q ≠ 0;  this : iQ r s = 0 ∨ msk r s ≠ 0 -/ tauto
  have zd : zD p q r s = 0 := sum_eq_zero fun c k => if_pos (by
    --> c : ℕ;  k : c ∈ range nD  ⊢ drM c p q = 0 ∨ drM c r s = 0
    have a := (G.2.2.2.2 c (mem_range.1 k)).2 p hp q hq; have b := (G.2.2.2.2 c (mem_range.1 k)).2 r hr s hs
    --> a : if drM c p q = 0 then drT c p q = 0 ∧ (p ≠ c ∨ q ≠ c ∧ ∀ k < drR c, drA c k q = 0) else iQ p q ≠ 0
    --> b : if drM c r s = 0 then drT c r s = 0 ∧ (r ≠ c ∨ s ≠ c ∧ ∀ k < drR c, drA c k s = 0) else iQ r s ≠ 0
    by_contra n; rw [not_or] at n; rw [if_neg n.1] at a; rw [if_neg n.2] at b; exact d.elim a b)
  rw [zT, zS, zd, xQ, xJ, if_pos d, if_pos (a G.1), sum_eq_zero (s := range nB) fun b h => by simp only [xG, if_pos (a (mem_range.1 h)), if_pos (c (mem_range.1 h))]; /-> b : ℕ;  h : b ∈ range nB  ⊢ 0 - 0 - 0 / 2 = 0 -/ ring]
  --> ⊢ (if r < 6 ∧ s < 6 then rR r s p q - if p < 6 ∧ q < 6 then (∑ k ∈ range nPc, gg k p q r s) / 2 else 0 else 0) - (0 + 0 + 0 + 0) = 0
  by_cases h : r < 6 ∧ s < 6
  --> h : r < 6 ∧ s < 6
  · have z := z.resolve_right (P.2.2.1 r h.1 s h.2)
    --> z : msk p q = 0
    rw [if_pos h, if_neg fun h => P.2.2.1 p h.1 q h.2 z]; /-> ⊢ rR r s p q - 0 - (0 + 0 + 0 + 0) = 0 -/ simp [rR, z]
  --> h : ¬(r < 6 ∧ s < 6)
  · simp [h]
lemma Phi_le (M : FMo) (P : FPair) (G : FSos) {F} (hF : Dm w2 F) {e} (he : e < 2) {x : ℕ → ℕ → ℝ} (hx : ∀ p q, HI (fun z => pr p q z * F z) (x p q)) (sy : ∀ p q, x q p = sgn e * x p q) :
    Phi (fun p q r s => x p q * x r s) ≤ 1 / 2 * ∑ k ∈ range nPc, ∫ z : Space × Space, 1 / Pk k z.1 z.2 * F z ^ 2 := by
  have A := sle fun k hk => piece M P hk hF he hx sy
  --> A : ∑ i ∈ range nPc, (((gD1 i fun p q r s => x p q * x r s) - 1 / 2 * S4 6 fun p q r s => gg i p q r s * (x p q * x r s)) + ∑ i_1 ∈ range nP, ∑ j ∈ range nP, x (pA i_1) (pB i_1) * KL i e i_1 j * x (pA j) (pB j)) ≤ ∑ i ∈ range nPc, 1 / 2 * ∫ (z : Space × Space), 1 / Pk i z.1 z.2 * F z ^ 2
  have B := P.2.2.2.2 e he fun i => x (pA i) (pB i)
  --> B : 0 ≤ ∑ i ∈ range nP, ∑ j ∈ range nP, x (pA i) (pB i) * (fun i j => Pm e i j) i j * x (pA j) (pB j)
  have C : S4 nM (fun p q r s => zT p q r s * (x p q * x r s)) = ∑ i ∈ range nP, ∑ j ∈ range nP,
      x (pA i) (pB i) * (pW i * pW j * (zTt i j 0 + sgn e * zTt i j 1 + sgn e * (zTt i j 2 + sgn e * zTt i j 3))) * x (pA j) (pB j) := by
    refine Eq.trans (by simp only [S4, sum_mul]; congr! 4; ring) ((fold P sy (fun p q => ∑ r ∈ range nM, ∑ s ∈ range nM, zT p q r s * x r s) fun p a q b z =>
      sum_eq_zero fun r c => sum_eq_zero fun s d => by rw [zT_z P G a b (mem_range.1 c) (mem_range.1 d) (.inl z), zero_mul]).trans (scg fun i h => ?_))
    --> i : ℕ;  h : i < nP
    --> ⊢ pW i * (∑ r ∈ range nM, ∑ s ∈ range nM, zT (pA i) (pB i) r s * x r s + sgn e * ∑ r ∈ range nM, ∑ s ∈ range nM, zT (pB i) (pA i) r s * x r s) * x (pA i) (pB i) = …
    have f {p q} (a : p < nM) (b : q < nM) := fold P sy (zT p q) fun r c s d z => zT_z P G a b c d (.inr z)
    --> f : ∀ {p q : ℕ}, p < nM → q < nM → ∑ p_1 ∈ range nM, ∑ q_1 ∈ range nM, zT p q p_1 q_1 * x p_1 q_1 = ∑ i ∈ range nP, pW i * (zT p q (pA i) (pB i) + sgn e * zT p q (pB i) (pA i)) * x (pA i) (pB i)
    rw [f (P.1 i h).1 (P.1 i h).2, f (P.1 i h).2 (P.1 i h).1]; simp only [mul_sum, ← sum_add_distrib, sum_mul]
    --> ⊢ ∑ i_1 ∈ range nP, pW i * (pW i_1 * (zT (pA i) (pB i) (pA i_1) (pB i_1) + sgn e * zT (pA i) (pB i) (pB i_1) (pA i_1)) * x (pA i_1) (pB i_1) + sgn e * (pW i_1 * (zT (pB i) (pA i) (pA i_1) (pB i_1) + sgn e * zT (pB i) (pA i) (pB i_1) (pA i_1)) * x (pA i_1) (pB i_1))) * x (pA i) (pB i) = …
    refine scg fun j _ => ?_; simp only [zTt, reduceIte, Nat.reduceEqDiff, one_ne_zero, OfNat.ofNat_ne_zero]; /-> j : ℕ;  x✝ : j < nP  ⊢ (long) -/ ring
  have D : S4 nM (fun p q r s => zT p q r s * (x p q * x r s)) = rD (fun p q r s => x p q * x r s) - 1 / 2 * (∑ k ∈ range nPc, S4 6 fun p q r s => gg k p q r s * (x p q * x r s))
      - S4 nM fun p q r s => zS p q r s * (x p q * x r s) := by
    simp only [zT, sub_mul _ (zS _ _ _ _), S4_sub, ← S4_sum, ← S4_smul]; congr 1
    --> ⊢ (S4 nM fun p q r s => (if r < 6 ∧ s < 6 then rR r s p q - if p < 6 ∧ q < 6 then (∑ k ∈ range nPc, gg k p q r s) / 2 else 0 else 0) * (x p q * x r s)) = (rD fun p q r s => x p q * x r s) - S4 6 fun p q r s => 1 / 2 * ∑ i ∈ range nPc, gg i p q r s * (x p q * x r s)
    simp only [S4, ite_mul, zero_mul, six M]; simp only [sub_mul, sum_sub_distrib, ite_mul, zero_mul, sum_ite_irrel, sum_const_zero, six M]; congr 1
    --> ⊢ ∑ x_1 ∈ range nM, ∑ x_2 ∈ range nM, ∑ x_3 ∈ range 6, ∑ x_4 ∈ range 6, rR x_3 x_4 x_1 x_2 * (x x_1 x_2 * x x_3 x_4) = rD fun p q r s => x p q * x r s
    · simp only [rD, sum_comm (s := range nM) (t := range 6)]
    --> ⊢ ∑ p ∈ range 6, ∑ q ∈ range 6, ∑ x_1 ∈ range 6, ∑ x_2 ∈ range 6, (∑ k ∈ range nPc, gg k p q x_1 x_2) / 2 * (x p q * x x_1 x_2) = ∑ x_1 ∈ range 6, ∑ x_2 ∈ range 6, ∑ x_3 ∈ range 6, ∑ x_4 ∈ range 6, 1 / 2 * ∑ i ∈ range nPc, gg i x_1 x_2 x_3 x_4 * (x x_1 x_2 * x x_3 x_4)
    · simp only [← sum_mul]; congr! 4; /-> a✝³ : x✝³ ∈ range 6;  a✝² : x✝² ∈ range 6;  a✝¹ : x✝¹ ∈ range 6;  a✝ : x✝ ∈ range 6  ⊢ (∑ k ∈ range nPc, gg k x✝³ x✝² x✝¹ x✝) / 2 * (x x✝³ x✝² * x x✝¹ x✝) = 1 / 2 * ((∑ i ∈ range nPc, gg i x✝³ x✝² x✝¹ x✝) * (x x✝³ x✝² * x x✝¹ x✝)) -/ ring
  simp only [Pm, mul_add (x _ _), add_mul _ _ (x _ _), sum_add_distrib] at B
  --> B : 0 ≤ ∑ x_1 ∈ range nP, ∑ x_2 ∈ range nP, x (pA x_1) (pB x_1) * (pW x_1 * pW x_2 * (zTt x_1 x_2 0 + sgn e * zTt x_1 x_2 1 + sgn e * (zTt x_1 x_2 2 + sgn e * zTt x_1 x_2 3))) * x (pA x_2) (pB x_2) + ∑ x_1 ∈ range nP, ∑ x_2 ∈ range nP, (x (pA x_1) (pB x_1) * ∑ k ∈ range nPc, KL k e x_1 x_2) * x (pA x_2) (pB x_2)
  rw [← C, D] at B
  --> B : 0 ≤ (((rD fun p q r s => x p q * x r s) - 1 / 2 * ∑ k ∈ range nPc, S4 6 fun p q r s => gg k p q r s * (x p q * x r s)) - S4 nM fun p q r s => zS p q r s * (x p q * x r s)) + …
  simp only [mul_sum (range nPc) _ (x _ _), sum_mul (range nPc), sum_comm (t := range nPc)] at B
  --> B : 0 ≤ … + ∑ y ∈ range nPc, ∑ x_1 ∈ range nP, ∑ x_2 ∈ range nP, x (pA x_1) (pB x_1) * KL y e x_1 x_2 * x (pA x_2) (pB x_2)
  simp only [sum_add_distrib, sum_sub_distrib, ← mul_sum _ _ (1 / 2 : ℝ)] at A
  --> A : ((∑ x_1 ∈ range nPc, gD1 x_1 fun p q r s => x p q * x r s) - 1 / 2 * ∑ i ∈ range nPc, …) + ∑ x_1 ∈ range nPc, ∑ i ∈ range nP, ∑ j ∈ range nP, x (pA i) (pB i) * KL x_1 e i j * x (pA j) (pB j) ≤ 1 / 2 * ∑ i ∈ range nPc, …
  unfold Phi; /-> ⊢ (((∑ k ∈ range nPc, gD1 k fun p q r s => x p q * x r s) + -1 * rD fun p q r s => x p q * x r s) + S4 nM fun p q r s => zS p q r s * (fun p q r s => x p q * x r s) p q r s) ≤ … -/ linarith
def Sf (x y : Space) : ℝ := ∑ k ∈ range nPc, 1 / Pk k x y
lemma Sf_bd : Dm (fun _ => 1) fun p : Space × Space => Sf p.1 p.2 := Dm.sum _ fun k _ => Pk_bd k
theorem two {n} (S : St n) (M : FMo) (P : FPair) (G : FSos) : Phi (g2 S.P) ≤ 1 / 2 * S.mn (PS Sf) := by
  have lin (a : ℝ) (D E) : Phi (fun p q r s => a * (D p q r s + E p q r s)) = a * (Phi D + Phi E) := by
    simp only [Phi, gD1, rD, S4, mul_left_comm _ a, ← mul_sum]; simp only [mul_add, sum_add_distrib]; ring
  have q (p q r s) : S.Q2 (fun F => 1 / 2 * (xx (Fn p) (Fn q) F * xx (Fn r) (Fn s) F + xx (Fn q) (Fn p) F * xx (Fn s) (Fn r) F)) (g2 S.P p q r s) := by
    convert ((S.qD (Fn p) (Fn q) (Fn r) (Fn s)).add (S.qD (Fn q) (Fn p) (Fn s) (Fn r))).smul (1 / 2) using 1
    --> ⊢ g2 S.P p q r s = 1 / 2 * (DD S.P (Fn p) (Fn q) (Fn r) (Fn s) + DD S.P (Fn q) (Fn p) (Fn s) (Fn r))
    have := g2_sw S.P p q r s; unfold g2 at *; /-> this : DD S.P (Fn p) (Fn q) (Fn r) (Fn s) = DD S.P (Fn q) (Fn p) (Fn s) (Fn r)  ⊢ DD S.P (Fn p) (Fn q) (Fn r) (Fn s) = … -/ linarith
  have A : S.Q2 (fun F => Phi fun p q r s => 1 / 2 * (xx (Fn p) (Fn q) F * xx (Fn r) (Fn s) F + xx (Fn q) (Fn p) F * xx (Fn s) (Fn r) F)) (Phi (g2 S.P)) :=
    ((Q2.sum _ fun _ => Q2.sum _ fun _ => Q2.sum _ fun _ => Q2.sum _ fun _ => Q2.sum _ fun _ => (q _ _ _ _).smul _).add
      ((Q2.sum _ fun _ => Q2.sum _ fun _ => Q2.sum _ fun _ => Q2.sum _ fun _ => (q _ _ _ _).smul _).smul _)).add (Q2.sum _ fun _ => Q2.sum _ fun _ => Q2.sum _ fun _ => Q2.sum _ fun _ => (q _ _ _ _).smul _)
  refine A.le ((S.qS Sf_bd).smul (1 / 2)) fun F hF => ?_
  --> F : Space × Space → ℝ;  hF : Dm w2 F
  --> ⊢ (Phi fun p q r s => 1 / 2 * (xx (Fn p) (Fn q) F * xx (Fn r) (Fn s) F + xx (Fn q) (Fn p) F * xx (Fn s) (Fn r) F)) ≤ 1 / 2 * ∫ (p : Space × Space), Sf p.1 p.2 * F p ^ 2
  have hT : Dm w2 fun z => F z.swap := (hF.comp measurable_swap).mono fun z => (mul_comm _ _).le
  have hx (p q) : HI (fun z => pr p q z * F z.swap) (xx (Fn q) (Fn p) F) := (xx_hi (Fn p) (Fn q) hT).cg (fun _ => rfl) (by
    --> p q : ℕ  ⊢ xx (Fn q) (Fn p) F = xx (Fn p) (Fn q) fun z => F z.swap
    rw [xx, xx, Measure.volume_eq_prod, ← integral_prod_swap]; congr 1; ext z; simp only [Prod.swap]; /-> z : Space × Space  ⊢ (Fn q).f z.2 * (Fn p).f z.1 * F (z.2, z.1) = (Fn p).f z.1 * (Fn q).f z.2 * F (z.2, z.1) -/ ring)
  have K (e) (he : e < 2) := Phi_le M P G (hF.add (hT.smul (sgn e))) he (fun p q => ((xx_hi (Fn p) (Fn q) hF).add ((hx p q).smul (sgn e))).cg (fun z => by unfold pr; ring) rfl)
    fun p q => by linear_combination -xx (Fn q) (Fn p) F * sgn_sq e
  --> K : ∀ e < 2, (Phi fun p q r s => (xx (Fn p) (Fn q) F + sgn e * xx (Fn q) (Fn p) F) * (xx (Fn r) (Fn s) F + sgn e * xx (Fn s) (Fn r) F)) ≤ 1 / 2 * ∑ k ∈ range nPc, ∫ (z : Space × Space), 1 / Pk k z.1 z.2 * (F z + sgn e * F z.swap) ^ 2
  have V {F} (h : Dm w2 F) : HI (fun z => Sf z.1 z.2 * F z ^ 2) (∑ k ∈ range nPc, ∫ z : Space × Space, 1 / Pk k z.1 z.2 * F z ^ 2) :=
    (HI.sum _ fun k _ => V_hi (Pk_bd k) h).cg (fun _ => sum_mul _ _ _) rfl
  have W := ((V (hF.add (hT.smul (sgn 0)))).add (V (hF.add (hT.smul (sgn 1))))).le (((V_hi Sf_bd hF).add (V_hi Sf_bd hT)).smul 2) fun z => le_of_eq (by simp only [sgn, if_true, one_ne_zero, if_false]; /-> z : Space × Space  ⊢ Sf z.1 z.2 * (F z + 1 * F z.swap) ^ 2 + Sf z.1 z.2 * (F z + -1 * F z.swap) ^ 2 = 2 * (Sf z.1 z.2 * F z ^ 2 + Sf z.1 z.2 * F z.swap ^ 2) -/ ring)
  --> W : (∑ k ∈ range nPc, ∫ (z : Space × Space), 1 / Pk k z.1 z.2 * (F z + sgn 0 * F z.swap) ^ 2) + ∑ k ∈ range nPc, ∫ (z : Space × Space), 1 / Pk k z.1 z.2 * (F z + sgn 1 * F z.swap) ^ 2 ≤ 2 * ((∫ (p : Space × Space), Sf p.1 p.2 * F p ^ 2) + ∫ (p : Space × Space), Sf p.1 p.2 * F p.swap ^ 2)
  rw [show ∫ z : Space × Space, Sf z.1 z.2 * F z.swap ^ 2 = ∫ z : Space × Space, Sf z.1 z.2 * F z ^ 2 by
    rw [Measure.volume_eq_prod, ← integral_prod_swap]; congr 1; ext z; simp only [Sf, Pk, Prod.swap, d2_comm z.2]] at W
  --> W : … ≤ 2 * (… + ∫ (z : Space × Space), Sf z.1 z.2 * F z ^ 2)
  have K := mul_le_mul_of_nonneg_left (add_le_add (K 0 two_pos) (K 1 one_lt_two)) (show (0:ℝ) ≤ 1 / 4 by norm_num)
  rw [← lin] at K
  refine le_trans (le_of_eq ?_) (K.trans (by linarith))
  --> ⊢ … = Phi fun p q r s => 1 / 4 * ((xx (Fn p) (Fn q) F + sgn 0 * xx (Fn q) (Fn p) F) * (xx (Fn r) (Fn s) F + sgn 0 * xx (Fn s) (Fn r) F) + (xx (Fn p) (Fn q) F + sgn 1 * xx (Fn q) (Fn p) F) * (xx (Fn r) (Fn s) F + sgn 1 * xx (Fn s) (Fn r) F))
  congr 1; ext p q r s; simp only [sgn, if_true, one_ne_zero, if_false]; /-> p q r s : ℕ  ⊢ … = 1 / 4 * ((xx (Fn p) (Fn q) F + 1 * xx (Fn q) (Fn p) F) * (xx (Fn r) (Fn s) F + 1 * xx (Fn s) (Fn r) F) + (xx (Fn p) (Fn q) F + -1 * xx (Fn q) (Fn p) F) * (xx (Fn r) (Fn s) F + -1 * xx (Fn s) (Fn r) F)) -/ ring
lemma sDD_eq (F : FT2) (Ψ) : 2 * sDD Ψ = ∑ k ∈ range nPc, gD1 k (g2 Ψ) - rD (g2 Ψ) := by
  have d : ∑ i ∈ range 6, ∑ j ∈ range 6, ∑ m ∈ range (nM + sz i j), ∑ n ∈ range (nM + sz j i), dS j i n m * g2 Ψ (idx i m) (idx j n) i j
      = ∑ i ∈ range 6, ∑ j ∈ range 6, ∑ m ∈ range (nM + sz i j), ∑ n ∈ range (nM + sz j i), dS i j m n * g2 Ψ (idx i m) (idx j n) i j :=
    sum_comm.trans (scg fun i _ => scg fun j _ => sum_comm.trans (scg fun m _ => scg fun n _ => by rw [g2_sw]))
  simp only [sDD, sP, add_mul, sub_mul, sum_add_distrib, sum_sub_distrib, d, sub_self, add_zero]
  --> ⊢ 2 * ∑ x ∈ range 6, ∑ x_1 ∈ range 6, ∑ x_2 ∈ range (nM + sz x x_1), ∑ x_3 ∈ range (nM + sz x_1 x), gAll x x_1 x_2 x_3 / 2 * g2 Ψ (idx x x_2) (idx x_1 x_3) x x_1 = …
  simp only [div_mul_eq_mul_div, ← sum_div]; rw [mul_div_cancel₀ _ two_ne_zero]
  --> ⊢ ∑ i ∈ range 6, ∑ i_1 ∈ range 6, ∑ i_2 ∈ range (nM + sz i i_1), ∑ i_3 ∈ range (nM + sz i_1 i), gAll i i_1 i_2 i_3 * g2 Ψ (idx i i_2) (idx i_1 i_3) i i_1 = …
  simp only [gD1, rD, sum_comm (s := range nPc) (t := range 6), ← sum_sub_distrib (s := range 6)]
  --> ⊢ … = ∑ x ∈ range 6, ∑ x_1 ∈ range 6, (∑ x_2 ∈ range nPc, ∑ m ∈ range (gN x_2 x x_1), ∑ n ∈ range (gN x_2 x_1 x), gV x_2 x x_1 m n * g2 Ψ (loc x + m) (loc x_1 + n) x x_1 - ∑ p ∈ range nM, ∑ q ∈ range nM, rR x x_1 p q * g2 Ψ p q x x_1)
  refine scg fun i a => scg fun j b => ?_
  --> i : ℕ;  a : i < 6;  j : ℕ;  b : j < 6
  --> ⊢ ∑ i_1 ∈ range (nM + sz i j), ∑ i_2 ∈ range (nM + sz j i), gAll i j i_1 i_2 * g2 Ψ (idx i i_1) (idx j i_2) i j = ∑ x ∈ range nPc, ∑ m ∈ range (gN x i j), ∑ n ∈ range (gN x j i), gV x i j m n * g2 Ψ (loc i + m) (loc j + n) i j - ∑ p ∈ range nM, ∑ q ∈ range nM, rR i j p q * g2 Ψ p q i j
  simp only [sum_range_add, sum_add_distrib]
  --> ⊢ ∑ x ∈ range nM, ∑ i_1 ∈ range nM, gAll i j x i_1 * g2 Ψ (idx i x) (idx j i_1) i j + ∑ x ∈ range (sz i j), ∑ i_1 ∈ range nM, gAll i j (nM + x) i_1 * g2 Ψ (idx i (nM + x)) (idx j i_1) i j + (∑ x ∈ range nM, ∑ x_1 ∈ range (sz j i), gAll i j x (nM + x_1) * g2 Ψ (idx i x) (idx j (nM + x_1)) i j + ∑ x ∈ range (sz i j), ∑ x_1 ∈ range (sz j i), gAll i j (nM + x) (nM + x_1) * g2 Ψ (idx i (nM + x)) (idx j (nM + x_1)) i j) = …
  rw [sub_eq_neg_add]; refine congrArg₂ _ (Eq.trans (congrArg₂ _ ?_ ?_) (add_zero _)) (Eq.trans (congrArg₂ _ ?_ ?_) (zero_add _))
  --> ⊢ ∑ x ∈ range nM, ∑ i_1 ∈ range nM, gAll i j x i_1 * g2 Ψ (idx i x) (idx j i_1) i j = -∑ p ∈ range nM, ∑ q ∈ range nM, rR i j p q * g2 Ψ p q i j
  · simp only [← sum_neg_distrib]; /-> ⊢ … = ∑ x ∈ range nM, ∑ x_1 ∈ range nM, -(rR i j x x_1 * g2 Ψ x x_1 i j) -/ exact scg fun p c => scg fun q d => by simp [gAll, idx, c, d]
  --> ⊢ ∑ x ∈ range (sz i j), ∑ i_1 ∈ range nM, gAll i j (nM + x) i_1 * g2 Ψ (idx i (nM + x)) (idx j i_1) i j = 0
  · exact sum_eq_zero fun p c => sum_eq_zero fun q d => by simp [gAll, mem_range.1 d]
  --> ⊢ ∑ x ∈ range nM, ∑ x_1 ∈ range (sz j i), gAll i j x (nM + x_1) * g2 Ψ (idx i x) (idx j (nM + x_1)) i j = 0
  · exact sum_eq_zero fun p c => sum_eq_zero fun q d => by simp [gAll, mem_range.1 c]
  --> ⊢ ∑ x ∈ range (sz i j), ∑ x_1 ∈ range (sz j i), gAll i j (nM + x) (nM + x_1) * g2 Ψ (idx i (nM + x)) (idx j (nM + x_1)) i j = ∑ x ∈ range nPc, ∑ m ∈ range (gN x i j), ∑ n ∈ range (gN x j i), gV x i j m n * g2 Ψ (loc i + m) (loc j + n) i j
  simp only [gAll, idx, add_lt_iff_neg_left, Nat.not_lt_zero, if_false, Nat.add_sub_cancel_left, gSum, sum_mul, sum_comm (t := range nPc)]
  --> ⊢ ∑ y ∈ range nPc, ∑ x ∈ range (sz i j), ∑ x_1 ∈ range (sz j i), (if x < gN y i j ∧ x_1 < gN y j i then gV y i j x x_1 else 0) * g2 Ψ (loc i + x) (loc j + x_1) i j = …
  refine scg fun k c => ?_
  --> k : ℕ;  c : k < nPc
  --> ⊢ ∑ x ∈ range (sz i j), ∑ x_1 ∈ range (sz j i), (if x < gN k i j ∧ x_1 < gN k j i then gV k i j x x_1 else 0) * g2 Ψ (loc i + x) (loc j + x_1) i j = ∑ m ∈ range (gN k i j), ∑ n ∈ range (gN k j i), gV k i j m n * g2 Ψ (loc i + m) (loc j + n) i j
  simp only [ite_mul, zero_mul, ite_and, sum_ite_irrel, sum_const_zero, sum_lt ((F.1 i a j b).2 k c), sum_lt ((F.1 j b i a).2 k c)]
end Q
end

noncomputable section
namespace Q
open MeasureTheory Finset Numerics

lemma hk_anti {s x y : ℝ} (h : 0 < s) (k : x ≤ y) : hk s y ≤ hk s x := by unfold hk; gcongr
lemma wC_pos (w) : 0 < wC w := pos_pos _
lemma wS_pos (w) : 0 < wS w := pos_pos _
lemma cS_pos (k n) : 0 < cS k n := pos_pos _
lemma uS_pos (k) : 0 < uS k := pos_pos _
lemma qS_nn (q) : 0 ≤ qS q := by have := pos_pos (qS0 q); unfold qS; /-> this : 0 < pos (qS0 q)  ⊢ 0 ≤ if q = 0 then 0 else pos (qS0 q) -/ positivity
lemma grid_nn (i) : 0 ≤ grid i := by unfold grid; split_ifs; /-> h✝ : i = 0  ⊢ 0 ≤ 0 -/ exacts [le_rfl, (pos_pos _).le]
lemma grid_cases {r : ℝ} (h : 0 ≤ r) : gmax ≤ r ∨ ∃ i < nGrid, grid i ≤ r ∧ r ≤ grid (i + 1) := by
  unfold gmax
  --> ⊢ grid nGrid ≤ r ∨ ∃ i < nGrid, grid i ≤ r ∧ r ≤ grid (i + 1)
  induction nGrid with
  --> ⊢ grid 0 ≤ r ∨ ∃ i < 0, grid i ≤ r ∧ r ≤ grid (i + 1)
  | zero => left; /-> ⊢ grid 0 ≤ r -/ simpa [grid]
  | succ n ih =>
    --> n : ℕ;  ih : grid n ≤ r ∨ ∃ i < n, grid i ≤ r ∧ r ≤ grid (i + 1)
    --> ⊢ grid (n + 1) ≤ r ∨ ∃ i < n + 1, grid i ≤ r ∧ r ≤ grid (i + 1)
    rcases ih with a | ⟨i, a, b⟩
    --> a : grid n ≤ r
    · exact (le_total _ _).imp_right fun b => ⟨n, by omega, a, b⟩
    --> i : ℕ;  a : i < n;  b : grid i ≤ r ∧ r ≤ grid (i + 1)
    · exact .inr ⟨i, by omega, b⟩
def Ua (a : ℕ) (x : Space) : ℝ := lowU a (d2 x (RN a)) (d2 x (RN a))
lemma Ua_bd (a) : Dm (fun _ => 1) (Ua a) := by
  unfold Ua; simp only [lowU, ite_self]
  --> ⊢ Dm (fun x => 1) fun x => (∑ x_1 ∈ range nU, if uA x_1 = a then uC x_1 * nhk (uS x_1) (d2 x (RN a)) else 0) + ∑ w ∈ range nW, wC w * cQ nJ a * nhk (wS w + cS nJ a) (d2 x (RN a)) + uD a
  refine ((Dm.sum _ fun k _ => ?_).add (Dm.sum _ fun w _ => (H_dm (add_pos (wS_pos w) (cS_pos _ _)) _).bi.1.smul _)).add (Dm.const _)
  --> k : ℕ;  x✝ : k ∈ range nU
  --> ⊢ Dm (fun x => 1) fun x => if uA k = a then uC k * nhk (uS k) (d2 x (RN a)) else 0
  split_ifs; /-> h✝ : uA k = a  ⊢ Dm (fun x => 1) fun x => uC k * nhk (uS k) (d2 x (RN a)) -/ exacts [(H_dm (uS_pos k) _).bi.1.smul _, Dm.zero]
lemma Ua_le (F : FRad) (a) (ha : a < 6) (x) : (nZ a * (1 / ‖x - RN a‖) - Ua a x) * d2 x (RN a) ≤ uE a := by
  obtain ⟨e, q, A, B⟩ := F.2.2.1 a ha
  --> e : 0 ≤ uE a;  q : 0 ≤ cQ nJ a;  A : ∀ i < nGrid, radU a (grid i) (grid (i + 1)) ≤ uE a
  --> B : nZ a / gmax ≤ ∑ k ∈ range nU, min (uC k) 0 * nhk (uS k) (gmax * gmax) + uD a
  have g := F.2.1
  --> g : 0 < gmax
  rw [Ua, d2_eq, pow_two]; have r0 := norm_nonneg (x - RN a); generalize ‖x - RN a‖ = r at *
  --> r : ℝ;  r0 : 0 ≤ r  ⊢ (nZ a * (1 / r) - lowU a (r * r) (r * r)) * (r * r) ≤ uE a
  rcases r0.eq_or_lt with rfl | r1
  --> r0 : 0 ≤ 0  ⊢ (nZ a * (1 / 0) - lowU a (0 * 0) (0 * 0)) * (0 * 0) ≤ uE a
  · simpa
  --> r1 : 0 < r
  rcases grid_cases r0 with h | ⟨i, hi, l, u⟩
  --> h : gmax ≤ r
  · refine (mul_nonpos_of_nonpos_of_nonneg (sub_nonpos.2 (le_trans ?_ (B.trans ?_))) (by positivity)).trans e
    --> ⊢ nZ a * (1 / r) ≤ nZ a / gmax
    · rw [mul_one_div]; gcongr; unfold nZ; /-> ⊢ 0 ≤ if a < 4 then 3 else 1 -/ positivity
    --> ⊢ ∑ k ∈ range nU, min (uC k) 0 * nhk (uS k) (gmax * gmax) + uD a ≤ lowU a (r * r) (r * r)
    simp only [lowU, ite_self, nhk_eq]
    --> ⊢ ∑ k ∈ range nU, min (uC k) 0 * hk (uS k) (gmax * gmax) + uD a ≤ (∑ x ∈ range nU, if uA x = a then uC x * hk (uS x) (r * r) else 0) + ∑ w ∈ range nW, wC w * cQ nJ a * hk (wS w + cS nJ a) (r * r) + uD a
    refine add_le_add (le_add_of_le_of_nonneg (sle fun k _ => ?_) (sum_nonneg fun w _ => mul_nonneg (mul_nonneg (wC_pos w).le q) (hk_pos (add_pos (wS_pos w) (cS_pos _ _)) _).le)) le_rfl
    --> k : ℕ;  x✝ : k < nU
    --> ⊢ min (uC k) 0 * hk (uS k) (gmax * gmax) ≤ if uA k = a then uC k * hk (uS k) (r * r) else 0
    split_ifs
    --> h✝ : uA k = a  ⊢ min (uC k) 0 * hk (uS k) (gmax * gmax) ≤ uC k * hk (uS k) (r * r)
    · exact (mul_le_mul_of_nonpos_left (hk_anti (uS_pos k) (mul_self_le_mul_self g.le h)) (min_le_right _ _)).trans (mul_le_mul_of_nonneg_right (min_le_left _ _) (hk_pos (uS_pos k) _).le)
    --> h✝ : ¬uA k = a  ⊢ min (uC k) 0 * hk (uS k) (gmax * gmax) ≤ 0
    · exact mul_nonpos_of_nonpos_of_nonneg (min_le_right _ _) (hk_pos (uS_pos k) _).le
  --> i : ℕ;  hi : i < nGrid;  l : grid i ≤ r;  u : r ≤ grid (i + 1)
  have L : lowU a (grid i * grid i) (grid (i + 1) * grid (i + 1)) ≤ lowU a (r * r) (r * r) := by
    simp only [lowU, ite_self, nhk_eq]
    --> ⊢ (∑ k ∈ range nU, if uA k = a then uC k * hk (uS k) (if 0 ≤ uC k then grid (i + 1) * grid (i + 1) else grid i * grid i) else 0) + ∑ w ∈ range nW, wC w * cQ nJ a * hk (wS w + cS nJ a) (grid (i + 1) * grid (i + 1)) + uD a ≤ (∑ x ∈ range nU, if uA x = a then uC x * hk (uS x) (r * r) else 0) + ∑ w ∈ range nW, wC w * cQ nJ a * hk (wS w + cS nJ a) (r * r) + uD a
    refine add_le_add (add_le_add (sle fun k _ => ?_) (sle fun w _ => mul_le_mul_of_nonneg_left (hk_anti (add_pos (wS_pos w) (cS_pos _ _)) (mul_self_le_mul_self r0 u)) (mul_nonneg (wC_pos w).le q))) le_rfl
    --> k : ℕ;  x✝ : k < nU  ⊢ (if uA k = a then … else 0) ≤ if uA k = a then uC k * hk (uS k) (r * r) else 0
    split_ifs with _ c
    --> _ : uA k = a;  c : 0 ≤ uC k
    --> ⊢ uC k * hk (uS k) (grid (i + 1) * grid (i + 1)) ≤ uC k * hk (uS k) (r * r)
    · exact mul_le_mul_of_nonneg_left (hk_anti (uS_pos k) (mul_self_le_mul_self r0 u)) c
    --> _ : uA k = a;  c : ¬0 ≤ uC k  ⊢ uC k * hk (uS k) (grid i * grid i) ≤ uC k * hk (uS k) (r * r)
    · exact mul_le_mul_of_nonpos_left (hk_anti (uS_pos k) (mul_self_le_mul_self (grid_nn i) l)) (not_le.1 c).le
    --> _ : ¬uA k = a  ⊢ 0 ≤ 0
    · rfl
  have A := A i hi
  --> A : radU a (grid i) (grid (i + 1)) ≤ uE a
  simp only [radU] at A
  --> A : grid (i + 1) * (nZ a - min (lowU a (grid i * grid i) (grid (i + 1) * grid (i + 1)) * grid i) (lowU a (grid i * grid i) (grid (i + 1) * grid (i + 1)) * grid (i + 1))) ≤ uE a
  generalize lowU a (grid i * grid i) (grid (i + 1) * grid (i + 1)) = K at *
  --> K : ℝ;  L : K ≤ lowU a (r * r) (r * r)
  --> A : grid (i + 1) * (nZ a - min (K * grid i) (K * grid (i + 1))) ≤ uE a
  have m : min (K * grid i) (K * grid (i + 1)) ≤ K * r := by
    rcases le_total 0 K with c | c
    --> c : 0 ≤ K
    · exact min_le_of_left_le (by gcongr)
    --> c : K ≤ 0
    · exact min_le_of_right_le (mul_le_mul_of_nonpos_left u c)
  generalize min (K * grid i) (K * grid (i + 1)) = w at *
  --> w : ℝ;  A : grid (i + 1) * (nZ a - w) ≤ uE a;  m : w ≤ K * r
  rw [show (nZ a * (1 / r) - lowU a (r * r) (r * r)) * (r * r) = r * (nZ a - lowU a (r * r) (r * r) * r) by generalize lowU _ _ _ = t; /-> t : ℝ  ⊢ (nZ a * (1 / r) - t) * (r * r) = r * (nZ a - t * r) -/ field_simp]
  --> ⊢ r * (nZ a - lowU a (r * r) (r * r) * r) ≤ uE a
  refine le_trans (b := r * (nZ a - w)) (by gcongr; exact m.trans (by gcongr)) ?_
  --> ⊢ r * (nZ a - w) ≤ uE a
  rcases le_total 0 (nZ a - w) with c | c
  --> c : 0 ≤ nZ a - w
  · exact le_trans (by gcongr) A
  --> c : nZ a - w ≤ 0
  · exact (mul_nonpos_of_nonneg_of_nonpos r0 c).trans e
lemma pairV_le (F : FRad) {x y : Space} (h : x ≠ y) : pairV (d2 x y) - dV ≤ 1 / ‖x - y‖ := by
  obtain ⟨_, g, _, A, B, _⟩ := F
  --> left✝¹ : ∀ k < nU, uA k < 6;  g : 0 < gmax
  --> left✝ : ∀ a < 6, 0 ≤ uE a ∧ 0 ≤ cQ nJ a ∧ (∀ i < nGrid, radU a (grid i) (grid (i + 1)) ≤ uE a) ∧ nZ a / gmax ≤ ∑ k ∈ range nU, min (uC k) 0 * nhk (uS k) (gmax * gmax) + uD a
  --> A : ∀ i < nGrid, grid (i + 1) * (pairV (grid i * grid i) - dV) ≤ 1;  B : pairV (gmax * gmax) ≤ dV
  --> right✝ : lam ≤ tau ∧ 1 ≤ ((tau - lam) * (gmax * gmax) / 2 + kG) * qC 0 ∧ ∀ i < nGrid, 1 ≤ ((tau - lam) * (grid i * grid i) / 2 + kG) * ∑ q ∈ range (nQ + 1), qC q * Real.exp (-qS q * (grid (i + 1) * grid (i + 1)) / 4)
  have m {a b : ℝ} (p : 0 ≤ a) (h : a ≤ b) : pairV (b * b) ≤ pairV (a * a) := by
    refine add_le_add (sle fun w _ => mul_le_mul_of_nonneg_left (hk_anti (wS_pos w) (mul_self_le_mul_self p h)) (wC_pos w).le) (sle fun k _ => ?_)
    --> k : ℕ;  x✝ : k < nPc
    --> ⊢ 1 / (pc k 0 + pc k 1 * (b * b) + pc k 2 * (b * b * (b * b))) ≤ 1 / (pc k 0 + pc k 1 * (a * a) + pc k 2 * (a * a * (a * a)))
    have q (j) : 0 < pc k j := pos_pos _
    have := q 0; have := q 1; have := q 2; have := p.trans h; /-> this✝² : 0 < pc k 0;  this✝¹ : 0 < pc k 1;  this✝ : 0 < pc k 2;  this : 0 ≤ b -/ gcongr
  have r0 := norm_pos_iff.2 (sub_ne_zero.2 h)
  --> r0 : 0 < ‖x - y‖
  rw [d2_eq, pow_two]; generalize ‖x - y‖ = r at *
  --> r : ℝ;  r0 : 0 < r  ⊢ pairV (r * r) - dV ≤ 1 / r
  rcases le_total (pairV (r * r) - dV) 0 with c | c
  --> c : pairV (r * r) - dV ≤ 0
  · exact c.trans (by positivity)
  --> c : 0 ≤ pairV (r * r) - dV
  rcases grid_cases r0.le with h | ⟨i, hi, l, u⟩
  --> h : gmax ≤ r
  · linarith [m g.le h, one_div_pos.2 r0]
  --> i : ℕ;  hi : i < nGrid;  l : grid i ≤ r;  u : r ≤ grid (i + 1)
  · rw [le_div_iff₀' r0]; /-> ⊢ r * (pairV (r * r) - dV) ≤ 1 -/ exact (mul_le_mul u (by linarith [m (grid_nn i) l]) c (grid_nn _)).trans (A i hi)
lemma kern_le (F : FRad) (y : ℝ) (h : 0 ≤ y) : 1 ≤ ((tau - lam) * y / 2 + kG) * ∑ k ∈ range (nQ + 1), qC k * Real.exp (-qS k * y / 4) := by
  obtain ⟨_, g, _, _, _, t, B, A⟩ := F
  --> left✝³ : ∀ k < nU, uA k < 6;  g : 0 < gmax
  --> left✝² : ∀ a < 6, 0 ≤ uE a ∧ 0 ≤ cQ nJ a ∧ (∀ i < nGrid, radU a (grid i) (grid (i + 1)) ≤ uE a) ∧ nZ a / gmax ≤ ∑ k ∈ range nU, min (uC k) 0 * nhk (uS k) (gmax * gmax) + uD a
  --> left✝¹ : ∀ i < nGrid, grid (i + 1) * (pairV (grid i * grid i) - dV) ≤ 1
  --> left✝ : pairV (gmax * gmax) ≤ dV;  t : lam ≤ tau
  --> B : 1 ≤ ((tau - lam) * (gmax * gmax) / 2 + kG) * qC 0
  --> A : ∀ i < nGrid, 1 ≤ ((tau - lam) * (grid i * grid i) / 2 + kG) * ∑ q ∈ range (nQ + 1), qC q * Real.exp (-qS q * (grid (i + 1) * grid (i + 1)) / 4)
  have t := sub_nonneg.2 t
  --> t : 0 ≤ tau - lam
  have k : 0 < kG := pos_pos _
  have q (j) : 0 < qC j := pos_pos _
  rw [← Real.mul_self_sqrt h]; have r0 := Real.sqrt_nonneg y; generalize √y = r at *
  --> r : ℝ;  r0 : 0 ≤ r
  --> ⊢ 1 ≤ ((tau - lam) * (r * r) / 2 + kG) * ∑ k ∈ range (nQ + 1), qC k * Real.exp (-qS k * (r * r) / 4)
  rcases grid_cases r0 with h | ⟨i, hi, l, u⟩
  --> h : gmax ≤ r
  · refine B.trans (mul_le_mul (by gcongr) ?_ (q 0).le (by positivity))
    --> ⊢ qC 0 ≤ ∑ k ∈ range (nQ + 1), qC k * Real.exp (-qS k * (r * r) / 4)
    refine le_trans (by simp [qS]) (single_le_sum (a := 0) (fun j _ => mul_nonneg (q j).le (Real.exp_pos _).le) (by simp))
  --> i : ℕ;  hi : i < nGrid;  l : grid i ≤ r;  u : r ≤ grid (i + 1)
  · have := grid_nn i; have := grid_nn (i + 1)
    --> this✝ : 0 ≤ grid i;  this : 0 ≤ grid (i + 1)
    refine (A i hi).trans (mul_le_mul (by gcongr) (sle fun j _ => ?_) (sum_nonneg fun j _ => mul_nonneg (q j).le (Real.exp_pos _).le) (by positivity))
    --> j : ℕ;  x✝ : j < nQ + 1
    --> ⊢ qC j * Real.exp (-qS j * (grid (i + 1) * grid (i + 1)) / 4) ≤ qC j * Real.exp (-qS j * (r * r) / 4)
    have := q j; have := qS_nn j; simp only [neg_mul]; /-> this✝ : 0 < qC j;  this : 0 ≤ qS j  ⊢ qC j * Real.exp (-(qS j * (grid (i + 1) * grid (i + 1))) / 4) ≤ qC j * Real.exp (-(qS j * (r * r)) / 4) -/ gcongr
def Wf (x y : Space) : ℝ := ∑ w ∈ range nW, wC w * hk (wS w) (d2 x y)
lemma Wf_bd : Dm (fun _ => 1) fun p : Space × Space => Wf p.1 p.2 := Dm.sum _ fun w _ => Dm.smul
  ⟨by unfold hk d2; fun_prop, hk (wS w) 0, (hk_pos (wS_pos w) _).le, fun p => by rw [abs_of_pos (hk_pos (wS_pos w) _), mul_one]; exact hk_anti (wS_pos w) (d2_nn _ _)⟩ _
def fJ (k : ℕ) : TF := ⟨fun x => ∑ n ∈ range (cN k), ∑ w ∈ range nW, wC w * cQ k n * H (wS w + cS k n) (pt (cX k n)) x,
  Dm.sum _ fun n _ => Dm.sum _ fun w _ => (H_dm (add_pos (wS_pos w) (cS_pos k n)) _).smul _⟩
def Uf : Space → ℝ := lin nU uC fun k => H (uS k) (pt (oX 0 k))
lemma Uf_dm : Dm wt Uf := lin_dm fun k => H_dm (uS_pos k) _
lemma Ua_sum (F : FRad) (x) : ∑ a ∈ range 6, Ua a x = Uf x + (fJ nJ).f x + ∑ a ∈ range 6, uD a := by
  simp only [Ua, lowU, ite_self, sum_add_distrib]; congr 2
  --> ⊢ (∑ x_1 ∈ range 6, ∑ x_2 ∈ range nU, if uA x_2 = x_1 then uC x_2 * nhk (uS x_2) (d2 x (RN x_1)) else 0) = Uf x
  · rw [sum_comm]; refine scg fun k h => ?_
    --> k : ℕ;  h : k < nU
    --> ⊢ (∑ x_1 ∈ range 6, if uA k = x_1 then uC k * nhk (uS k) (d2 x (RN x_1)) else 0) = uC k * (fun k => H (uS k) (pt (oX 0 k))) k x
    rw [sum_ite_eq, if_pos (mem_range.2 (F.1 k h))]; /-> ⊢ uC k * nhk (uS k) (d2 x (RN (uA k))) = uC k * (fun k => H (uS k) (pt (oX 0 k))) k x -/ rfl
  --> ⊢ ∑ x_1 ∈ range 6, ∑ w ∈ range nW, wC w * cQ nJ x_1 * nhk (wS w + cS nJ x_1) (d2 x (RN x_1)) = (fJ nJ).f x
  · simp only [fJ, cN, if_true, show ∀ n, cX nJ n = nX n from fun n => by ext; simp [cX]]; /-> ⊢ … = ∑ x_1 ∈ range 6, ∑ x_2 ∈ range nW, wC x_2 * cQ nJ x_1 * H (wS x_2 + cS nJ x_1) (pt (nX x_1)) x -/ rfl
lemma W_nn {m} (x : Fin m → Space) (t : ℝ) (n) (z : ℕ → ℝ) : 0 ≤ (∑ i, ∑ j, Wf (x i) (x j)) * t ^ 2 + 2 * ∑ k ∈ range n, (∑ j, (fJ k).f (x j)) * t * z k + ∑ k ∈ range n, ∑ l ∈ range n, WJ k l * (z k * z l) := by
  have h (w) : 0 < wS w / 2 := half_pos (wS_pos w)
  have p (w k n) := add_pos (h w) (cS_pos k n)
  --> p : ∀ (w k n : ℕ), 0 < wS w / 2 + cS k n
  have A (w) := (HI.sum univ fun i _ => HI.sum univ fun j _ => H_two (h w) (h w) (x i) (x j)).smul (t ^ 2)
  --> A : ∀ (w : ℕ), HI (fun x_1 => t ^ 2 * ∑ i, ∑ i_1, H (wS w / 2) (x i) x_1 * H (wS w / 2) (x i_1) x_1) (t ^ 2 * ∑ i, ∑ i_1, hk (wS w / 2 + wS w / 2) (d2 (x i) (x i_1)))
  have B (w) := (HI.sum (range n) fun k _ => HI.sum univ fun j _ => HI.sum (range (cN k)) fun a _ => (H_two (h w) (p w k a) (x j) (pt (cX k a))).smul (z k * cQ k a)).smul (2 * t)
  --> B : ∀ (w : ℕ), HI (fun x_1 => 2 * t * ∑ i ∈ range n, ∑ i_1, ∑ i_2 ∈ range (cN i), z i * cQ i i_2 * (H (wS w / 2) (x i_1) x_1 * H (wS w / 2 + cS i i_2) (pt (cX i i_2)) x_1)) (2 * t * ∑ i ∈ range n, ∑ i_1, ∑ i_2 ∈ range (cN i), z i * cQ i i_2 * hk (wS w / 2 + (wS w / 2 + cS i i_2)) (d2 (x i_1) (pt (cX i i_2))))
  have C (w) := HI.sum (range n) fun k _ => HI.sum (range n) fun l _ => HI.sum (range (cN k)) fun a _ => HI.sum (range (cN l)) fun b _ =>
    (H_two (p w k a) (p w l b) (pt (cX k a)) (pt (cX l b))).smul (z k * cQ k a * (z l * cQ l b))
  refine (sum_nonneg (s := range nW) fun w _ => mul_nonneg (wC_pos w).le ((((A w).add (B w)).add (C w)).nn fun y => ?_)).trans (le_of_eq ?_)
  --> w : ℕ;  x✝ : w ∈ range nW;  y : Space  ⊢ (long)
  · refine (sq_nonneg (t * ∑ i, H (wS w / 2) (x i) y + ∑ k ∈ range n, ∑ a ∈ range (cN k), z k * cQ k a * H (wS w / 2 + cS k a) (pt (cX k a)) y)).trans (le_of_eq ?_)
    rw [add_sq]; refine congrArg₂ _ (congrArg₂ _ ?_ ?_) ?_
    --> ⊢ (t * ∑ i, H (wS w / 2) (x i) y) ^ 2 = t ^ 2 * ∑ i, ∑ i_1, H (wS w / 2) (x i) y * H (wS w / 2) (x i_1) y
    · rw [mul_pow, pow_two (∑ i, _), sum_mul_sum]
    --> ⊢ 2 * (t * ∑ i, H (wS w / 2) (x i) y) * ∑ k ∈ range n, ∑ a ∈ range (cN k), z k * cQ k a * H (wS w / 2 + cS k a) (pt (cX k a)) y = 2 * t * ∑ i ∈ range n, ∑ i_1, ∑ i_2 ∈ range (cN i), z i * cQ i i_2 * (H (wS w / 2) (x i_1) y * H (wS w / 2 + cS i i_2) (pt (cX i i_2)) y)
    · rw [← mul_assoc, mul_assoc (2 * t), mul_sum (range n)]; simp only [sum_mul_sum]; congr! 4; /-> a✝² : x✝² ∈ range n;  x✝¹ : Fin m;  a✝¹ : x✝¹ ∈ univ;  a✝ : x✝ ∈ range (cN x✝²)  ⊢ H (wS w / 2) (x x✝¹) y * (z x✝² * cQ x✝² x✝ * H (wS w / 2 + cS x✝² x✝) (pt (cX x✝² x✝)) y) = z x✝² * cQ x✝² x✝ * (H (wS w / 2) (x x✝¹) y * H (wS w / 2 + cS x✝² x✝) (pt (cX x✝² x✝)) y) -/ ring
    --> ⊢ (∑ k ∈ range n, ∑ a ∈ range (cN k), z k * cQ k a * H (wS w / 2 + cS k a) (pt (cX k a)) y) ^ 2 = ∑ i ∈ range n, ∑ i_1 ∈ range n, ∑ i_2 ∈ range (cN i), ∑ i_3 ∈ range (cN i_1), z i * cQ i i_2 * (z i_1 * cQ i_1 i_3) * (H (wS w / 2 + cS i i_2) (pt (cX i i_2)) y * H (wS w / 2 + cS i_1 i_3) (pt (cX i_1 i_3)) y)
    · rw [pow_two]; simp only [sum_mul_sum]; congr! 4; /-> a✝³ : x✝³ ∈ range n;  a✝² : x✝² ∈ range n;  a✝¹ : x✝¹ ∈ range (cN x✝³);  a✝ : x✝ ∈ range (cN x✝²)  ⊢ z x✝³ * cQ x✝³ x✝¹ * H (wS w / 2 + cS x✝³ x✝¹) (pt (cX x✝³ x✝¹)) y * (z x✝² * cQ x✝² x✝ * H (wS w / 2 + cS x✝² x✝) (pt (cX x✝² x✝)) y) = z x✝³ * cQ x✝³ x✝¹ * (z x✝² * cQ x✝² x✝) * (H (wS w / 2 + cS x✝³ x✝¹) (pt (cX x✝³ x✝¹)) y * H (wS w / 2 + cS x✝² x✝) (pt (cX x✝² x✝)) y) -/ ring
  simp only [mul_add, sum_add_distrib]; refine congrArg₂ _ (congrArg₂ _ ?_ ?_) ?_
  --> ⊢ ∑ x_1 ∈ range nW, wC x_1 * (t ^ 2 * ∑ i, ∑ i_1, hk (wS x_1 / 2 + wS x_1 / 2) (d2 (x i) (x i_1))) = (∑ i, ∑ j, Wf (x i) (x j)) * t ^ 2
  · simp only [Wf, mul_sum, sum_mul, sum_comm (s := range nW), add_halves]; congr! 3; /-> x✝² : Fin m;  a✝² : x✝² ∈ univ;  x✝¹ : Fin m;  a✝¹ : x✝¹ ∈ univ;  a✝ : x✝ ∈ range nW  ⊢ wC x✝ * (t ^ 2 * hk (wS x✝) (d2 (x x✝²) (x x✝¹))) = wC x✝ * hk (wS x✝) (d2 (x x✝²) (x x✝¹)) * t ^ 2 -/ ring
  --> ⊢ ∑ x_1 ∈ range nW, wC x_1 * (2 * t * ∑ i ∈ range n, ∑ i_1, ∑ i_2 ∈ range (cN i), z i * cQ i i_2 * hk (wS x_1 / 2 + (wS x_1 / 2 + cS i i_2)) (d2 (x i_1) (pt (cX i i_2)))) = …
  · simp only [fJ, mul_sum, sum_mul, sum_comm (s := range nW), ← add_assoc, add_halves, H]; congr! 4; /-> a✝³ : x✝³ ∈ range n;  x✝² : Fin m;  a✝² : x✝² ∈ univ;  a✝¹ : x✝¹ ∈ range (cN x✝³);  a✝ : x✝ ∈ range nW  ⊢ wC x✝ * (2 * t * (z x✝³ * cQ x✝³ x✝¹ * hk (wS x✝ + cS x✝³ x✝¹) (d2 (x x✝²) (pt (cX x✝³ x✝¹))))) = 2 * (wC x✝ * cQ x✝³ x✝¹ * hk (wS x✝ + cS x✝³ x✝¹) (d2 (x x✝²) (pt (cX x✝³ x✝¹))) * t * z x✝³) -/ ring
  --> ⊢ ∑ x ∈ range nW, wC x * ∑ i ∈ range n, ∑ i_1 ∈ range n, ∑ i_2 ∈ range (cN i), ∑ i_3 ∈ range (cN i_1), z i * cQ i i_2 * (z i_1 * cQ i_1 i_3) * hk (wS x / 2 + cS i i_2 + (wS x / 2 + cS i_1 i_3)) (d2 (pt (cX i i_2)) (pt (cX i_1 i_3))) = …
  · simp only [WJ, mul_sum, sum_mul, sum_comm (s := range nW), d2_pt, nhk_eq, show ∀ a b c : ℝ, a / 2 + b + (a / 2 + c) = a + b + c from fun _ _ _ => by ring]; congr! 5; ring
lemma WJ_comm (k l) : WJ k l = WJ l k := scg fun w _ => by
  --> ⊢ wC w * ∑ n ∈ range (cN k), ∑ m ∈ range (cN l), cQ k n * cQ l m * nhk (wS w + cS k n + cS l m) (sq3 (cX k n 0 - cX l m 0) (cX k n 1 - cX l m 1) (cX k n 2 - cX l m 2)) = wC w * ∑ n ∈ range (cN l), ∑ m ∈ range (cN k), cQ l n * cQ k m * nhk (wS w + cS l n + cS k m) (sq3 (cX l n 0 - cX k m 0) (cX l n 1 - cX k m 1) (cX l n 2 - cX k m 2))
  rw [sum_comm]; congr! 3 with a _ b; /-> a : ℕ;  a✝¹ : a ∈ range (cN l);  b : ℕ;  a✝ : b ∈ range (cN k)  ⊢ cQ k b * cQ l a * nhk (wS w + cS k b + cS l a) (sq3 (cX k b 0 - cX l a 0) (cX k b 1 - cX l a 1) (cX k b 2 - cX l a 2)) = cQ l a * cQ k b * nhk (wS w + cS l a + cS k b) (sq3 (cX l a 0 - cX k b 0) (cX l a 1 - cX k b 1) (cX l a 2 - cX k b 2)) -/ rw [← d2_pt, ← d2_pt, d2_comm, add_right_comm, mul_comm (cQ _ _)]

def bl (i : ℕ) (d : Fin 3) : ℝ := bL i d
def bh (i : ℕ) (d : Fin 3) : ℝ := bH i d
def Uo (c : ℕ) : Space → ℝ := lin (oN c) (oC c) fun k => H (oS c k) (pt (oX c k))
lemma oS_pos (c k) : 0 < oS c k := by unfold oS; split_ifs; /-> h✝ : c = 0  ⊢ 0 < uS k -/ exacts [uS_pos _, add_pos (wS_pos _) (cS_pos _ _)]
lemma sS_pos (c k l) : 0 < sS c k l := by have := oS_pos c k; have := oS_pos c l; unfold sS; /-> this✝ : 0 < oS c k;  this : 0 < oS c l  ⊢ 0 < oS c k * oS c l / (oS c k + oS c l) -/ positivity
lemma Uo_zero (x) : Uo 0 x = -Uf x := by simp [Uo, Uf, lin, oN, oC, oS]
lemma Uo_sq (c x) : Uo c x ^ 2 = ∑ k ∈ range (oN c), ∑ l ∈ range (k + 1), sC c k l * H (sS c k l) (pt (sX c k l)) x := by
  rw [pow_two, Uo, lin, sum_mul_sum, sum_tri _ fun _ _ _ _ => mul_comm _ _]
  --> ⊢ ∑ i ∈ range (oN c), ∑ j ∈ range (i + 1), tri i j * (oC c i * H (oS c i) (pt (oX c i)) x * (oC c j * H (oS c j) (pt (oX c j)) x)) = …
  refine scg fun k _ => scg fun l _ => ?_
  --> k : ℕ;  x✝¹ : k < oN c;  l : ℕ;  x✝ : l < k + 1
  --> ⊢ tri k l * (oC c k * H (oS c k) (pt (oX c k)) x * (oC c l * H (oS c l) (pt (oX c l)) x)) = …
  rw [mul_mul_mul_comm, H_mul (oS_pos c k) (oS_pos c l), d2_pt, ← mul_assoc, ← mul_assoc]; /-> ⊢ tri k l * (oC c k * oC c l) * hk (oS c k + oS c l) (sq3 (oX c k 0 - oX c l 0) (oX c k 1 - oX c l 1) (oX c k 2 - oX c l 2)) * H (oS c k * oS c l / (oS c k + oS c l)) (mid (oS c k) (oS c l) (pt (oX c k)) (pt (oX c l))) x = … -/ rfl
theorem tree (F : FTree) {f} (h : Nice f) : (∫ x, Uf x * f x ^ 2) - kP * ip f f - lam * TT f f ≤ ∑ c ∈ range nC, cU c * ip (bx (bl (cNd c)) (bh (cNd c))) f ^ 2 := by
  obtain ⟨n0, b0, e0, _, ro, out, lu, nd⟩ := F
  --> n0 : 0 < nN;  b0 : ndB 0 = 0;  e0 : ndE 0 = nC;  left✝ : ∀ c < nC, cNd c < nN
  --> ro : ∀ k < nU, ∀ d < 3, bL 0 d + 240 ≤ oX 0 k d ∧ oX 0 k d + 240 ≤ bH 0 d
  --> out : ∑ k ∈ range nU, max (uC k) 0 * nhk (uS k) 57600 ≤ kP;  lu : ∀ i < nN, ∀ d < 3, bL i d < bH i d
  have lu {i} (a : i < nN) (d : Fin 3) : bl i d < bh i d := lu i a d d.2
  let G (x) := (Uf x - kP) * f x ^ 2 - lam * gr f x
  have l0 : 0 < lam := pos_pos _
  have I (i) : HI (fun x => bx (bl i) (bh i) x * G x) _ := HI.of (((bx_bd _ _).bmul (((Uf_dm.bi.1.sub (Dm.const kP)).bmul h.sq).sub (h.grd.smul lam))).int wt_int)
  --> I : ∀ (i : ℕ), HI (fun x => bx (bl i) (bh i) x * G x) (∫ (x : Space), bx (bl i) (bh i) x * G x)
  have np {x} (a : Uf x - kP ≤ 0) : G x ≤ 0 := sub_nonpos.2 ((mul_nonpos_of_nonpos_of_nonneg a (sq_nonneg _)).trans (mul_nonneg l0.le (gr_nn _ _)))
  let P (n) := ∑ c ∈ range n, cU c * ip (bx (bl (cNd c)) (bh (cNd c))) f ^ 2
  have su (i) (x : Space) (a : ∀ d, bl i d < x d ∧ x d ≤ bh i d) : Uf x - kP ≤ bSup i := by
    refine sub_le_sub_right (sle fun k _ => ?_) _
    --> k : ℕ;  x✝ : k < nU
    --> ⊢ uC k * (fun k => H (uS k) (pt (oX 0 k))) k x ≤ uC k * nhk (uS k) (sq3 (far i k 0) (far i k 1) (far i k 2))
    by_cases c : 0 ≤ uC k
    --> c : 0 ≤ uC k
    · refine mul_le_mul_of_nonneg_left (hk_anti (uS_pos k) ?_) c
      --> ⊢ sq3 (far i k 0) (far i k 1) (far i k 2) ≤ d2 x (pt (oX 0 k))
      have e (d : Fin 3) : far i k d * far i k d ≤ (x d - oX 0 k d) ^ 2 := by
        obtain ⟨a, b⟩ := a d; unfold bl bh at *
        --> lu : ∀ {i : ℕ}, i < nN → ∀ (d : Fin 3), bL i ↑d < bH i ↑d
        --> I : ∀ (i : ℕ), HI (fun x => bx (fun d => bL i ↑d) (fun d => bH i ↑d) x * G x) (∫ (x : Space), bx (fun d => bL i ↑d) (fun d => bH i ↑d) x * G x)
        --> a✝ : ∀ (d : Fin 3), bL i ↑d < x.ofLp d ∧ x.ofLp d ≤ bH i ↑d;  a : bL i ↑d < x.ofLp d
        --> b : x.ofLp d ≤ bH i ↑d
        rw [far, if_pos c, ← sq_abs, pow_two]
        --> ⊢ max 0 (max (bL i ↑d - oX 0 k ↑d) (oX 0 k ↑d - bH i ↑d)) * max 0 (max (bL i ↑d - oX 0 k ↑d) (oX 0 k ↑d - bH i ↑d)) ≤ |x.ofLp d - oX 0 k ↑d| * |x.ofLp d - oX 0 k ↑d|
        exact mul_self_le_mul_self (le_max_left _ _) (max_le (abs_nonneg _) (max_le (le_abs.2 (.inl (by linarith))) (le_abs.2 (.inr (by linarith)))))
      exact add_le_add (add_le_add (e 0) (e 1)) (e 2)
    --> c : ¬0 ≤ uC k
    · refine mul_le_mul_of_nonpos_left (hk_anti (uS_pos k) ?_) (not_le.1 c).le
      --> ⊢ d2 x (pt (oX 0 k)) ≤ sq3 (far i k 0) (far i k 1) (far i k 2)
      have e (d : Fin 3) : (x d - oX 0 k d) ^ 2 ≤ far i k d * far i k d := by
        obtain ⟨a, b⟩ := a d; unfold bl bh at *
        --> lu : ∀ {i : ℕ}, i < nN → ∀ (d : Fin 3), bL i ↑d < bH i ↑d
        --> I : ∀ (i : ℕ), HI (fun x => bx (fun d => bL i ↑d) (fun d => bH i ↑d) x * G x) (∫ (x : Space), bx (fun d => bL i ↑d) (fun d => bH i ↑d) x * G x)
        --> a✝ : ∀ (d : Fin 3), bL i ↑d < x.ofLp d ∧ x.ofLp d ≤ bH i ↑d;  a : bL i ↑d < x.ofLp d
        --> b : x.ofLp d ≤ bH i ↑d
        rw [far, if_neg c, ← sq_abs, pow_two]
        --> ⊢ |x.ofLp d - oX 0 k ↑d| * |x.ofLp d - oX 0 k ↑d| ≤ max (oX 0 k ↑d - bL i ↑d) (bH i ↑d - oX 0 k ↑d) * max (oX 0 k ↑d - bL i ↑d) (bH i ↑d - oX 0 k ↑d)
        exact mul_self_le_mul_self (abs_nonneg _) (abs_le'.2 ⟨le_max_of_le_right (by linarith), le_max_of_le_left (by linarith)⟩)
      exact add_le_add (add_le_add (e 0) (e 1)) (e 2)
  have K (m : ℕ) : ∀ i < nN, nN ≤ i + m → ∫ x, bx (bl i) (bh i) x * G x ≤ P (ndE i) - P (ndB i) := by
    induction m with
    --> ⊢ ∀ i < nN, nN ≤ i + 0 → ∫ (x : Space), bx (bl i) (bh i) x * G x ≤ P (ndE i) - P (ndB i)
    | zero => intro i a b; /-> i : ℕ;  a : i < nN;  b : nN ≤ i + 0 -/ omega
    | succ m ih =>
      --> ih : ∀ i < nN, nN ≤ i + m → ∫ (x : Space), bx (bl i) (bh i) x * G x ≤ P (ndE i) - P (ndB i)
      --> ⊢ ∀ i < nN, nN ≤ i + (m + 1) → ∫ (x : Space), bx (bl i) (bh i) x * G x ≤ P (ndE i) - P (ndB i)
      intro i a b
      --> i : ℕ;  a : i < nN;  b : nN ≤ i + (m + 1)
      have N := nd i a
      split_ifs at N
      --> h✝ : ndT i = 0
      --> N : i + 1 < nN ∧ i < nd2 i ∧ nd2 i < nN ∧ ndA i < 3 ∧ ndB (i + 1) = ndB i ∧ ndE (i + 1) = ndB (nd2 i) ∧ ndE (nd2 i) = ndE i ∧ ndH (i + 1) (ndA i) = ndL (nd2 i) (ndA i) ∧ ∀ d < 3, ndL (i + 1) d = ndL i d ∧ ndH (nd2 i) d = ndH i d ∧ (d = ndA i ∨ ndH (i + 1) d = ndH i d ∧ ndL (nd2 i) d = ndL i d)
      · obtain ⟨c1, c2, c3, ax, e1, e2, e3, e4, e5⟩ := N
        --> c1 : i + 1 < nN;  c2 : i < nd2 i;  c3 : nd2 i < nN;  ax : ndA i < 3;  e1 : ndB (i + 1) = ndB i
        --> e2 : ndE (i + 1) = ndB (nd2 i);  e3 : ndE (nd2 i) = ndE i
        --> e4 : ndH (i + 1) (ndA i) = ndL (nd2 i) (ndA i)
        --> e5 : ∀ d < 3, ndL (i + 1) d = ndL i d ∧ ndH (nd2 i) d = ndH i d ∧ (d = ndA i ∨ ndH (i + 1) d = ndH i d ∧ ndL (nd2 i) d = ndL i d)
        have A := ih _ c1 (by omega); have B := ih _ c3 (by omega)
        --> A : ∫ (x : Space), bx (bl (i + 1)) (bh (i + 1)) x * G x ≤ P (ndE (i + 1)) - P (ndB (i + 1))
        --> B : ∫ (x : Space), bx (bl (nd2 i)) (bh (nd2 i)) x * G x ≤ P (ndE (nd2 i)) - P (ndB (nd2 i))
        rw [e1, e2] at A; rw [e3] at B
        --> A : ∫ (x : Space), bx (bl (i + 1)) (bh (i + 1)) x * G x ≤ P (ndB (nd2 i)) - P (ndB i)
        --> B : ∫ (x : Space), bx (bl (nd2 i)) (bh (nd2 i)) x * G x ≤ P (ndE i) - P (ndB (nd2 i))
        have := (I i).le ((I (i + 1)).add (I (nd2 i))) fun x => le_of_eq (by
          --> x : Space
          --> ⊢ bx (bl i) (bh i) x * G x = bx (bl (i + 1)) (bh (i + 1)) x * G x + bx (bl (nd2 i)) (bh (nd2 i)) x * G x
          rw [← add_mul]; congr 1
          --> ⊢ bx (bl i) (bh i) x = bx (bl (i + 1)) (bh (i + 1)) x + bx (bl (nd2 i)) (bh (nd2 i)) x
          simp only [bx, ← mul_prod_erase univ _ (mem_univ (⟨ndA i, ax⟩ : Fin 3))]
          have o (d : Fin 3) (hd : d ∈ univ.erase (⟨ndA i, ax⟩ : Fin 3)) := (e5 d d.2).2.2.resolve_left fun e => ne_of_mem_erase hd (Fin.ext e)
          --> o : ∀ d ∈ univ.erase ⟨ndA i, ax⟩, ndH (i + 1) ↑d = ndH i ↑d ∧ ndL (nd2 i) ↑d = ndL i ↑d  ⊢ (long)
          rw [prod_congr rfl fun d hd => show iv (bl (i + 1) d) (bh (i + 1) d) (x d) = iv (bl i d) (bh i d) (x d) by simp only [bl, bh, bL, bH, (e5 d d.2).1, (o d hd).1],
            prod_congr rfl fun d hd => show iv (bl (nd2 i) d) (bh (nd2 i) d) (x d) = iv (bl i d) (bh i d) (x d) by simp only [bl, bh, bL, bH, (e5 d d.2).2.1, (o d hd).2], ← add_mul]
          --> ⊢ iv (bl i ⟨ndA i, ax⟩) (bh i ⟨ndA i, ax⟩) (x.ofLp ⟨ndA i, ax⟩) * ∏ x_1 ∈ univ.erase ⟨ndA i, ax⟩, iv (bl i x_1) (bh i x_1) (x.ofLp x_1) = (iv (bl (i + 1) ⟨ndA i, ax⟩) (bh (i + 1) ⟨ndA i, ax⟩) (x.ofLp ⟨ndA i, ax⟩) + iv (bl (nd2 i) ⟨ndA i, ax⟩) (bh (nd2 i) ⟨ndA i, ax⟩) (x.ofLp ⟨ndA i, ax⟩)) * ∏ d ∈ univ.erase ⟨ndA i, ax⟩, iv (bl i d) (bh i d) (x.ofLp d)
          congr 1
          --> ⊢ iv (bl i ⟨ndA i, ax⟩) (bh i ⟨ndA i, ax⟩) (x.ofLp ⟨ndA i, ax⟩) = iv (bl (i + 1) ⟨ndA i, ax⟩) (bh (i + 1) ⟨ndA i, ax⟩) (x.ofLp ⟨ndA i, ax⟩) + iv (bl (nd2 i) ⟨ndA i, ax⟩) (bh (nd2 i) ⟨ndA i, ax⟩) (x.ofLp ⟨ndA i, ax⟩)
          have p := lu c1 ⟨_, ax⟩; have q := lu c3 ⟨_, ax⟩
          --> p : bl (i + 1) ⟨ndA i, ax⟩ < bh (i + 1) ⟨ndA i, ax⟩
          --> q : bl (nd2 i) ⟨ndA i, ax⟩ < bh (nd2 i) ⟨ndA i, ax⟩
          simp only [bl, bh, bL, bH, (e5 _ ax).1, (e5 _ ax).2.1, e4] at p q ⊢
          --> p : ep (ndA i) (ndL i (ndA i)) < ep (ndA i) (ndL (nd2 i) (ndA i))
          --> q : ep (ndA i) (ndL (nd2 i) (ndA i)) < ep (ndA i) (ndH i (ndA i))
          --> ⊢ iv (ep (ndA i) (ndL i (ndA i))) (ep (ndA i) (ndH i (ndA i))) (x.ofLp ⟨ndA i, ax⟩) = iv (ep (ndA i) (ndL i (ndA i))) (ep (ndA i) (ndL (nd2 i) (ndA i))) (x.ofLp ⟨ndA i, ax⟩) + iv (ep (ndA i) (ndL (nd2 i) (ndA i))) (ep (ndA i) (ndH i (ndA i))) (x.ofLp ⟨ndA i, ax⟩)
          rw [iv, ← Set.Ioc_union_Ioc_eq_Ioc p.le q.le, Set.indicator_union_of_disjoint (Set.Ioc_disjoint_Ioc_of_le le_rfl)]; /-> ⊢ (fun a => (Set.Ioc (ep (ndA i) (ndL i (ndA i))) (ep (ndA i) (ndL (nd2 i) (ndA i)))).indicator (fun x => 1) a + (Set.Ioc (ep (ndA i) (ndL (nd2 i) (ndA i))) (ep (ndA i) (ndH i (ndA i)))).indicator (fun x => 1) a) (x.ofLp ⟨ndA i, ax⟩) = … -/ rfl)
        --> this : ∫ (x : Space), bx (bl i) (bh i) x * G x ≤ (∫ (x : Space), bx (bl (i + 1)) (bh (i + 1)) x * G x) + ∫ (x : Space), bx (bl (nd2 i)) (bh (nd2 i)) x * G x
        linarith
      --> h✝¹ : ¬ndT i = 0;  h✝ : ndT i = 1;  N : ndE i = ndB i ∧ bSup i ≤ 0
      · rw [N.1, sub_self]; refine integral_nonpos fun x => ?_
        --> x : Space  ⊢ bx (bl i) (bh i) x * G x ≤ 0 x
        simp only [bx_eq]; split_ifs with c
        --> c : ∀ (d : Fin 3), bl i d < x.ofLp d ∧ x.ofLp d ≤ bh i d  ⊢ 1 * G x ≤ 0 x
        · simpa using np ((su i x c).trans N.2)
        --> c : ¬∀ (d : Fin 3), bl i d < x.ofLp d ∧ x.ofLp d ≤ bh i d  ⊢ 0 * G x ≤ 0 x
        · simp
      --> h✝¹ : ¬ndT i = 0;  h✝ : ¬ndT i = 1
      --> N : bSup i < bLam i ∧ (ndE i = ndB i ∧ bU i ≤ 0 ∨ ndE i = ndB i + 1 ∧ cNd (ndB i) = i ∧ bU i ≤ cU (ndB i) * bVol i ^ 2)
      have v : ∏ d, (bh i d - bl i d) = bVol i := by rw [bVol, prod_range]; /-> ⊢ ∏ d, (bh i d - bl i d) = ∏ i_1, (bH i ↑i_1 - bL i ↑i_1) -/ rfl
      have C (U : ℝ) (hU : bU i ≤ U * bVol i ^ 2) := cell h (lu a) Uf_dm.bi.1 (w := max (bH i 0 - bL i 0) (max (bH i 1 - bL i 1) (bH i 2 - bL i 2))) (i1 := bI1 i) (i2 := bI2 i) (U := U)
        (fun d => by fin_cases d <;> simp [bl, bh]) l0 (su i) N.1
        ((HI.sum (range nU) fun k _ => (bx_H (uS_pos k) (lu a) (pt (oX 0 k))).smul (uC k)).cg (fun x => by simp only [Uf, lin, mul_sum, mul_left_comm]) (by simp only [bI1, prod_range]; /-> U : ℝ;  hU : bU i ≤ U * bVol i ^ 2  ⊢ ∑ x ∈ range nU, uC x * ∏ i_1, (e1 (↑i_1) (ndH i ↑i_1) x - e1 (↑i_1) (ndL i ↑i_1) x) = ∑ x ∈ range nU, uC x * ∏ x_1, ci (uS x) (bl i x_1) (bh i x_1) ((pt (oX 0 x)).ofLp x_1) -/ rfl))
        ((HI.sum (range nU) fun k _ => HI.sum (range (k + 1)) fun l _ => (bx_H (sS_pos 0 k l) (lu a) (pt (sX 0 k l))).smul (sC 0 k l)).cg
          (fun x => by rw [← neg_sq, ← Uo_zero, Uo_sq]; simp only [oN, if_true, mul_sum, mul_left_comm]) (scg fun k _ => scg fun l c => by simp only [e2, if_pos c, prod_range]; /-> U : ℝ;  hU : bU i ≤ U * bVol i ^ 2;  k : ℕ;  x✝ : k < nU;  l : ℕ;  c : l < k + 1  ⊢ sC 0 k l * ∏ i_1, (half (ep (↑i_1) (ndH i ↑i_1) - sX 0 k l ↑i_1) (sS 0 k l) - half (ep (↑i_1) (ndL i ↑i_1) - sX 0 k l ↑i_1) (sS 0 k l)) = sC 0 k l * ∏ x, ci (sS 0 k l) (bl i x) (bh i x) ((pt (sX 0 k l)).ofLp x) -/ rfl))
        (by rw [v]; /-> U : ℝ;  hU : bU i ≤ U * bVol i ^ 2  ⊢ bI1 i - kP * bVol i + (bI2 i - bI1 i ^ 2 / bVol i) / (lam * 4.9298 / max (bH i 0 - bL i 0) (max (bH i 1 - bL i 1) (bH i 2 - bL i 2)) ^ 2 - bSup i) ≤ U * bVol i ^ 2 -/ exact hU)
      --> C : ∀ (U : ℝ), bU i ≤ U * bVol i ^ 2 → ∫ (x : Space), bx (bl i) (bh i) x * ((Uf x - kP) * f x ^ 2 - lam * gr f x) ≤ U * ip (bx (bl i) (bh i)) f ^ 2
      rcases N.2 with ⟨e, u⟩ | ⟨e, c, u⟩
      --> e : ndE i = ndB i;  u : bU i ≤ 0
      · simpa [e] using C 0 (by simpa)
      --> e : ndE i = ndB i + 1;  c : cNd (ndB i) = i;  u : bU i ≤ cU (ndB i) * bVol i ^ 2
      · simpa [e, P, sum_range_succ, c] using C _ u
  have K := K nN 0 n0 (by omega)
  --> K : ∫ (x : Space), bx (bl 0) (bh 0) x * G x ≤ P (ndE 0) - P (ndB 0)
  simp only [b0, e0, P, sum_range_zero, sub_zero] at K
  --> K : ∫ (x : Space), bx (bl 0) (bh 0) x * G x ≤ ∑ c ∈ range nC, cU c * ip (bx (bl (cNd c)) (bh (cNd c))) f ^ 2
  refine ((((HI.of ((Uf_dm.bi.1.bmul h.sq).int wt_int)).sub ((h.dm.hi h.dm).smul kP)).sub ((h.tt h).smul lam)).le (I 0) fun x => ?_).trans K
  --> x : Space
  --> ⊢ Uf x * f x ^ 2 - kP * (f x * f x) - lam * ∑ d, 1 / 2 * (pd d f x * pd d f x) ≤ bx (bl 0) (bh 0) x * G x
  refine le_trans (b := G x) (le_of_eq (by simp only [G, gr]; ring)) ?_
  --> ⊢ G x ≤ bx (bl 0) (bh 0) x * G x
  rw [bx_eq]; split_ifs with c
  --> c : ∀ (d : Fin 3), bl 0 d < x.ofLp d ∧ x.ofLp d ≤ bh 0 d  ⊢ G x ≤ 1 * G x
  · rw [one_mul]
  --> c : ¬∀ (d : Fin 3), bl 0 d < x.ofLp d ∧ x.ofLp d ≤ bh 0 d  ⊢ G x ≤ 0 * G x
  rw [zero_mul]; refine np (sub_nonpos.2 ((sle fun k a => mul_le_mul (le_max_left _ _) (hk_anti (uS_pos k) ?_) (hk_pos (uS_pos k) _).le (le_max_right _ _)).trans out))
  --> k : ℕ;  a : k < nU  ⊢ 57600 ≤ d2 x (pt (oX 0 k))
  obtain ⟨d, c⟩ := not_forall.1 c
  --> d : Fin 3;  c : ¬(bl 0 d < x.ofLp d ∧ x.ofLp d ≤ bh 0 d)
  obtain ⟨p, q⟩ := ro k a d d.2
  --> p : bL 0 ↑d + 240 ≤ oX 0 k ↑d;  q : oX 0 k ↑d + 240 ≤ bH 0 ↑d
  have : (x d - oX 0 k d) ^ 2 ≤ d2 x (pt (oX 0 k)) :=
    (single_le_sum (f := fun d : Fin 3 => (x d - oX 0 k d) ^ 2) (fun _ _ => sq_nonneg _) (mem_univ d)).trans (Fin.sum_univ_three _).le
  rw [not_and_or, not_lt, not_le, bl, bh] at c
  --> c : x.ofLp d ≤ bL 0 ↑d ∨ bH 0 ↑d < x.ofLp d
  rcases c with c | c <;> nlinarith only [c, p, q, this]
end Q
end

noncomputable section
namespace Q
open MeasureTheory Finset Numerics

lemma Uo_dm (c) : Dm wt (Uo c) := lin_dm fun k => H_dm (oS_pos c k) _
def Op (c m : ℕ) (x : Space) : ℝ := oT c * tg m x + Uo c x * ga m x
lemma Op_dm (c m) : Dm wt (Op c m) := ((tg_dm m).smul _).add ((Uo_dm c).bi.1.bmul (ga_nice m).dm)
lemma opA_hi (c m n) : HI (fun x => Op c m x * ga n x) (opA c m n) := by
  have : HI (fun x => Uo c x * H (pS m n) (pt (pX m n)) x) _ := (HI.sum (range (oN c)) fun k _ => (H_two (pS_pos m n) (oS_pos c k) (pt (pX m n)) (pt (oX c k))).smul (oC c k)).cg
    (fun x => by simp only [Uo, lin, sum_mul]; congr! 1; ring) rfl
  --> this : HI (fun x => Uo c x * H (pS m n) (pt (pX m n)) x) (∑ i ∈ range (oN c), oC c i * hk (pS m n + oS c i) (d2 (pt (pX m n)) (pt (oX c i))))
  exact (((kinA_hi m n).smul (oT c)).add (ga_w this)).cg (fun x => by unfold Op; ring) (by simp only [d2_pt]; /-> ⊢ opA c m n = oT c * kinA m n + ov m n * ∑ x ∈ range (oN c), oC c x * hk (pS m n + oS c x) (sq3 (pX m n 0 - oX c x 0) (pX m n 1 - oX c x 1) (pX m n 2 - oX c x 2)) -/ rfl)
lemma opUT_hi (c m n) : HI (fun x => Uo c x * (tg m x * ga n x)) (opUT c m n) := by
  have p (k) : 0 < pS m n * oS c k / (pS m n + oS c k) := by have := pS_pos m n; have := oS_pos c k; /-> this✝ : 0 < pS m n;  this : 0 < oS c k -/ positivity
  have : HI (fun x => Uo c x * (3 / gS m - 2 / gS m ^ 2 * d2 x (pt (gX m))) * H (pS m n) (pt (pX m n)) x) _ :=
    (HI.sum (range (oN c)) fun k _ => (H_tf (p k) (gS m) (mid (pS m n) (oS c k) (pt (pX m n)) (pt (oX c k))) (pt (gX m))).smul (oC c k * hk (pS m n + oS c k) (d2 (pt (pX m n)) (pt (oX c k))))).cg
    (fun x => by simp only [Uo, lin, sum_mul]; exact scg fun k _ => by linear_combination oC c k * (3 / gS m - 2 / gS m ^ 2 * d2 x (pt (gX m))) * H_mul (pS_pos m n) (oS_pos c k) (pt (pX m n)) (pt (oX c k)) x) rfl
  --> this : HI (fun x => Uo c x * (3 / gS m - 2 / gS m ^ 2 * d2 x (pt (gX m))) * H (pS m n) (pt (pX m n)) x) (∑ i ∈ range (oN c), oC c i * hk (pS m n + oS c i) (d2 (pt (pX m n)) (pt (oX c i))) * tfac (gS m) (d2 (mid (pS m n) (oS c i) (pt (pX m n)) (pt (oX c i))) (pt (gX m))) (pS m n * oS c i / (pS m n + oS c i)))
  exact (ga_w this).cg (fun x => by unfold tg TH ga; ring) (by simp only [show ∀ a b f g, mid a b (pt f) (pt g) = pt fun d => (b * f d + a * g d) / (a + b) from fun _ _ _ _ => rfl, d2_pt]; /-> ⊢ opUT c m n = ov m n * ∑ x ∈ range (oN c), oC c x * hk (pS m n + oS c x) (sq3 (pX m n 0 - oX c x 0) (pX m n 1 - oX c x 1) (pX m n 2 - oX c x 2)) * tfac (gS m) (sq3 ((oS c x * pX m n 0 + pS m n * oX c x 0) / (pS m n + oS c x) - gX m 0) ((oS c x * pX m n 1 + pS m n * oX c x 1) / (pS m n + oS c x) - gX m 1) ((oS c x * pX m n 2 + pS m n * oX c x 2) / (pS m n + oS c x) - gX m 2)) (pS m n * oS c x / (pS m n + oS c x)) -/ rfl)
lemma opTT_hi (m n) : HI (fun x => tg m x * tg n x) (opTT m n) :=
  (ga_w (H_d2 (pS_pos m n) (pt (pX m n)) (pt (gX m)) (pt (gX n)) (3 / gS m) (2 / gS m ^ 2) (3 / gS n) (2 / gS n ^ 2))).cg (fun x => by unfold tg TH ga; ring) (by simp only [d2_pt]; rfl)
def U2 (c : ℕ) (x : Space) : ℝ := ∑ k ∈ range (oN c), ∑ l ∈ range (k + 1), (if sK c k l = 0 then 0 else sC c k l) * H (sS c k l) (pt (sX c k l)) x + sD c
lemma U2_ge (c x) : Uo c x ^ 2 ≤ U2 c x := by
  simp only [Uo_sq, U2, sD, ← sum_add_distrib]; refine sle fun k _ => sle fun l _ => ?_
  --> k : ℕ;  x✝¹ : k < oN c;  l : ℕ;  x✝ : l < k + 1
  --> ⊢ sC c k l * H (sS c k l) (pt (sX c k l)) x ≤ (if sK c k l = 0 then 0 else sC c k l) * H (sS c k l) (pt (sX c k l)) x + if sK c k l = 0 then |sC c k l| * nhk (sS c k l) 0 else 0
  split_ifs
  --> h✝ : sK c k l = 0
  --> ⊢ sC c k l * H (sS c k l) (pt (sX c k l)) x ≤ 0 * H (sS c k l) (pt (sX c k l)) x + |sC c k l| * nhk (sS c k l) 0
  · rw [zero_mul, zero_add]; /-> ⊢ sC c k l * H (sS c k l) (pt (sX c k l)) x ≤ |sC c k l| * nhk (sS c k l) 0 -/ exact mul_le_mul (le_abs_self _) (hk_anti (sS_pos c k l) (d2_nn _ _)) (hk_pos (sS_pos c k l) _).le (abs_nonneg _)
  --> h✝ : ¬sK c k l = 0
  --> ⊢ sC c k l * H (sS c k l) (pt (sX c k l)) x ≤ sC c k l * H (sS c k l) (pt (sX c k l)) x + 0
  · simp
lemma op2_hi (c m n) : HI (fun x => Op c m x * Op c n x + (U2 c x - Uo c x ^ 2) * (ga m x * ga n x)) (op2 c m n) := by
  have : HI (fun x => U2 c x * H (pS m n) (pt (pX m n)) x) (opUU c (pS m n) (pX m n 0) (pX m n 1) (pX m n 2)) :=
    ((HI.sum (range (oN c)) fun k _ => HI.sum (range (k + 1)) fun l _ => (H_two (pS_pos m n) (sS_pos c k l) (pt (pX m n)) (pt (sX c k l))).smul (if sK c k l = 0 then 0 else sC c k l)).add
      ((H_one (pS_pos m n) (pt (pX m n))).smul (sD c))).cg (fun x => by simp only [U2, add_mul, sum_mul]; congr! 3; ring) (by simp only [d2_pt, ite_mul, zero_mul, mul_one]; /-> ⊢ opUU c (pS m n) (pX m n 0) (pX m n 1) (pX m n 2) = (∑ x ∈ range (oN c), ∑ x_1 ∈ range (x + 1), if sK c x x_1 = 0 then 0 else sC c x x_1 * hk (pS m n + sS c x x_1) (sq3 (pX m n 0 - sX c x x_1 0) (pX m n 1 - sX c x x_1 1) (pX m n 2 - sX c x x_1 2))) + sD c -/ rfl)
  exact ((ga_w this).add (((((opTT_hi m n).smul (oT c)).add (opUT_hi c m n)).add (opUT_hi c n m)).smul (oT c))).cg (fun x => by unfold Op; ring) (by unfold op2 oT; /-> ⊢ (ov m n * opUU c (pS m n) (pX m n 0) (pX m n 1) (pX m n 2) + if c = 0 then tau * (tau * opTT m n + opUT c m n + opUT c n m) else 0) = ov m n * opUU c (pS m n) (pX m n 0) (pX m n 1) (pX m n 2) + (if c = 0 then tau else 0) * ((if c = 0 then tau else 0) * opTT m n + opUT c m n + opUT c n m) -/ split_ifs <;> ring)
lemma sq_hi (n : ℕ) (u : ℕ → ℝ) (k : ℕ) (r : ℕ → ℝ) {f g : ℕ → Space → ℝ} {A : ℕ → ℕ → ℝ} (h : ∀ i j, HI (fun x => f i x * g j x) (A i j)) :
    HI (fun x => lin n u f x * lin k r g x) (∑ j ∈ range k, r j * ∑ i ∈ range n, u i * A i j) :=
  (HI.sum _ fun j _ => (HI.sum _ fun i _ => (h i j).smul (u i)).smul (r j)).cg (fun x => by simp only [lin, sum_mul, mul_sum]; congr! 2; ring) rfl
lemma sw (n k : ℕ) (b C : ℕ → ℝ) (A : ℕ → ℕ → ℝ) : ∑ t ∈ range n, b t * ∑ m ∈ range k, A t m * C m = ∑ m ∈ range k, (∑ t ∈ range n, b t * A t m) * C m := by
  simp only [mul_sum, sum_mul, mul_assoc]; exact sum_comm
def OE (c s : ℕ) := lin npr (fun m => fC0 (src c s + m)) fun m => Op c (o0 + m)
lemma OE_dm (c s) : Dm wt (OE c s) := lin_dm fun _ => Op_dm _ _
lemma err_le (c) (b : ℕ → ℝ) {f} (h : Dm wt f) : 2 * ∑ n ∈ range (nT c), (∑ s ∈ range (nS c), b s * fC0 (rP c s + n)) * ip (ga (o0 + n)) f
    ≤ 2 * ∑ s ∈ range (nS c), b s * ip (OE c s) f + (∑ s ∈ range (nS c), b s * ∑ t ∈ range (nS c), b t * Err c s t) / dT c + dT c * ip f f := by
  obtain ⟨u, hu⟩ : ∃ u : ℕ → ℝ, ∀ m, ∑ s ∈ range (nS c), b s * fC0 (src c s + m) = u m := ⟨_, fun _ => rfl⟩
  obtain ⟨r, hr⟩ : ∃ u : ℕ → ℝ, ∀ m, ∑ s ∈ range (nS c), b s * fC0 (rP c s + m) = u m := ⟨_, fun _ => rfl⟩
  have bil (k) (A B : ℕ → ℕ → ℝ) : ∑ s ∈ range (nS c), b s * ∑ t ∈ range (nS c), b t * ∑ m ∈ range k, A s m * B t m = ∑ m ∈ range k, (∑ s ∈ range (nS c), b s * A s m) * ∑ t ∈ range (nS c), b t * B t m := by
    rw [← sw]; refine scg fun s _ => ?_; simp only [mul_comm (A s _)]; /-> s : ℕ;  x✝ : s < nS c  ⊢ b s * ∑ x ∈ range (nS c), b x * ∑ x_1 ∈ range k, B x x_1 * A s x_1 = b s * ∑ x ∈ range k, (∑ t ∈ range (nS c), b t * B t x) * A s x -/ rw [sw]
  have E : ∑ s ∈ range (nS c), b s * ∑ t ∈ range (nS c), b t * Err c s t = ∑ m ∈ range npr, u m * ∑ n ∈ range (m + 1), u n * op2t c m n
      + ∑ n ∈ range (nT c), r n * (∑ m ∈ range (nT c), r m * ov (o0 + n) (o0 + m) - 2 * ∑ m ∈ range npr, u m * opA c (o0 + m) (o0 + n)) := by
    rw [scg fun s a => by rw [scg fun t d => by rw [Err, if_pos ⟨a, d⟩]]]
    --> ⊢ ∑ i ∈ range (nS c), b i * ∑ i_1 ∈ range (nS c), b i_1 * (∑ m ∈ range npr, fC0 (src c i + m) * opG c i_1 m + ∑ n ∈ range (nT c), fC0 (rP c i + n) * opF c i_1 n) = …
    simp only [mul_add, sum_add_distrib, bil, hu, hr]
    --> ⊢ ∑ x ∈ range npr, u x * ∑ t ∈ range (nS c), b t * opG c t x + ∑ x ∈ range (nT c), r x * ∑ t ∈ range (nS c), b t * opF c t x = …
    refine congrArg₂ _ (scg fun m _ => congrArg _ ?_) (scg fun n d => congrArg _ ?_)
    --> m : ℕ;  x✝ : m < npr  ⊢ ∑ t ∈ range (nS c), b t * opG c t m = ∑ n ∈ range (m + 1), u n * op2t c m n
    · rw [scg fun t a => by rw [opG, if_pos a], sw]; /-> ⊢ ∑ m_1 ∈ range (m + 1), (∑ t ∈ range (nS c), b t * fC0 (src c t + m_1)) * op2t c m m_1 = … -/ simp only [hu]
    --> n : ℕ;  d : n < nT c  ⊢ ∑ t ∈ range (nS c), b t * opF c t n = … - …
    · rw [scg fun t a => by rw [opF, opE, if_pos ⟨a, d⟩, if_pos ⟨a, d⟩, mul_sub, mul_left_comm _ (2:ℝ)], sum_sub_distrib, ← mul_sum, sw, sw]; /-> ⊢ ∑ m ∈ range (nT c), (∑ t ∈ range (nS c), b t * fC0 (rP c t + m)) * ov (o0 + n) (o0 + m) - 2 * ∑ m ∈ range npr, (∑ t ∈ range (nS c), b t * fC0 (src c t + m)) * opAt c n m = … -/ simp only [hu, hr, opAt, if_pos d]
  have A : HI (fun x => lin npr u (fun m => Op c (o0 + m)) x ^ 2 + (U2 c x - Uo c x ^ 2) * cmb o0 npr u x ^ 2) (∑ m ∈ range npr, u m * ∑ n ∈ range (m + 1), u n * op2t c m n) := by
    refine (HI.sum (range npr) fun m _ => HI.sum (range (m + 1)) fun n _ => ((op2_hi c (o0 + m) (o0 + n)).smul (u m * u n)).smul (tri m n)).cg (fun x => ?_) (scg fun m _ => ?_)
    --> x : Space
    --> ⊢ … = ∑ i ∈ range npr, ∑ i_1 ∈ range (i + 1), tri i i_1 * (u i * u i_1 * (Op c (o0 + i) x * Op c (o0 + i_1) x + (U2 c x - Uo c x ^ 2) * (ga (o0 + i) x * ga (o0 + i_1) x)))
    · rw [← sum_tri _ fun _ _ _ _ => by ring]; simp only [cmb, lin, pow_two (∑ m ∈ _, _), sum_mul_sum]; simp only [mul_sum, ← sum_add_distrib]; congr! 2; /-> a✝¹ : x✝¹ ∈ range npr;  a✝ : x✝ ∈ range npr  ⊢ u x✝¹ * Op c (o0 + x✝¹) x * (u x✝ * Op c (o0 + x✝) x) + (U2 c x - Uo c x ^ 2) * (u x✝¹ * ga (o0 + x✝¹) x * (u x✝ * ga (o0 + x✝) x)) = u x✝¹ * u x✝ * (Op c (o0 + x✝¹) x * Op c (o0 + x✝) x + (U2 c x - Uo c x ^ 2) * (ga (o0 + x✝¹) x * ga (o0 + x✝) x)) -/ ring
    --> m : ℕ;  x✝ : m < npr  ⊢ … = ∑ i ∈ range (m + 1), tri m i * (u m * u i * op2 c (o0 + m) (o0 + i))
    · rw [mul_sum]; /-> ⊢ ∑ i ∈ range (m + 1), u m * (u i * op2t c m i) = … -/ exact scg fun n a => by rw [op2t, if_pos a]; /-> n : ℕ;  a : n < m + 1  ⊢ u m * (u n * (tri m n * op2 c (o0 + m) (o0 + n))) = tri m n * (u m * u n * op2 c (o0 + m) (o0 + n)) -/ ring
  have B := sq_hi npr u (nT c) r fun m n => opA_hi c (o0 + m) (o0 + n)
  --> B : HI (fun x => lin npr u (fun m => Op c (o0 + m)) x * lin (nT c) r (fun n => ga (o0 + n)) x) (∑ j ∈ range (nT c), r j * ∑ i ∈ range npr, u i * opA c (o0 + i) (o0 + j))
  have C := sq_hi (nT c) r (nT c) r (A := fun m n => ov (o0 + n) (o0 + m)) fun m n => ((ga_nice (o0 + m)).dm.hi (ga_nice (o0 + n)).dm).cg (fun _ => rfl) (by rw [ip_comm, ga_ip])
  --> C : HI (fun x => lin (nT c) r (fun m => ga (o0 + m)) x * lin (nT c) r (fun n => ga (o0 + n)) x) (∑ j ∈ range (nT c), r j * ∑ i ∈ range (nT c), r i * ov (o0 + j) (o0 + i))
  have d : 0 < dT c := pos_pos _
  have I := (((cmb_nice o0 (nT c) r).dm.hi h).smul 2).le (((((lin_dm (n := npr) (c := u) fun m => Op_dm c (o0 + m)).hi h).smul 2).add ((A.add (C.sub (B.smul 2))).smul (dT c)⁻¹)).add ((h.hi h).smul (dT c))) fun x => by
    --> x : Space
    --> ⊢ 2 * (cmb o0 (nT c) r x * f x) ≤ 2 * (lin npr u (fun m => Op c (o0 + m)) x * f x) + (dT c)⁻¹ * (lin npr u (fun m => Op c (o0 + m)) x ^ 2 + (U2 c x - Uo c x ^ 2) * cmb o0 npr u x ^ 2 + (lin (nT c) r (fun m => ga (o0 + m)) x * lin (nT c) r (fun n => ga (o0 + n)) x - 2 * (lin npr u (fun m => Op c (o0 + m)) x * lin (nT c) r (fun n => ga (o0 + n)) x))) + dT c * (f x * f x)
    have := mul_nonneg (sub_nonneg.2 (U2_ge c x)) (sq_nonneg (cmb o0 npr u x))
    --> this : 0 ≤ (U2 c x - Uo c x ^ 2) * cmb o0 npr u x ^ 2
    generalize (U2 c x - Uo c x ^ 2) * cmb o0 npr u x ^ 2 = w at this
    --> w : ℝ;  this : 0 ≤ w
    --> ⊢ 2 * (cmb o0 (nT c) r x * f x) ≤ … + (dT c)⁻¹ * (… + w + …) + dT c * (f x * f x)
    unfold cmb; generalize lin (nT c) r _ x = p; generalize lin npr u _ x = q
    --> p q : ℝ
    --> ⊢ 2 * (p * f x) ≤ 2 * (q * f x) + (dT c)⁻¹ * (q ^ 2 + w + (p * p - 2 * (q * p))) + dT c * (f x * f x)
    field_simp; /-> ⊢ 2 * p * f x * dT c ≤ 2 * f x * q * dT c + (q ^ 2 + w + p * (p - 2 * q)) + f x ^ 2 * dT c ^ 2 -/ nlinarith only [this, sq_nonneg (q - p + dT c * f x)]
  --> I : 2 * ip (cmb o0 (nT c) r) f ≤ 2 * ip (lin npr u fun m => Op c (o0 + m)) f + (dT c)⁻¹ * (∑ m ∈ range npr, u m * ∑ n ∈ range (m + 1), u n * op2t c m n + (∑ j ∈ range (nT c), r j * ∑ i ∈ range (nT c), r i * ov (o0 + j) (o0 + i) - 2 * ∑ j ∈ range (nT c), r j * ∑ i ∈ range npr, u i * opA c (o0 + i) (o0 + j))) + dT c * ip f f
  rw [cmb, ip_lin (fun _ => (ga_nice _).dm) h.bi, ip_lin (fun _ => Op_dm _ _) h.bi] at I
  --> I : 2 * ∑ m ∈ range (nT c), r m * ip (ga (o0 + m)) f ≤ 2 * ∑ m ∈ range npr, u m * ip (Op c (o0 + m)) f + … + dT c * ip f f
  rw [E]; simp only [OE, ip_lin (fun m => Op_dm c (o0 + m)) h.bi]; rw [sw (nS c)]
  --> ⊢ … ≤ 2 * ∑ m ∈ range npr, (∑ t ∈ range (nS c), b t * fC0 (src c t + m)) * ip (Op c (o0 + m)) f + (∑ m ∈ range npr, u m * ∑ n ∈ range (m + 1), u n * op2t c m n + ∑ n ∈ range (nT c), r n * (∑ m ∈ range (nT c), r m * ov (o0 + n) (o0 + m) - 2 * ∑ m ∈ range npr, u m * opA c (o0 + m) (o0 + n))) / dT c + dT c * ip f f
  simp only [hu, hr, mul_sub, sum_sub_distrib, mul_left_comm (r _) (2:ℝ), ← mul_sum _ _ (2:ℝ)]
  --> ⊢ 2 * ∑ x ∈ range (nT c), r x * ip (ga (o0 + x)) f ≤ 2 * ∑ x ∈ range npr, u x * ip (Op c (o0 + x)) f + (… + (∑ x ∈ range (nT c), r x * ∑ m ∈ range (nT c), r m * ov (o0 + x) (o0 + m) - 2 * ∑ i ∈ range (nT c), r i * ∑ m ∈ range npr, u m * opA c (o0 + m) (o0 + i))) / dT c + dT c * ip f f
  rwa [div_eq_inv_mul]
lemma Fn_orb {a} (h : a < nM) : (Fn a).f = cmb o0 npr fun m => fC0 (fP a + m) := by simp only [Fn, fO, fL, if_pos h]
def Xp (p : ℕ) := cmb o0 npr fun m => fC0 (p + m)
def Xi (a : ℕ) := Xp (xP a)
lemma Xi_nice (a) : Nice (Xi a) := cmb_nice _ _ _
lemma cmb_Xi (o n c a) : ip (cmb o n c) (Xi a) = ∑ m ∈ range n, c m * oAX a (o + m) := by
  rw [cmb, ip_lin (fun _ => (ga_nice _).dm) (Xi_nice a).dm.bi]; /-> ⊢ ∑ m ∈ range n, c m * ip (ga (o + m)) (Xi a) = ∑ m ∈ range n, c m * oAX a (o + m) -/ simp only [Xi, Xp, cmb, ip_lin' (fun _ => (ga_nice _).dm) (ga_nice _).dm.bi, ga_ip, oAX]
lemma OX_ip (t a) : ip (Fn t).f (Xi a) = OX t a := cmb_Xi _ _ _ _
lemma XX_ip (t a) : ip (Xi t) (Xi a) = XX t a := cmb_Xi _ _ _ _
lemma OE_ip (c s) {f} (k : Nice f) : ip (OE c s) f = oT c * TT (Xp (src c s)) f + ip (fun x => Uo c x * Xp (src c s) x) f := by
  unfold Xp
  --> ⊢ ip (OE c s) f = oT c * TT (cmb o0 npr fun m => fC0 (src c s + m)) f + ip (fun x => Uo c x * cmb o0 npr (fun m => fC0 (src c s + m)) x) f
  have t := TT_sum (range npr) (fun m => fC0 (src c s + m)) (fun m => ga_nice (o0 + m)) k
  --> t : TT (fun x => ∑ i ∈ range npr, fC0 (src c s + i) * ga (o0 + i) x) f = ∑ i ∈ range npr, fC0 (src c s + i) * TT (ga (o0 + i)) f
  simp only [ga, TT_H (gS_pos _) _ k] at t
  --> t : TT (fun x => ∑ i ∈ range npr, fC0 (src c s + i) * H (gS (o0 + i)) (pt (gX (o0 + i))) x) f = ∑ x ∈ range npr, fC0 (src c s + x) * ip (TH (gS (o0 + x)) (pt (gX (o0 + x)))) f
  refine ((((HI.sum (range npr) fun m _ => ((tg_dm (o0 + m)).hi k.dm).smul (fC0 (src c s + m))).smul (oT c)).add (((Uo_dm c).bi.1.bmul (cmb_nice _ _ _).dm).hi k.dm)).cg (fun x => ?_) (congrArg₂ _ (congrArg _ t) rfl)).2
  --> x : Space
  --> ⊢ OE c s x * f x = oT c * ∑ i ∈ range npr, fC0 (src c s + i) * (tg (o0 + i) x * f x) + … * f x
  simp only [OE, cmb, lin, Op, mul_sum, sum_mul, ← sum_add_distrib]; congr! 1; /-> a✝ : x✝ ∈ range npr  ⊢ fC0 (src c s + x✝) * (oT c * tg (o0 + x✝) x + Uo c x * ga (o0 + x✝) x) * f x = oT c * (fC0 (src c s + x✝) * (tg (o0 + x✝) x * f x)) + Uo c x * (fC0 (src c s + x✝) * ga (o0 + x✝) x) * f x -/ ring
lemma Uo_succ {k} (h : k < nJ) : Uo (k + 1) = (fJ k).f := by
  ext x; simp only [Uo, lin, oN, fJ, cN, if_neg h.ne, Nat.add_one_ne_zero, if_false, two_mul, sum_range_add, sum_range_succ _ 1, sum_range_one]
  --> x : Space
  --> ⊢ ∑ x_1 ∈ range nW, oC (k + 1) x_1 * H (oS (k + 1) x_1) (pt (oX (k + 1) x_1)) x + ∑ x_1 ∈ range nW, oC (k + 1) (nW + x_1) * H (oS (k + 1) (nW + x_1)) (pt (oX (k + 1) (nW + x_1))) x = ∑ w ∈ range nW, wC w * cQ k 0 * H (wS w + cS k 0) (pt (cX k 0)) x + ∑ w ∈ range nW, wC w * cQ k 1 * H (wS w + cS k 1) (pt (cX k 1)) x
  refine congrArg₂ _ (scg fun w a => ?_) (scg fun w a => ?_) <;> rw [show ∀ w, oX (k + 1) w = cX k (w / nW % 2) from fun _ => funext fun _ => if_neg k.succ_ne_zero]
  --> w : ℕ;  a : w < nW
  --> ⊢ oC (k + 1) w * H (oS (k + 1) w) (pt (cX k (w / nW % 2))) x = wC w * cQ k 0 * H (wS w + cS k 0) (pt (cX k 0)) x
  · simp [oC, oS, Nat.mod_eq_of_lt a, Nat.div_eq_of_lt a]
  --> w : ℕ;  a : w < nW
  --> ⊢ oC (k + 1) (nW + w) * H (oS (k + 1) (nW + w)) (pt (cX k ((nW + w) / nW % 2))) x = …
  · simp [oC, oS, Nat.mod_eq_of_lt a, Nat.div_eq_of_lt a, Nat.add_div_left _ (show 0 < nW by omega)]
def Gq (f g : Space → ℝ) : ℝ := ∑ k ∈ range (nQ + 1), qC k * ip f (Ez (qS k) g)
lemma Gq_comm {f g} (a : BI f) (b : BI g) : Gq f g = Gq g f := scg fun k _ => by rw [a.sym b (qS_nn k)]
lemma Gq_cmb (o n c) {g} (b : BI g) : Gq g (cmb o n c) = ∑ m ∈ range n, c m * Gq g (ga (o + m)) := by
  simp only [Gq_comm b (cmb_nice o n c).dm.bi, Gq_comm b (ga_nice _).dm.bi]
  --> ⊢ Gq (cmb o n c) g = ∑ x ∈ range n, c x * Gq (ga (o + x)) g
  simp only [Gq, cmb, ip_lin (fun m => (ga_nice (o + m)).dm) (b.ez (qS_nn _)).1, mul_sum, mul_left_comm (qC _)]; /-> ⊢ ∑ x ∈ range (nQ + 1), ∑ x_1 ∈ range n, c x_1 * (qC x * ip (ga (o + x_1)) (Ez (qS x) g)) = ∑ x ∈ range n, ∑ i ∈ range (nQ + 1), c x * (qC i * ip (ga (o + x)) (Ez (qS i) g)) -/ exact sum_comm
def hF (t : ℕ) := cmb (hO t) (hL t) (hC t)
def Ph1 (i : ℕ) : Space → ℝ := if i < nC then bx (bl (cNd i)) (bh (cNd i)) else hF (i - nC)
lemma cub_lt (F : FTree) {c} (h : c < nC) (d : Fin 3) : bl (cNd c) d < bh (cNd c) d := F.2.2.2.2.2.2.1 _ (F.2.2.2.1 c h) d d.2
lemma cub_bi (F : FTree) {c} (h : c < nC) : BI (bx (bl (cNd c)) (bh (cNd c))) := ⟨bx_bd _ _, (bx_vol (cub_lt F h)).1⟩
lemma Ph1_bi (F : FTree) (i) : BI (Ph1 i) := by unfold Ph1; split_ifs with h; /-> h : i < nC  ⊢ BI (bx (bl (cNd i)) (bh (cNd i))) -/ exacts [cub_bi F h, (cmb_nice _ _ _).dm.bi]
lemma gAny_eq (F : FTree) (i j) : Gq (Ph1 i) (Ph1 j) = gAny i j := by
  have hb (t) : BI (hF t) := (cmb_nice _ _ _).dm.bi
  have cf {c} (h : c < nC) (t) : Gq (bx (bl (cNd c)) (bh (cNd c))) (hF t) = gcf c t := by
    refine (Gq_cmb _ _ _ (cub_bi F h)).trans (scg fun m _ => congrArg _ (scg fun q _ => congrArg _ ?_))
    --> m : ℕ;  x✝¹ : m < hL t;  q : ℕ;  x✝ : q < nQ + 1
    --> ⊢ ip (bx (bl (cNd c)) (bh (cNd c))) (Ez (qS q) (ga (hO t + m))) = gca1 (cNd c) 0 (hO t + m) q * gca1 (cNd c) 1 (hO t + m) q * gca1 (cNd c) 2 (hO t + m) q
    rw [ga, Ez_H (qS_nn q) (gS_pos _), ip, (bx_H (add_pos_of_pos_of_nonneg (gS_pos _) (qS_nn q)) (cub_lt F h) _).2, Fin.prod_univ_three]; /-> ⊢ ci (gS (hO t + m) + qS q) (bl (cNd c) 0) (bh (cNd c) 0) ((pt (gX (hO t + m))).ofLp 0) * ci (gS (hO t + m) + qS q) (bl (cNd c) 1) (bh (cNd c) 1) ((pt (gX (hO t + m))).ofLp 1) * ci (gS (hO t + m) + qS q) (bl (cNd c) 2) (bh (cNd c) 2) ((pt (gX (hO t + m))).ofLp 2) = … -/ rfl
  unfold Ph1 gAny; split_ifs with a b b
  --> a : i < nC;  b : j < nC
  --> ⊢ Gq (bx (bl (cNd i)) (bh (cNd i))) (bx (bl (cNd j)) (bh (cNd j))) = gcc (cNd i) (cNd j)
  · refine scg fun q _ => congrArg _ ?_
    --> q : ℕ;  x✝ : q < nQ + 1
    --> ⊢ ip (bx (bl (cNd i)) (bh (cNd i))) (Ez (qS q) (bx (bl (cNd j)) (bh (cNd j)))) = gcc1 0 (ndL (cNd i) 0) (ndH (cNd i) 0) (ndL (cNd j) 0) (ndH (cNd j) 0) q * gcc1 1 (ndL (cNd i) 1) (ndH (cNd i) 1) (ndL (cNd j) 1) (ndH (cNd j) 1) q * gcc1 2 (ndL (cNd i) 2) (ndH (cNd i) 2) (ndL (cNd j) 2) (ndH (cNd j) 2) q
    have e (d l u m v) (p : ep d l < ep d u) (r : ep d m < ep d v) : cc (qS q) (ep d l) (ep d u) (ep d m) (ep d v) = gcc1 d l u m v q := by
      by_cases z : q = 0
      --> z : q = 0
      · simp only [cc, gcc1, eP, qS, z, if_true]; /-> ⊢ max (min (ep d u) (ep d v) - max (ep d l) (ep d m)) 0 = |ep d m - ep d u| / 2 - |ep d v - ep d u| / 2 - (|ep d m - ep d l| / 2 - |ep d v - ep d l| / 2) -/ grind
      --> z : ¬q = 0
      · simp only [cc, gcc1, eP, if_neg z, if_neg (show qS q ≠ 0 by rw [qS, if_neg z]; exact (pos_pos _).ne')]; /-> ⊢ Ph (qS q) (ep d m - ep d u) - Ph (qS q) (ep d v - ep d u) - (Ph (qS q) (ep d m - ep d l) - Ph (qS q) (ep d v - ep d l)) = nPh (qS q) (ep d m - ep d u) - nPh (qS q) (ep d v - ep d u) - (nPh (qS q) (ep d m - ep d l) - nPh (qS q) (ep d v - ep d l)) -/ rfl
    rw [bx_bx (qS_nn q) (cub_lt F a) (cub_lt F b), prod_congr rfl fun (d : Fin 3) _ => show cc (qS q) (bl (cNd i) d) (bh (cNd i) d) (bl (cNd j) d) (bh (cNd j) d) = _ from e _ _ _ _ _ (cub_lt F a d) (cub_lt F b d), Fin.prod_univ_three]; /-> ⊢ gcc1 (↑0) (ndL (cNd i) ↑0) (ndH (cNd i) ↑0) (ndL (cNd j) ↑0) (ndH (cNd j) ↑0) q * gcc1 (↑1) (ndL (cNd i) ↑1) (ndH (cNd i) ↑1) (ndL (cNd j) ↑1) (ndH (cNd j) ↑1) q * gcc1 (↑2) (ndL (cNd i) ↑2) (ndH (cNd i) ↑2) (ndL (cNd j) ↑2) (ndH (cNd j) ↑2) q = … -/ rfl
  --> a : i < nC;  b : ¬j < nC  ⊢ Gq (bx (bl (cNd i)) (bh (cNd i))) (hF (j - nC)) = gcf i (j - nC)
  · exact cf a _
  --> a : ¬i < nC;  b : j < nC  ⊢ Gq (hF (i - nC)) (bx (bl (cNd j)) (bh (cNd j))) = gcf j (i - nC)
  · rw [Gq_comm (hb _) (cub_bi F b), cf b]
  --> a : ¬i < nC;  b : ¬j < nC  ⊢ Gq (hF (i - nC)) (hF (j - nC)) = gff (i - nC) (j - nC)
  · refine (Gq_cmb _ _ _ (hb _)).trans (scg fun m _ => congrArg _ ((Gq_comm (hb _) (ga_nice _).dm.bi).trans ((Gq_cmb _ _ _ (ga_nice _).dm.bi).trans (scg fun n _ => congrArg _ (scg fun q _ => congrArg _ ?_)))))
    --> m : ℕ;  x✝² : m < hL (j - nC);  n : ℕ;  x✝¹ : n < hL (i - nC);  q : ℕ;  x✝ : q < nQ + 1
    --> ⊢ ip (ga (hO (j - nC) + m)) (Ez (qS q) (ga (hO (i - nC) + n))) = nhk (gS (hO (j - nC) + m) + (gS (hO (i - nC) + n) + qS q)) (gD (hO (j - nC) + m) (hO (i - nC) + n))
    rw [ga, ga, Ez_H (qS_nn q) (gS_pos _), ip, (H_two (gS_pos _) (add_pos_of_pos_of_nonneg (gS_pos _) (qS_nn q)) _ _).2, d2_pt]; /-> ⊢ hk … (sq3 (gX (hO (j - nC) + m) 0 - gX (hO (i - nC) + n) 0) (gX (hO (j - nC) + m) 1 - gX (hO (i - nC) + n) 1) (gX (hO (j - nC) + m) 2 - gX (hO (i - nC) + n) 2)) = nhk (gS (hO (j - nC) + m) + (gS (hO (i - nC) + n) + qS q)) … -/ rfl
lemma hF_lt {t} (h : t < nF) : hF t = (Fn t).f := by
  unfold hF hO hL hC; simp only [if_pos h]; /-> ⊢ (cmb (fO t) (fL t) fun m => fC0 (fP t + m)) = (Fn t).f -/ rfl
lemma tail (R : FRad) (M : FMo) (F : FTree) (L : FLag) (B : FBig) {f} (h : Nice f) (o : ∀ a < nM, ip (Fn a).f f = 0) (x : ℕ → ℝ) :
    0 ≤ tau * TT f f + (kP + kG) * ip f f - (∫ y, Uf y * f y ^ 2) + 2 * ∑ t ∈ range (nF + nM), x t * ip (hF t) f + ∑ t ∈ range (nF + nM), ∑ u ∈ range (nF + nM), x t * Bf t u * x u := by
  have T := tree F h
  --> T : (∫ (x : Space), Uf x * f x ^ 2) - kP * ip f f - lam * TT f f ≤ ∑ c ∈ range nC, cU c * ip (bx (bl (cNd c)) (bh (cNd c))) f ^ 2
  obtain ⟨v, v1, v2⟩ : ∃ v : ℕ → ℝ, (∀ i < nC, v i = cU i * ip (bx (bl (cNd i)) (bh (cNd i))) f) ∧ ∀ t, v (nC + t) = -x t :=
    ⟨fun i => if i < nC then cU i * ip (bx (bl (cNd i)) (bh (cNd i))) f else -x (i - nC), fun i a => if_pos a, by simp⟩
  obtain ⟨u, hu⟩ : ∃ u : ℕ → ℝ, ∀ a, u a = ∑ i ∈ range (nC + (nF + nM)), v i * Lag i a := ⟨_, fun _ => rfl⟩
  obtain ⟨w, hw⟩ : ∃ w : ℕ → ℝ, ∀ b, w b = ∑ a ∈ range nM, u a * xL a b := ⟨_, fun _ => rfl⟩
  have D := dual ((range (nC + (nF + nM))).disjSum (range nM)) (fun i => Ph1 (i.elim id (nC + ·))) (fun _ _ => Ph1_bi F _) h (nQ + 1) qC qS (tau - lam) kG (sub_nonneg.2 R.2.2.2.2.2.1) (pos_pos _)
    (fun k _ => qS_nn k) (kern_le R) (Sum.elim v fun b => -w b)
  have G := gAny_eq F
  --> G : ∀ (i j : ℕ), Gq (Ph1 i) (Ph1 j) = gAny i j
  have g1 (i b) : gAny (nC + b) i = gef b i := by simp [gAny, gef]
  have g2 (i b) : gAny i (nC + b) = gef b i := by rw [← G, Gq_comm (Ph1_bi F _) (Ph1_bi F _), G, g1]
  unfold Gq at G
  --> G : ∀ (i j : ℕ), ∑ k ∈ range (nQ + 1), qC k * ip (Ph1 i) (Ez (qS k) (Ph1 j)) = gAny i j
  simp only [G, sum_disjSum, Sum.elim_inl, Sum.elim_inr, id, sum_add_distrib, g2] at D
  simp only [g1, neg_mul, mul_neg, neg_neg, sum_neg_distrib] at D
  have lg (i) : ∑ b ∈ range nM, w b * gef b i = ∑ a ∈ range nM, u a * Lag i a := by simp only [hw, Lag, sw]
  have e0 : ∑ b ∈ range nM, w b * ip (Ph1 (nC + b)) f = 0 := sum_eq_zero fun b a => by simp [Ph1, hF_lt ((mem_range.1 a).trans_le M.2), o b (mem_range.1 a)]
  have e1 : ∑ i ∈ range (nC + (nF + nM)), ∑ b ∈ range nM, v i * w b * gef b i = ∑ a ∈ range nM, u a * u a := by
    simp only [mul_assoc, ← mul_sum, lg, mul_comm (u _) (Lag _ _)]; rw [sw]; /-> ⊢ ∑ m ∈ range nM, (∑ t ∈ range (nC + (nF + nM)), v t * Lag t m) * u m = ∑ a ∈ range nM, u a * u a -/ simp only [← hu]
  have e2 : ∑ b ∈ range nM, ∑ i ∈ range (nC + (nF + nM)), w b * v i * gef b i = ∑ a ∈ range nM, u a * u a := by rw [← e1, sum_comm]; /-> ⊢ ∑ y ∈ range (nC + (nF + nM)), ∑ x ∈ range nM, w x * v y * gef x y = ∑ i ∈ range (nC + (nF + nM)), ∑ b ∈ range nM, v i * w b * gef b i -/ simp only [mul_comm (w _)]
  have e3 : 0 ≤ ∑ a ∈ range nM, u a * u a - ∑ c ∈ range nM, ∑ b ∈ range nM, w c * w b * gef b (nC + c) := by
    refine (L.1 u).trans (le_of_eq ?_)
    --> ⊢ ∑ i ∈ range nM, ∑ j ∈ range nM, u i * (fun a b => dl a b - ∑ c ∈ range nM, xL a c * Lag (nC + c) b) i j * u j = …
    simp only [mul_sub, sub_mul, sum_sub_distrib]; refine congrArg₂ _ (scg fun a k => by simp [dl, k]) ?_
    --> ⊢ ∑ x ∈ range nM, ∑ x_1 ∈ range nM, (u x * ∑ c ∈ range nM, xL x c * Lag (nC + c) x_1) * u x_1 = …
    simp only [mul_assoc, ← mul_sum, lg]; simp only [hw]; rw [← sw]; refine scg fun a _ => congrArg _ ?_
    --> a : ℕ;  x✝ : a < nM
    --> ⊢ ∑ i ∈ range nM, (∑ c ∈ range nM, xL a c * Lag (nC + c) i) * u i = ∑ m ∈ range nM, xL a m * ∑ a ∈ range nM, u a * Lag (nC + m) a
    simp only [mul_comm (u _) (Lag _ _)]; /-> ⊢ … = ∑ x ∈ range nM, xL a x * ∑ x_1 ∈ range nM, Lag (nC + x) x_1 * u x_1 -/ rw [sw]
  have e4 : ∑ i ∈ range (nC + (nF + nM)), v i * ip (Ph1 i) f = ∑ c ∈ range nC, cU c * ip (bx (bl (cNd c)) (bh (cNd c))) f ^ 2 + -∑ t ∈ range (nF + nM), x t * ip (hF t) f := by
    rw [sum_range_add, ← sum_neg_distrib]; /-> ⊢ ∑ x ∈ range nC, v x * ip (Ph1 x) f + ∑ x ∈ range (nF + nM), v (nC + x) * ip (Ph1 (nC + x)) f = … + ∑ x_1 ∈ range (nF + nM), -(x x_1 * ip (hF x_1) f) -/ exact congrArg₂ _ (scg fun c a => by rw [v1 c a, Ph1, if_pos a]; ring) (scg fun t _ => by simp [v2, Ph1])
  have B := B v
  simp only [mul_sub, sub_mul, sum_sub_distrib] at B
  have e5 : ∑ i ∈ range (nC + (nF + nM)), ∑ j ∈ range (nC + (nF + nM)), v i * bigA i j * v j = ∑ c ∈ range nC, cU c * ip (bx (bl (cNd c)) (bh (cNd c))) f ^ 2 + ∑ t ∈ range (nF + nM), ∑ u ∈ range (nF + nM), x t * Bf t u * x u := by
    simp only [sum_range_add _ nC]; refine congrArg₂ _ (scg fun c a => ?_) (scg fun t _ => ?_)
    --> c : ℕ;  a : c < nC
    --> ⊢ ∑ j ∈ range nC, v c * bigA c j * v j + ∑ x ∈ range (nF + nM), v c * bigA c (nC + x) * v (nC + x) = …
    · rw [scg (n := nC) fun j b => by rw [bigA, if_pos a, if_pos b]]
      --> ⊢ ∑ i ∈ range nC, v c * (dl c i / cU c) * v i + … = …
      have : 0 < cU c := pos_pos _
      simp [bigA, a, dl, ite_div, v1 c a]; /-> ⊢ cU c * ip (bx (bl (cNd c)) (bh (cNd c))) f * (cU c)⁻¹ * (cU c * ip (bx (bl (cNd c)) (bh (cNd c))) f) = … -/ field_simp
    --> t : ℕ;  x✝ : t < nF + nM
    --> ⊢ ∑ j ∈ range nC, v (nC + t) * bigA (nC + t) j * v j + ∑ x ∈ range (nF + nM), v (nC + t) * bigA (nC + t) (nC + x) * v (nC + x) = …
    · rw [sum_eq_zero (s := range nC) fun j b => by simp [bigA, mem_range.1 b]]; /-> ⊢ 0 + ∑ x ∈ range (nF + nM), v (nC + t) * bigA (nC + t) (nC + x) * v (nC + x) = ∑ u ∈ range (nF + nM), x t * Bf t u * x u -/ simp [bigA, v2]
  have e6 : ∑ i ∈ range (nC + (nF + nM)), ∑ j ∈ range (nC + (nF + nM)), v i * bigB i j * v j = ∑ i ∈ range (nC + (nF + nM)), ∑ j ∈ range (nC + (nF + nM)), v i * v j * gAny i j - ∑ a ∈ range nM, u a * u a := by
    simp only [hu, sum_mul_sum, sum_comm (s := range nM), ← sum_sub_distrib]
    --> ⊢ … = ∑ x ∈ range (nC + (nF + nM)), ∑ x_1 ∈ range (nC + (nF + nM)), (v x * v x_1 * gAny x x_1 - ∑ x_2 ∈ range nM, v x * Lag x x_2 * (v x_1 * Lag x_1 x_2))
    symm; rw [sum_tri _ fun i _ j _ => by rw [← gAny_eq F, Gq_comm (Ph1_bi F _) (Ph1_bi F _), gAny_eq F, mul_comm (v i) (v j)]; /-> i : ℕ;  x✝¹ : i < nC + (nF + nM);  j : ℕ;  x✝ : j < nC + (nF + nM)  ⊢ v j * v i * gAny j i - ∑ x ∈ range nM, v i * Lag i x * (v j * Lag j x) = v j * v i * gAny j i - ∑ x ∈ range nM, v j * Lag j x * (v i * Lag i x) -/ simp only [mul_comm (v i * _)]]
    --> ⊢ ∑ i ∈ range (nC + (nF + nM)), ∑ j ∈ range (i + 1), tri i j * (v i * v j * gAny i j - ∑ x ∈ range nM, v i * Lag i x * (v j * Lag j x)) = …
    refine scg fun i a => ?_
    --> i : ℕ;  a : i < nC + (nF + nM)
    --> ⊢ ∑ j ∈ range (i + 1), tri i j * (v i * v j * gAny i j - ∑ x ∈ range nM, v i * Lag i x * (v j * Lag j x)) = ∑ j ∈ range (nC + (nF + nM)), v i * bigB i j * v j
    rw [← sum_lt (show i + 1 ≤ _ from a)]; refine scg fun j _ => ?_
    --> j : ℕ;  x✝ : j < nC + (nF + nM)  ⊢ (if j < i + 1 then … else 0) = v i * bigB i j * v j
    unfold bigB; split_ifs
    --> h✝ : j < i + 1  ⊢ … = v i * (tri i j * (gAny i j - ∑ a ∈ range nM, Lag i a * Lag j a)) * v j
    · simp only [mul_mul_mul_comm (v i) (Lag _ _), ← mul_sum]; /-> ⊢ tri i j * (v i * v j * gAny i j - v i * v j * ∑ i_1 ∈ range nM, Lag i i_1 * Lag j i_1) = … -/ ring
    --> h✝ : ¬j < i + 1  ⊢ 0 = v i * 0 * v j
    · ring
  linarith
def q0 (f : Space → ℝ) : ℝ := tau * TT f f + (∫ x, (k0 - Uf x) * f x ^ 2)
  + ∑ k ∈ range nJ, (ip ((fJ k).mul (Fn (jV k))).f f * ip (Fn (jU k)).f f + -1 * (ip ((fJ k).mul (Fn (jU k))).f f * ip (Fn (jV k)).f f))
lemma ip_add {f g k} (a : Dm wt f) (b : Dm wt g) (c : Dm wt k) : ip f (fun x => g x + k x) = ip f g + ip f k := (((a.hi b).add (a.hi c)).cg (fun _ => mul_add _ _ _) rfl).2
lemma sand (O : FOp) (b : ℕ → ℝ) {f} (h : Nice f) (o : ∀ a < nM, ip (Fn a).f f = 0) :
    tau * TT f f + (kP + kG) * ip f f - (∫ y, Uf y * f y ^ 2) + 2 * ∑ a ∈ range nM, b a * ip (hF (nF + a)) f + ∑ a ∈ range nM, ∑ c ∈ range nM, b a * Bb a c * b c
      ≤ q0 fun x => lin nM b Xi x + f x := by
  have X : Nice (lin nM b Xi) := lin_nice Xi_nice
  have xi {g} (k : Dm wt g) := ip_lin' (n := nM) (c := b) (fun a => (Xi_nice a).dm) k.bi
  --> xi : ∀ {g : Space → ℝ}, Dm wt g → ip g (lin nM b Xi) = ∑ m ∈ range nM, b m * ip g (Xi m)
  have zero {g} (k : Nice g) : HI (fun x => tau * (∑ d, 1 / 2 * (pd d (lin nM b Xi) x * pd d g x)) - Uf x * lin nM b Xi x * g x) (∑ s ∈ range nM, b s * ip (OE 0 s) g) := by
    refine (((X.tt k).smul tau).add (HI.sum (range nM) fun s _ => (((Uo_dm 0).bi.1.bmul (Xi_nice s).dm).hi k.dm).smul (b s))).cg (fun x => ?_) ?_
    --> x : Space
    --> ⊢ … = tau * ∑ d, 1 / 2 * (pd d (lin nM b Xi) x * pd d g x) + ∑ i ∈ range nM, b i * (Uo 0 x * Xi i x * g x)
    · rw [sub_eq_add_neg]; congr 1; simp only [lin, Uo_zero, mul_sum, sum_mul, ← sum_neg_distrib]; congr! 1; /-> x✝ : ℕ;  a✝ : x✝ ∈ range nM  ⊢ -(Uf x * (b x✝ * Xi x✝ x) * g x) = b x✝ * (-Uf x * Xi x✝ x * g x) -/ ring
    --> ⊢ ∑ s ∈ range nM, b s * ip (OE 0 s) g = tau * TT (lin nM b Xi) g + ∑ i ∈ range nM, b i * ip (fun x => Uo 0 x * Xi i x) g
    · rw [show TT (lin nM b Xi) g = _ from TT_sum _ _ Xi_nice k, mul_sum, ← sum_add_distrib]
      --> ⊢ ∑ s ∈ range nM, b s * ip (OE 0 s) g = ∑ x ∈ range nM, (tau * (b x * TT (Xi x) g) + b x * ip (fun x_1 => Uo 0 x_1 * Xi x x_1) g)
      exact scg fun s a => by rw [OE_ip _ _ k]; simp only [src, Xi, oT, if_true]; /-> s : ℕ;  a : s < nM  ⊢ b s * (tau * TT (Xp (xP s)) g + ip (fun x => Uo 0 x * Xp (xP s) x) g) = tau * (b s * TT (Xp (xP s)) g) + b s * ip (fun x => Uo 0 x * Xp (xP s) x) g -/ ring
  generalize lin nM b Xi = e at *
  --> e : Space → ℝ;  X : Nice e
  --> xi : ∀ {g : Space → ℝ}, Dm wt g → ip g e = ∑ m ∈ range nM, b m * ip g (Xi m)
  --> zero : ∀ {g : Space → ℝ}, Nice g → HI (fun x => tau * ∑ d, 1 / 2 * (pd d e x * pd d g x) - Uf x * e x * g x) …
  --> ⊢ … ≤ q0 fun x => e x + f x
  obtain ⟨B, hB⟩ : ∃ B : ℕ → ℕ → ℝ, ∀ c s, ∑ a ∈ range nM, b a * ell c s a = B c s := ⟨_, fun _ _ => rfl⟩
  have B0 {s} (a : s < nM) : B 0 s = b s := by simp [← hB, ell, dl, a]
  have Q : q0 (fun x => e x + f x) = ∑ c ∈ range (nJ + 1), (tri c 0 * ∑ s ∈ range (nS c), B c s * ip (OE c s) e + 2 * ∑ s ∈ range (nS c), B c s * ip (OE c s) f)
      + k0 * ip e e + 2 * k0 * ip f e + tau * TT f f + k0 * ip f f - ∫ y, Uf y * f y ^ 2 := by
    have P := X.add h
    --> P : Nice fun x => e x + f x
    have I := (((P.tt P).smul tau).add (HI.of ((((Dm.const k0).sub Uf_dm.bi.1).bmul P.sq).int wt_int))).2.symm.trans
      ((((((zero X).add ((zero h).smul 2)).add ((((X.dm.hi X.dm).add ((h.dm.hi X.dm).smul 2)).add (h.dm.hi h.dm)).smul k0)).add ((h.tt h).smul tau)).sub (HI.of ((Uf_dm.bi.1.bmul h.sq).int wt_int))).cg
        (fun x => by simp only [pd_add X.df h.df, Fin.sum_univ_three]; ring) rfl).2
    --> I : (tau * TT (fun x => e x + f x) fun x => e x + f x) + ∫ (x : Space), (k0 - Uf x) * (e x + f x) ^ 2 = ∑ s ∈ range nM, b s * ip (OE 0 s) e + 2 * ∑ s ∈ range nM, b s * ip (OE 0 s) f + k0 * (ip e e + 2 * ip f e + ip f f) + tau * TT f f - ∫ (x : Space), Uf x * f x ^ 2
    have z (g) : ∑ s ∈ range (nS 0), B 0 s * ip (OE 0 s) g = ∑ s ∈ range nM, b s * ip (OE 0 s) g := scg fun s a => by rw [B0 a]
    rw [q0, I, sum_range_succ', z, z, show tri 0 0 = 1 from if_pos rfl, scg (n := nJ) (g := fun k => tri (k + 1) 0 * ∑ s ∈ range (nS (k + 1)), B (k + 1) s * ip (OE (k + 1) s) e + 2 * ∑ s ∈ range (nS (k + 1)), B (k + 1) s * ip (OE (k + 1) s) f)]
    · ring
    --> ⊢ ∀ i < nJ, ((ip ((fJ i).mul (Fn (jV i))).f fun x => e x + f x) * ip (Fn (jU i)).f fun x => e x + f x) + -1 * ((ip ((fJ i).mul (Fn (jU i))).f fun x => e x + f x) * ip (Fn (jV i)).f fun x => e x + f x) = tri (i + 1) 0 * ∑ s ∈ range (nS (i + 1)), B (i + 1) s * ip (OE (i + 1) s) e + 2 * ∑ s ∈ range (nS (i + 1)), B (i + 1) s * ip (OE (i + 1) s) f
    intro k a
    --> k : ℕ;  a : k < nJ
    --> ⊢ ((ip ((fJ k).mul (Fn (jV k))).f fun x => e x + f x) * ip (Fn (jU k)).f fun x => e x + f x) + -1 * ((ip ((fJ k).mul (Fn (jU k))).f fun x => e x + f x) * ip (Fn (jV k)).f fun x => e x + f x) = tri (k + 1) 0 * ∑ s ∈ range (nS (k + 1)), B (k + 1) s * ip (OE (k + 1) s) e + 2 * ∑ s ∈ range (nS (k + 1)), B (k + 1) s * ip (OE (k + 1) s) f
    obtain ⟨u, v⟩ := O.2.1 k a
    --> u : jU k < nM;  v : jV k < nM
    have j0 {g} (n : Nice g) : ip (OE (k + 1) 0) g = ip ((fJ k).mul (Fn (jU k))).f g := by rw [OE_ip _ _ n, Uo_succ a]; /-> ⊢ oT (k + 1) * TT (Xp (src (k + 1) 0)) g + ip (fun x => (fJ k).f x * Xp (src (k + 1) 0) x) g = ip ((fJ k).mul (Fn (jU k))).f g -/ simp [oT, src, TF.mul, Xp, Fn_orb u, Fn_orb v]
    have j1 {g} (n : Nice g) : ip (OE (k + 1) 1) g = ip ((fJ k).mul (Fn (jV k))).f g := by rw [OE_ip _ _ n, Uo_succ a]; /-> ⊢ oT (k + 1) * TT (Xp (src (k + 1) 1)) g + ip (fun x => (fJ k).f x * Xp (src (k + 1) 1) x) g = ip ((fJ k).mul (Fn (jV k))).f g -/ simp [oT, src, TF.mul, Xp, Fn_orb u, Fn_orb v]
    simp only [nS, tri, Nat.add_one_ne_zero, if_false, sum_range_succ _ 1, sum_range_one, j0 X, j0 h, j1 X, j1 h, ip_add (TF.h _) X.dm h.dm, o _ u, o _ v, xi (Fn _).h, OX_ip, ← hB, ell, if_true,
      Nat.add_sub_cancel, one_ne_zero, ← mul_div_assoc, ← sum_div, mul_neg, sum_neg_distrib]; ring
  have E := sle (n := nJ + 1) fun c _ => err_le c (B c) h.dm
  --> E : ∑ i ∈ range (nJ + 1), 2 * ∑ n ∈ range (nT i), (∑ s ∈ range (nS i), B i s * fC0 (rP i s + n)) * ip (ga (o0 + n)) f ≤ ∑ i ∈ range (nJ + 1), (2 * ∑ s ∈ range (nS i), B i s * ip (OE i s) f + (∑ s ∈ range (nS i), B i s * ∑ t ∈ range (nS i), B i t * Err i s t) / dT i + dT i * ip f f)
  have F : ∑ a ∈ range nM, b a * ip (hF (nF + a)) f = ∑ c ∈ range (nJ + 1), ∑ n ∈ range (nT c), (∑ s ∈ range (nS c), B c s * fC0 (rP c s + n)) * ip (ga (o0 + n)) f + k0 * ip f e := by
    have t (c) : nT c ≤ nR := by have := O.1; unfold nT; /-> this : npr ≤ nR  ⊢ (if c = 0 then nR else npr) ≤ nR -/ split_ifs <;> omega
    simp only [hF, cmb, ip_lin (fun m => (ga_nice (_ + m)).dm) h.dm.bi, hO, hL, hC, add_lt_iff_neg_left, Nat.not_lt_zero, if_false, Nat.add_sub_cancel_left]
    --> ⊢ ∑ x ∈ range nM, b x * ∑ x_1 ∈ range nR, ((∑ x_2 ∈ range (nJ + 1), if x_1 < nT x_2 then ∑ x_3 ∈ range (nS x_2), ell x_2 x_3 x * fC0 (rP x_2 x_3 + x_1) else 0) + if x_1 < npr then k0 * fC0 (xP x + x_1) else 0) * ip (ga (o0 + x_1)) f = …
    simp only [add_mul, mul_add, sum_add_distrib]
    --> ⊢ ∑ x ∈ range nM, b x * ∑ x_1 ∈ range nR, … * ip (ga (o0 + x_1)) f + ∑ x ∈ range nM, b x * ∑ x_1 ∈ range nR, (if x_1 < npr then k0 * fC0 (xP x + x_1) else 0) * ip (ga (o0 + x_1)) f = …
    refine congrArg₂ _ ?_ (by
      --> ⊢ … = k0 * ip f e
      rw [xi h.dm]; simp only [ite_mul, zero_mul, sum_lt O.1, ip_comm f, Xi, Xp, cmb, ip_lin (fun m => (ga_nice (_ + m)).dm) h.dm.bi, mul_sum]; congr! 2; /-> x✝¹ : ℕ;  a✝¹ : x✝¹ ∈ range nM;  x✝ : ℕ;  a✝ : x✝ ∈ range npr  ⊢ b x✝¹ * (k0 * fC0 (xP x✝¹ + x✝) * ip (ga (o0 + x✝)) f) = k0 * (b x✝¹ * (fC0 (xP x✝¹ + x✝) * ip (ga (o0 + x✝)) f)) -/ ring)
    --> ⊢ ∑ x ∈ range nM, b x * ∑ x_1 ∈ range nR, (∑ x_2 ∈ range (nJ + 1), if x_1 < nT x_2 then ∑ x_3 ∈ range (nS x_2), ell x_2 x_3 x * fC0 (rP x_2 x_3 + x_1) else 0) * ip (ga (o0 + x_1)) f = ∑ c ∈ range (nJ + 1), ∑ n ∈ range (nT c), (∑ s ∈ range (nS c), B c s * fC0 (rP c s + n)) * ip (ga (o0 + n)) f
    simp only [sum_mul (range (nJ + 1)), sum_comm (s := range nR), ite_mul, zero_mul, sum_lt (t _), mul_sum (range (nJ + 1))]
    --> ⊢ ∑ x ∈ range nM, ∑ i ∈ range (nJ + 1), b x * ∑ i_1 ∈ range (nT i), (∑ x_1 ∈ range (nS i), ell i x_1 x * fC0 (rP i x_1 + i_1)) * ip (ga (o0 + i_1)) f = …
    rw [sum_comm]; refine scg fun c _ => ?_
    --> c : ℕ;  x✝ : c < nJ + 1
    --> ⊢ ∑ x ∈ range nM, b x * ∑ i ∈ range (nT c), (∑ x_1 ∈ range (nS c), ell c x_1 x * fC0 (rP c x_1 + i)) * ip (ga (o0 + i)) f = …
    rw [sw]; refine scg fun n _ => ?_
    --> n : ℕ;  x✝ : n < nT c
    --> ⊢ (∑ t ∈ range nM, b t * ∑ x ∈ range (nS c), ell c x t * fC0 (rP c x + n)) * ip (ga (o0 + n)) f = …
    rw [sw]; /-> ⊢ (∑ m ∈ range (nS c), (∑ t ∈ range nM, b t * ell c m t) * fC0 (rP c m + n)) * ip (ga (o0 + n)) f = … -/ simp only [hB]
  have G : ∑ a ∈ range nM, ∑ c ∈ range nM, b a * Bb a c * b c = k0 * ip e e + ∑ c ∈ range (nJ + 1), (tri c 0 * ∑ s ∈ range (nS c), B c s * ip (OE c s) e - (∑ s ∈ range (nS c), B c s * ∑ t ∈ range (nS c), B c t * Err c s t) / dT c) := by
    simp only [Bb, mul_add, add_mul, sum_add_distrib]; congr 1
    --> ⊢ ∑ x ∈ range nM, ∑ x_1 ∈ range nM, b x * (k0 * XX x x_1) * b x_1 = k0 * ip e e
    · simp only [xi X.dm, ip_comm e (Xi _), xi (Xi_nice _).dm, XX_ip, mul_sum]; congr! 2; /-> x✝¹ : ℕ;  a✝¹ : x✝¹ ∈ range nM;  x✝ : ℕ;  a✝ : x✝ ∈ range nM  ⊢ b x✝¹ * (k0 * XX x✝¹ x✝) * b x✝ = k0 * (b x✝¹ * (b x✝ * XX x✝¹ x✝)) -/ ring
    --> ⊢ ∑ x ∈ range nM, ∑ x_1 ∈ range nM, (b x * ∑ c ∈ range (nJ + 1), ∑ s ∈ range (nS c), ell c s x * Bb1 c s x_1) * b x_1 = …
    refine Eq.trans (b := ∑ c ∈ range (nJ + 1), ∑ s ∈ range (nS c), B c s * ∑ a ∈ range nM, b a * Bb1 c s a) ?_ (scg fun c _ => ?_)
    --> ⊢ … = ∑ c ∈ range (nJ + 1), ∑ s ∈ range (nS c), B c s * ∑ a ∈ range nM, b a * Bb1 c s a
    · simp only [← hB, sum_mul_sum]; simp only [mul_sum, sum_mul, sum_comm (s := range nM) (t := range (nJ + 1)), sum_comm (s := range nM) (t := range (nS _))]; congr! 4; /-> x✝³ : ℕ;  a✝³ : x✝³ ∈ range (nJ + 1);  x✝² : ℕ;  a✝² : x✝² ∈ range (nS x✝³);  x✝¹ : ℕ;  a✝¹ : x✝¹ ∈ range nM;  x✝ : ℕ;  a✝ : x✝ ∈ range nM  ⊢ b x✝¹ * (ell x✝³ x✝² x✝¹ * Bb1 x✝³ x✝² x✝) * b x✝ = b x✝¹ * ell x✝³ x✝² x✝¹ * (b x✝ * Bb1 x✝³ x✝² x✝) -/ ring
    --> c : ℕ;  x✝ : c < nJ + 1  ⊢ ∑ s ∈ range (nS c), B c s * ∑ a ∈ range nM, b a * Bb1 c s a = … - …
    rw [mul_sum, sum_div, ← sum_sub_distrib]; refine scg fun s k => ?_
    --> s : ℕ;  k : s < nS c  ⊢ … = tri c 0 * (B c s * ip (OE c s) e) - (B c s * …) / dT c
    have a1 : ip (OE c s) e = ∑ a ∈ range nM, b a * ∑ n ∈ range npr, fC0 (xP a + n) * opE c s n := by
      rw [xi (OE_dm c s)]; refine scg fun a l => congrArg _ ?_
      --> a : ℕ;  l : a < nM  ⊢ ip (OE c s) (Xi a) = ∑ n ∈ range npr, fC0 (xP a + n) * opE c s n
      rw [Xi, Xp, cmb, ip_lin' (fun _ => (ga_nice _).dm) (OE_dm c s).bi]; refine scg fun n m => congrArg _ ?_
      --> n : ℕ;  m : n < npr  ⊢ ip (OE c s) (ga (o0 + n)) = opE c s n
      have m : n < nT c := by have := O.1; unfold nT; /-> this : npr ≤ nR  ⊢ n < if c = 0 then nR else npr -/ split_ifs <;> omega
      rw [opE, if_pos ⟨k, m⟩, OE, ip_lin (fun _ => Op_dm _ _) (ga_nice _).dm.bi]; /-> ⊢ ∑ m ∈ range npr, fC0 (src c s + m) * ip (Op c (o0 + m)) (ga (o0 + n)) = ∑ m ∈ range npr, fC0 (src c s + m) * opAt c n m -/ simp only [opAt, if_pos m, ip, (opA_hi _ _ _).2]
    simp only [Bb1, if_pos k, mul_sub, sum_sub_distrib, mul_left_comm (b _) (tri _ _), ← mul_sum _ _ (tri _ _), ← a1, ← mul_div_assoc, ← sum_div, mul_comm (Err _ _ _)]
    --> ⊢ B c s * (tri c 0 * ip (OE c s) e) - (B c s * ∑ i ∈ range nM, b i * ∑ x ∈ range (nS c), ell c x i * Err c s x) / dT c = …
    rw [sw]; simp only [hB]; /-> ⊢ B c s * (tri c 0 * ip (OE c s) e) - (B c s * ∑ x ∈ range (nS c), B c x * Err c s x) / dT c = tri c 0 * (B c s * ip (OE c s) e) - (B c s * ∑ x ∈ range (nS c), B c x * Err c s x) / dT c -/ ring
  have n := mul_le_mul_of_nonneg_right O.2.2 ((h.dm.hi h.dm).nn fun _ => mul_self_nonneg _)
  --> n : (kP + kG + ∑ c ∈ range (nJ + 1), dT c) * ip f f ≤ k0 * ip f f
  rw [Q, F, G]
  simp only [sum_add_distrib, sum_sub_distrib, ← mul_sum _ _ (2:ℝ), ← sum_mul _ _ (ip f f)] at E ⊢
  --> E : 2 * ∑ i ∈ range (nJ + 1), … ≤ 2 * ∑ i ∈ range (nJ + 1), … + ∑ x ∈ range (nJ + 1), (∑ s ∈ range (nS x), B x s * ∑ t ∈ range (nS x), B x t * Err x s t) / dT x + (∑ i ∈ range (nJ + 1), dT i) * ip f f
  --> ⊢ (long)
  linarith
theorem one (R : FRad) (M : FMo) (O : FOp) (F : FTree) (L : FLag) (B : FBig) {f} (h : Nice f) (z : ℕ → ℝ) :
    0 ≤ q0 f + ∑ m ∈ range nF, ∑ a ∈ range nM, Om m a * (ip (Fn m).f f * ip (Fn a).f f) + 2 * ∑ i ∈ range nF, ip (Fn i).f f * z i + ∑ i ∈ range nF, ∑ j ∈ range nF, Gm i j * (z i * z j) := by
  obtain ⟨b, hb⟩ : ∃ b : ℕ → ℝ, ∀ a < nM, ∑ c ∈ range nM, b c * OX a c = ip (Fn a).f f := by
    have : Function.Injective (Matrix.of fun a c : Fin nM => OX a c).mulVecLin := by
      refine (injective_iff_map_eq_zero _).2 fun x e => ?_
      --> x : Fin nM → ℝ;  e : (Matrix.of fun a c => OX ↑a ↑c).mulVecLin x = 0  ⊢ x = 0
      have e (i : Fin nM) : ∑ j : Fin nM, OX i j * x j = 0 := congrFun e i
      have := L.2 fun i => if k : i < nM then x ⟨i, k⟩ else 0
      --> this : 0 ≤ ∑ i ∈ range nM, ∑ j ∈ range nM, (if k : i < nM then x ⟨i, k⟩ else 0) * (fun a b => 100 * OX a b - dl a b) i j * if k : j < nM then x ⟨j, k⟩ else 0
      simp only [mul_assoc, ← mul_sum, sum_range, Fin.is_lt, dif_pos, Fin.eta, sub_mul, sum_sub_distrib, e] at this
      --> this : 0 ≤ ∑ x_1, x x_1 * (100 * 0 - ∑ x_2, dl ↑x_1 ↑x_2 * x x_2)
      simp only [dl, Fin.val_inj, ite_mul, one_mul, zero_mul, sum_ite_eq, mem_univ, if_true, mul_zero, zero_sub, mul_neg, sum_neg_distrib] at this
      --> this : 0 ≤ -∑ x_1, x x_1 * x x_1
      exact dotProduct_self_eq_zero.1 (le_antisymm (neg_nonneg.1 this) (sum_nonneg fun _ _ => mul_self_nonneg _))
    obtain ⟨x, e⟩ := LinearMap.surjective_of_injective this fun a => ip (Fn a).f f
    --> x : Fin nM → ℝ;  e : (Matrix.of fun a c => OX ↑a ↑c).mulVecLin x = fun a => ip (Fn ↑a).f f
    exact ⟨fun i => if k : i < nM then x ⟨i, k⟩ else 0, fun a k => by simpa [sum_range, Matrix.mulVec, dotProduct, mul_comm] using congrFun e ⟨a, k⟩⟩
  have X : Nice (lin nM b Xi) := lin_nice Xi_nice
  obtain ⟨g, k, e⟩ : ∃ g, Nice g ∧ f = fun x => lin nM b Xi x + g x := ⟨_, h.add (X.smul (-1)), by ext; /-> x✝ : Space  ⊢ f x✝ = lin nM b Xi x✝ + (f x✝ + -1 * lin nM b Xi x✝) -/ ring⟩
  have I (m) : ip (Fn m).f f = ∑ c ∈ range nM, b c * OX m c + ip (Fn m).f g := by
    rw [e, ip_add (Fn m).h X.dm k.dm, ip_lin' (fun a => (Xi_nice a).dm) (Fn m).h.bi]; /-> ⊢ ∑ m_1 ∈ range nM, b m_1 * ip (Fn m).f (Xi m_1) + ip (Fn m).f g = ∑ c ∈ range nM, b c * OX m c + ip (Fn m).f g -/ simp only [OX_ip]
  have o (a) (l : a < nM) : ip (Fn a).f g = 0 := by linarith [I a, hb a l]
  have S := sand O b k o
  --> S : (tau * TT g g + (kP + kG) * ip g g - ∫ (y : Space), Uf y * g y ^ 2) + 2 * ∑ a ∈ range nM, b a * ip (hF (nF + a)) g + ∑ a ∈ range nM, ∑ c ∈ range nM, b a * Bb a c * b c ≤ q0 fun x => lin nM b Xi x + g x
  rw [← e] at S
  --> S : (tau * TT g g + (kP + kG) * ip g g - ∫ (y : Space), Uf y * g y ^ 2) + 2 * ∑ a ∈ range nM, b a * ip (hF (nF + a)) g + ∑ a ∈ range nM, ∑ c ∈ range nM, b a * Bb a c * b c ≤ q0 f
  obtain ⟨y, hy⟩ : ∃ y : ℕ → ℝ, ∀ m, ∑ c ∈ range nM, b c * Zm c m = y m := ⟨_, fun _ => rfl⟩
  have T := tail R M F L B k o fun t => if t < nF then z t + y t else b (t - nF)
  --> T : 0 ≤ (tau * TT g g + (kP + kG) * ip g g - ∫ (y : Space), Uf y * g y ^ 2) + 2 * ∑ t ∈ range (nF + nM), (if t < nF then z t + y t else b (t - nF)) * ip (hF t) g + ∑ t ∈ range (nF + nM), ∑ u ∈ range (nF + nM), (if t < nF then z t + y t else b (t - nF)) * Bf t u * if u < nF then z u + y u else b (u - nF)
  have sp (u : ℕ → ℝ) : ∑ t ∈ range (nF + nM), (if t < nF then z t + y t else b (t - nF)) * u t = ∑ t ∈ range nF, (z t + y t) * u t + ∑ a ∈ range nM, b a * u (nF + a) := by
    rw [sum_range_add]; /-> ⊢ ∑ x ∈ range nF, (if x < nF then z x + y x else b (x - nF)) * u x + ∑ x ∈ range nM, (if nF + x < nF then z (nF + x) + y (nF + x) else b (nF + x - nF)) * u (nF + x) = … -/ exact congrArg₂ _ (scg fun t a => by rw [if_pos a]) (by simp)
  have gz (m) : ∑ c ∈ range nM, b c * GZ c m = ∑ n ∈ range nF, y n * Gm m n := by simp only [GZ, mul_comm (Gm _ _)]; rw [sw]; /-> ⊢ ∑ m_1 ∈ range nF, (∑ t ∈ range nM, b t * Zm t m_1) * Gm m m_1 = ∑ n ∈ range nF, y n * Gm m n -/ simp only [hy]
  have e1 : ∑ m ∈ range nF, ∑ a ∈ range nM, Om m a * (ip (Fn m).f f * ip (Fn a).f f) = 2 * ∑ m ∈ range nF, ip (Fn m).f f * y m := by
    rw [mul_sum]; refine scg fun m _ => ?_
    --> m : ℕ;  x✝ : m < nF
    --> ⊢ ∑ a ∈ range nM, Om m a * (ip (Fn m).f f * ip (Fn a).f f) = 2 * (ip (Fn m).f f * y m)
    generalize ip (Fn m).f f = p
    --> p : ℝ  ⊢ ∑ a ∈ range nM, Om m a * (p * ip (Fn a).f f) = 2 * (p * y m)
    rw [scg fun a l => by rw [← hb a l]]; simp only [← hy, Zm, sum_div, mul_sum]; rw [sum_comm]; congr! 2; /-> a✝¹ : x✝¹ ∈ range nM;  a✝ : x✝ ∈ range nM  ⊢ Om m x✝ * (p * (b x✝¹ * OX x✝ x✝¹)) = 2 * (p * (b x✝¹ * (Om m x✝ * OX x✝ x✝¹ / 2))) -/ ring
  simp only [mul_assoc _ (Bf _ _), mul_comm (Bf _ _), ← mul_sum, sp] at T
  --> T : 0 ≤ … + 2 * (∑ t ∈ range nF, (z t + y t) * ip (hF t) g + ∑ a ∈ range nM, b a * ip (hF (nF + a)) g) + (∑ t ∈ range nF, (z t + y t) * (∑ t_1 ∈ range nF, (z t_1 + y t_1) * Bf t t_1 + ∑ a ∈ range nM, b a * Bf t (nF + a)) + ∑ a ∈ range nM, b a * (∑ t ∈ range nF, (z t + y t) * Bf (nF + a) t + ∑ a_1 ∈ range nM, b a_1 * Bf (nF + a) (nF + a_1)))
  have e2 : ∑ t ∈ range nF, (z t + y t) * (∑ u ∈ range nF, (z u + y u) * Bf t u + ∑ a ∈ range nM, b a * Bf t (nF + a)) + 2 * ∑ t ∈ range nF, (z t + y t) * ip (hF t) g
      = ∑ t ∈ range nF, (z t + y t) * (∑ u ∈ range nF, z u * Gm t u - ∑ u ∈ range nF, y u * Gm t u) + 2 * ∑ m ∈ range nF, ip (Fn m).f f * y m + 2 * ∑ m ∈ range nF, ip (Fn m).f f * z m := by
    simp only [mul_sum _ _ (2:ℝ)]; rw [← sum_add_distrib, ← sum_add_distrib, ← sum_add_distrib]; refine scg fun t a => ?_
    --> t : ℕ;  a : t < nF
    --> ⊢ … + 2 * ((z t + y t) * ip (hF t) g) = … + 2 * (ip (Fn t).f f * y t) + 2 * (ip (Fn t).f f * z t)
    rw [scg (n := nF) fun u c => by rw [Bf, if_pos a, if_pos c, add_mul], sum_add_distrib, I, hF_lt a]
    --> ⊢ (z t + y t) * (∑ x ∈ range nF, z x * Gm t x + ∑ x ∈ range nF, y x * Gm t x + ∑ a ∈ range nM, b a * Bf t (nF + a)) + 2 * ((z t + y t) * ip (Fn t).f g) = … + 2 * ((∑ c ∈ range nM, b c * OX t c + ip (Fn t).f g) * y t) + 2 * ((∑ c ∈ range nM, b c * OX t c + ip (Fn t).f g) * z t)
    simp only [Bf, if_pos a, add_lt_iff_neg_left, Nat.not_lt_zero, if_false, Nat.add_sub_cancel_left, mul_left_comm (b _) (2:ℝ), ← mul_sum _ _ (2:ℝ), mul_sub (b _), sum_sub_distrib, gz]; /-> ⊢ (z t + y t) * (… + 2 * (∑ x ∈ range nM, b x * OX t x - ∑ x ∈ range nF, y x * Gm t x)) + 2 * ((z t + y t) * ip (Fn t).f g) = (z t + y t) * (∑ x ∈ range nF, z x * Gm t x - ∑ x ∈ range nF, y x * Gm t x) + … + … -/ ring
  have e3 : ∑ a ∈ range nM, b a * (∑ u ∈ range nF, (z u + y u) * Bf (nF + a) u + ∑ c ∈ range nM, b c * Bf (nF + a) (nF + c))
      = ∑ a ∈ range nM, ∑ c ∈ range nM, b a * Bb a c * b c + ∑ t ∈ range nF, (∑ c ∈ range nM, b c * Zm c t) * ∑ c ∈ range nM, b c * GZ c t := by
    rw [← sw, ← sum_add_distrib]; refine scg fun a _ => ?_
    --> a : ℕ;  x✝ : a < nM
    --> ⊢ … = ∑ c ∈ range nM, b a * Bb a c * b c + b a * ∑ m ∈ range nF, Zm a m * ∑ c ∈ range nM, b c * GZ c m
    rw [sum_eq_zero (s := range nF) fun u c => by simp [Bf, mem_range.1 c]]
    --> ⊢ b a * (0 + …) = …
    simp only [Bf, add_lt_iff_neg_left, Nat.not_lt_zero, if_false, Nat.add_sub_cancel_left, zero_add, mul_add, sum_add_distrib, mul_sum, sum_comm (s := range nF) (t := range nM)]
    --> ⊢ ∑ i ∈ range nM, b a * (b i * Bb a i) + ∑ x ∈ range nM, ∑ i ∈ range nF, b a * (b x * (Zm a i * GZ x i)) = ∑ c ∈ range nM, b a * Bb a c * b c + ∑ x ∈ range nM, ∑ i ∈ range nF, b a * (Zm a i * (b x * GZ x i))
    congr 1
    --> ⊢ ∑ i ∈ range nM, b a * (b i * Bb a i) = ∑ c ∈ range nM, b a * Bb a c * b c
    · congr! 1; /-> a✝ : x✝ ∈ range nM  ⊢ b a * (b x✝ * Bb a x✝) = b a * Bb a x✝ * b x✝ -/ ring
    --> ⊢ ∑ x ∈ range nM, ∑ i ∈ range nF, b a * (b x * (Zm a i * GZ x i)) = ∑ x ∈ range nM, ∑ i ∈ range nF, b a * (Zm a i * (b x * GZ x i))
    · congr! 2; /-> a✝¹ : x✝¹ ∈ range nM;  a✝ : x✝ ∈ range nF  ⊢ b a * (b x✝¹ * (Zm a x✝ * GZ x✝¹ x✝)) = b a * (Zm a x✝ * (b x✝¹ * GZ x✝¹ x✝)) -/ ring
  simp only [hy, gz] at e3
  --> e3 : … = … + ∑ x ∈ range nF, y x * ∑ n ∈ range nF, y n * Gm x n
  have e4 : ∑ t ∈ range nF, y t * ∑ u ∈ range nF, z u * Gm t u = ∑ t ∈ range nF, z t * ∑ u ∈ range nF, y u * Gm t u := by
    simp only [mul_sum]; rw [sum_comm]; refine scg fun i _ => scg fun j _ => ?_; simp only [Gm, max_comm i, min_comm i]; /-> i : ℕ;  x✝¹ : i < nF;  j : ℕ;  x✝ : j < nF  ⊢ y j * (z i * Gm0 (max j i * (max j i + 1) / 2 + min j i)) = z i * (y j * Gm0 (max j i * (max j i + 1) / 2 + min j i)) -/ ring
  have e5 : ∑ i ∈ range nF, ∑ j ∈ range nF, Gm i j * (z i * z j) = ∑ t ∈ range nF, z t * ∑ u ∈ range nF, z u * Gm t u := by simp only [mul_sum]; congr! 2; /-> x✝¹ : ℕ;  a✝¹ : x✝¹ ∈ range nF;  x✝ : ℕ;  a✝ : x✝ ∈ range nF  ⊢ Gm x✝¹ x✝ * (z x✝¹ * z x✝) = z x✝¹ * (z x✝ * Gm x✝¹ x✝) -/ ring
  conv_rhs at e2 => simp only [add_mul, mul_sub, sum_add_distrib, sum_sub_distrib]
  --> e2 : … = ∑ x ∈ range nF, z x * ∑ u ∈ range nF, z u * Gm x u + ∑ x ∈ range nF, y x * ∑ u ∈ range nF, z u * Gm x u - (∑ x ∈ range nF, z x * ∑ u ∈ range nF, y u * Gm x u + ∑ x ∈ range nF, y x * ∑ u ∈ range nF, y u * Gm x u) + … + …
  linarith
end Q
end

noncomputable section
namespace Q
open MeasureTheory Finset Numerics St
open scoped RealInnerProductSpace

theorem lower (R : FRad) (M : FMo) (O : FOp) (F : FTree) (L : FLag) (T : FT2) (G : FSos) (P : FPair) (B : FBig) {f} (h : (molecule 12 6 nuclei).IsState f) : Elow ≤ (molecule 12 6 nuclei).energy f := by
  have sm : Sm f := ⟨h.1, h.2.1⟩
  obtain ⟨S, ke, mn⟩ := spinful (n := 10) sm h.2.2.1 h.2.2.2
  --> S : St 10;  ke : S.KE = ∫ (x : Fin (10 + 2) → Space), ∑ i, KI f i x
  --> mn : ∀ (V : (Fin (10 + 2) → Space) → ℝ), Dm (fun x => 1) V → (∀ (p : Equiv.Perm (Fin (10 + 2))) (x : Fin (10 + 2) → Space), V (x ∘ ⇑p) = V x) → S.mn V = ∫ (x : Fin (10 + 2) → Space), V x * f x ^ 2
  have Vb : Dm (fun _ => 1) fun p : Space × Space => Wf p.1 p.2 + Sf p.1 p.2 - dV := (Wf_bd.add Sf_bd).sub (Dm.const _)
  --> Vb : Dm (fun x => 1) fun p => Wf p.1 p.2 + Sf p.1 p.2 - dV
  have so := soften sm nZ RN Enuc Ua uE (fun x y => Wf x y + Sf x y - dV) (fun a _ => Ua_bd a) Vb (fun a k => (R.2.2.1 a k).1) (Ua_le R) fun x y k => pairV_le R k
  --> so : ((1 - 8 * ∑ a ∈ range 6, uE a) * ∫ (x : Fin (11 + 1) → Space), ∑ i, KI f i x) + ∫ (x : Fin (11 + 1) → Space), (1 / 2 * PS (fun x y => Wf x y + Sf x y - dV) x - ∑ i, ∑ a ∈ range 6, Ua a (x i) + Enuc) * f x ^ 2 ≤ ∫ (x : Fin (11 + 1) → Space), ∑ i, KI f i x + Vc nZ RN Enuc x * f x ^ 2
  refine le_trans ?_ (so.trans (le_of_eq (by simp only [Particles.energy, pot_eq, ← kin_eq (sm.cd.differentiable (by simp))]; /-> ⊢ ∫ (x : Fin (11 + 1) → Space), kinetic (fun x => 1) f x + Vc nZ RN Enuc x * f x ^ 2 = ∫ (x : Fin 12 → Space), kinetic (molecule 12 6 nuclei).mass f x + Vc nZ RN Enuc x * f x ^ 2 -/ rfl)))
  --> ⊢ Elow ≤ ((1 - 8 * ∑ a ∈ range 6, uE a) * ∫ (x : Fin (11 + 1) → Space), ∑ i, KI f i x) + ∫ (x : Fin (11 + 1) → Space), (1 / 2 * PS (fun x y => Wf x y + Sf x y - dV) x - ∑ i, ∑ a ∈ range 6, Ua a (x i) + Enuc) * f x ^ 2
  rw [← ke, ← mn _ ((((PS_bd Vb).smul _).sub (US_bd (Dm.sum _ fun a _ => Ua_bd a))).add (Dm.const _)) fun p x => by rw [PS_perm]; congr 2; /-> p : Equiv.Perm (Fin (10 + 2));  x : Fin (10 + 2) → Space  ⊢ ∑ i, ∑ i_1 ∈ range 6, Ua i_1 ((x ∘ ⇑p) i) = ∑ i, ∑ i_1 ∈ range 6, Ua i_1 (x i) -/ exact Equiv.sum_comp p fun i => ∑ a ∈ range 6, Ua a (x i)]
  --> ⊢ Elow ≤ (1 - 8 * ∑ a ∈ range 6, uE a) * S.KE + S.mn fun x => … - ∑ i, ∑ i_1 ∈ range 6, Ua i_1 (x i) + Enuc
  clear so mn ke
  let W0 := ∑ w ∈ range nW, wC w * nhk (wS w) 0
  have Ub : Dm (fun _ => 1) fun x => k0 - Uf x := (Dm.const k0).sub Uf_dm.bi.1
  --> Ub : Dm (fun x => 1) fun x => k0 - Uf x
  have Wb : Dm (fun _ => 1) fun x : Fin 12 → Space => PS Wf x - 2 * ∑ i, (fJ nJ).f (x i) + (12 * W0 + WJ nJ nJ) := ((PS_bd Wf_bd).sub ((US_bd (fJ nJ).bd).smul 2)).add (Dm.const _)
  --> Wb : Dm (fun x => 1) fun x => PS Wf x - 2 * ∑ i, (fJ nJ).f (x i) + (12 * W0 + WJ nJ nJ)
  have e (x : Fin 12 → Space) : 1 / 2 * PS (fun x y => Wf x y + Sf x y - dV) x - ∑ i, ∑ a ∈ range 6, Ua a (x i) + Enuc
      = 1 / 2 * (PS Wf x - 2 * ∑ i, (fJ nJ).f (x i) + (12 * W0 + WJ nJ nJ)) + 1 / 2 * PS Sf x + ∑ i, (k0 - Uf (x i)) + (Elow + costT + costS) := by
    simp only [Ua_sum R, PS, sum_add_distrib, sum_sub_distrib, sum_const, card_erase_of_mem (mem_univ _), card_univ, Fintype.card_fin, nsmul_eq_mul, Elow, W0]; push_cast; ring
  rw [funext e, S.mn_add (((Wb.smul _).add ((PS_bd Sf_bd).smul _)).add (US_bd Ub)) (Dm.const _), S.mn_add ((Wb.smul _).add ((PS_bd Sf_bd).smul _)) (US_bd Ub),
    S.mn_add (Wb.smul _) ((PS_bd Sf_bd).smul _), mn_smul, mn_smul, mn_const]
  --> ⊢ Elow ≤ … + (((1 / 2 * S.mn fun x => PS Wf x - 2 * ∑ i, (fJ nJ).f (x i) + (12 * W0 + WJ nJ nJ)) + 1 / 2 * S.mn (PS Sf) + S.mn fun x => ∑ i, (k0 - Uf (x i))) + (Elow + costT + costS))
  have w := S.liftW Wb nJ fJ (fun k => WJ k nJ) WJ (fun z => by simpa [mul_comm, mul_left_comm, mul_assoc] using W_nn (m := 0) 0 0 nJ z) (fun x t z => by
    --> x : Fin (10 + 2) → Space;  t : ℝ;  z : ℕ → ℝ
    --> ⊢ 0 ≤ (PS Wf x - 2 * ∑ i, (fJ nJ).f (x i) + (12 * W0 + WJ nJ nJ)) * t ^ 2 + 2 * ∑ i ∈ range nJ, (∑ j, (fJ i).f (x j) - WJ i nJ) * t * z i + ∑ i ∈ range nJ, ∑ j ∈ range nJ, WJ i j * (z i * z j)
    obtain ⟨y, a, b⟩ : ∃ y : ℕ → ℝ, (∀ k ∈ range nJ, z k = y k) ∧ y nJ = -t := ⟨fun k => if k < nJ then z k else -t, fun k a => (if_pos (mem_range.1 a)).symm, by simp⟩
    refine (W_nn x t (nJ + 1) y).trans (le_of_eq ?_)
    --> ⊢ (∑ i, ∑ j, Wf (x i) (x j)) * t ^ 2 + 2 * ∑ k ∈ range (nJ + 1), (∑ j, (fJ k).f (x j)) * t * y k + ∑ k ∈ range (nJ + 1), ∑ l ∈ range (nJ + 1), WJ k l * (y k * y l) = …
    have d (x) : Wf x x = W0 := by simp [Wf, d2, W0, nhk_eq]
    simp +contextual only [a]
    --> ⊢ … = … + 2 * ∑ x_1 ∈ range nJ, (∑ j, (fJ x_1).f (x j) - WJ x_1 nJ) * t * y x_1 + ∑ x ∈ range nJ, ∑ x_1 ∈ range nJ, WJ x x_1 * (y x * y x_1)
    simp only [sum_range_succ, b, PS_full, d, sum_const, card_univ, Fintype.card_fin, nsmul_eq_mul, sub_mul _ (WJ _ _), sub_mul _ _ (y _), sum_add_distrib, sum_sub_distrib, WJ_comm nJ,
      mul_neg, neg_mul, sum_neg_distrib, mul_comm (y _) t, mul_assoc]; push_cast; ring) (Jv S.P)
  --> w : 0 ≤ (S.mn fun x => PS Wf x - 2 * ∑ i, (fJ nJ).f (x i) + (12 * W0 + WJ nJ nJ)) + 2 * ∑ i ∈ range nJ, (⟪mulF (fJ i) S.P, Jv S.P i⟫ - WJ i nJ * ⟪S.P, Jv S.P i⟫) + ∑ i ∈ range nJ, ∑ j ∈ range nJ, WJ i j * ⟪Jv S.P i, Jv S.P j⟫
  have ee (u p q : TF) : ⟪mulF u S.P, EE S.P p q⟫ - ⟪mulF u S.P, EE S.P q p⟫ = gam S.P (u.mul q) p - gam S.P (u.mul p) q := by
    have a (σ p q) : ⟪mulF u S.P, fock.d (σ, q) (fock.a (σ, p) S.P)⟫ = ⟪fock.a (σ, u.mul q) S.P, fock.a (σ, p) S.P⟫ + ⟪fock.a (σ, q) S.P, mulF u (fock.a (σ, p) S.P)⟫ := by
      rw [mulF_symm, mulF_d, inner_add_right, fock.adj, fock.adj]
    have b (σ) : ⟪fock.a (σ, q) S.P, mulF u (fock.a (σ, p) S.P)⟫ = ⟪fock.a (σ, p) S.P, mulF u (fock.a (σ, q) S.P)⟫ := by rw [← mulF_symm, real_inner_comm]
    simp only [EE, inner_sum, a, b, sum_add_distrib, gam]; /-> ⊢ ∑ x, ⟪(fock.a (x, u.mul q)) S.P, (fock.a (x, p)) S.P⟫ + ∑ x, ⟪(fock.a (x, p)) S.P, mulF u ((fock.a (x, q)) S.P)⟫ - (∑ x, ⟪(fock.a (x, u.mul p)) S.P, (fock.a (x, q)) S.P⟫ + ∑ x, ⟪(fock.a (x, p)) S.P, mulF u ((fock.a (x, q)) S.P)⟫) = ∑ x, ⟪(fock.a (x, u.mul q)) S.P, (fock.a (x, p)) S.P⟫ - ∑ x, ⟪(fock.a (x, u.mul p)) S.P, (fock.a (x, q)) S.P⟫ -/ ring
  have j (k) : ⟪mulF (fJ k) S.P, Jv S.P k⟫ - WJ k nJ * ⟪S.P, Jv S.P k⟫ = -(gam S.P ((fJ k).mul (Fn (jV k))) (Fn (jU k)) + -1 * gam S.P ((fJ k).mul (Fn (jU k))) (Fn (jV k))) := by
    simp only [Jv, inner_sub_right, ee, EE_one, show gam S.P (Fn (jV k)) (Fn (jU k)) = gam S.P (Fn (jU k)) (Fn (jV k)) from sum_congr rfl fun _ _ => real_inner_comm _ _]; /-> ⊢ … - gam S.P ((fJ k).mul (Fn (jV k))) (Fn (jU k)) - WJ k nJ * (gam S.P (Fn (jU k)) (Fn (jV k)) - gam S.P (Fn (jU k)) (Fn (jV k))) = -(gam S.P ((fJ k).mul (Fn (jV k))) (Fn (jU k)) + -1 * gam S.P ((fJ k).mul (Fn (jU k))) (Fn (jV k))) -/ ring
  simp only [j, sum_neg_distrib] at w
  --> w : 0 ≤ … + 2 * -∑ x ∈ range nJ, (gam S.P ((fJ x).mul (Fn (jV x))) (Fn (jU x)) + -1 * gam S.P ((fJ x).mul (Fn (jU x))) (Fn (jV x))) + …
  obtain ⟨V, t⟩ := t2 S.P S.P_norm M T
  --> V : Bool → ℕ → Fk
  --> t : ∑ σ, (2 * ∑ i ∈ range nF, ⟪(fock.a (σ, Fn i)) S.P, V σ i⟫ + ∑ i ∈ range nF, ∑ j ∈ range nF, Gm i j * ⟪V σ i, V σ j⟫) ≤ 2 * sDD S.P + costT - ∑ x ∈ range nF, ∑ y ∈ range 6, omT x y * g1 S.P x y
  have o := S.lift1 ((((S.qT.smul tau).add (S.qU Ub)).add (Q1.sum (range nJ) fun k => (S.qG ((fJ k).mul (Fn (jV k))) (Fn (jU k))).add ((S.qG ((fJ k).mul (Fn (jU k))) (Fn (jV k))).smul (-1)))).add
    (Q1.sum (range nF) fun m => Q1.sum (range nM) fun a => (S.qG (Fn m) (Fn a)).smul (Om m a))) nF Fn Gm T.2 (fun f k z => one R M O F L B k z) V
  --> o : 0 ≤ (tau * S.KE + S.mn fun x => ∑ i, (k0 - Uf (x i))) + ∑ i ∈ range nJ, (gam S.P ((fJ i).mul (Fn (jV i))) (Fn (jU i)) + -1 * gam S.P ((fJ i).mul (Fn (jU i))) (Fn (jV i))) + ∑ i ∈ range nF, ∑ i_1 ∈ range nM, Om i i_1 * gam S.P (Fn i) (Fn i_1) + ∑ σ, (2 * ∑ i ∈ range nF, ⟪(fock.a (σ, Fn i)) S.P, V σ i⟫ + ∑ i ∈ range nF, ∑ j ∈ range nF, Gm i j * ⟪V σ i, V σ j⟫)
  have om : ∑ m ∈ range nF, ∑ a ∈ range nM, Om m a * gam S.P (Fn m) (Fn a) = ∑ x ∈ range nF, ∑ y ∈ range 6, omT x y * g1 S.P x y + S2 omS (g1 S.P) := by
    simp only [Om, add_mul, sum_add_distrib, ite_mul, zero_mul, sum_ite_irrel, sum_const_zero, sum_lt M.1, sum_lt M.2]; /-> ⊢ ∑ x ∈ range nF, ∑ i ∈ range 6, omT x i * gam S.P (Fn x) (Fn i) + ∑ i ∈ range nM, ∑ x ∈ range nM, omS i x * gam S.P (Fn i) (Fn x) = … -/ rfl
  have p := two S M P G
  --> p : Phi (g2 S.P) ≤ 1 / 2 * S.mn (PS Sf)
  rw [Phi] at p
  --> p : (∑ k ∈ range nPc, gD1 k (g2 S.P) + -1 * rD (g2 S.P) + S4 nM fun p q r s => zS p q r s * g2 S.P p q r s) ≤ 1 / 2 * S.mn (PS Sf)
  rw [show 1 - 8 * ∑ a ∈ range 6, uE a = tau from rfl]
  --> ⊢ Elow ≤ tau * S.KE + …
  linarith [sos S.P S.P_norm G, sDD_eq T S.P]
end Q
end

noncomputable section
namespace Q
open MeasureTheory Finset Function Filter Topology

section
variable {n : ℕ}
def PD (i : Fin n) (d : Fin 3) (f : (Fin n → Space) → ℝ) (x : Fin n → Space) : ℝ := fderiv ℝ f x (Pi.single i (ev d))
def CI (F : ℝ → (Fin n → Space) → ℝ) : Prop := (∀ t, Integrable (F t)) ∧ Continuous fun t => ∫ x, F t x
lemma CI.add {F G : ℝ → (Fin n → Space) → ℝ} (h : CI F) (k : CI G) : CI fun t x => F t x + G t x := …  -- left out, as it's much like another proof
lemma CI.sum {ι : Type} [Fintype ι] {F : ι → ℝ → (Fin n → Space) → ℝ} (h : ∀ i, CI (F i)) : CI fun t x => ∑ i, F i t x := …  -- left out, as it's much like another proof
lemma CI.mk' {G F : (Fin n → Space) → ℝ} (c : Continuous G) (s : HasCompactSupport G) (i : Integrable F) (k : ℕ) : CI fun t x => t ^ k * (G (t • x) * F x) := …  -- left out, as it's proved elsewhere
lemma cutoff {up : ℕ} {V : (Fin n → Space) → ℝ} (hV : ∀ F, Dm qw F → Integrable fun x => V x * F x) {E : ℝ}
    (h : ∀ f, Sm f → Pauli up f → ∫ x, f x ^ 2 = 1 → E ≤ ∫ x, kinetic (fun _ => 1) f x + V x * f x ^ 2)
    {f} (cd : ContDiff ℝ (⊤ : ℕ∞) f) (P : Pauli up f) (a : Dm qw f) (b : ∀ i d, Dm qw (PD i d f)) : 0 ≤ ∫ x, ∑ i, ∑ d, 1 / 2 * PD i d f x ^ 2 + (V x - E) * f x ^ 2 := by
  have A (f) (s : Sm f) (P : Pauli up f) : 0 ≤ ∫ x, ∑ i, ∑ d, 1 / 2 * PD i d f x ^ 2 + (V x - E) * f x ^ 2 := by
    rcases (show 0 ≤ ∫ x, f x ^ 2 from integral_nonneg fun x => sq_nonneg (f x)).eq_or_lt with z | z
    --> z : 0 = ∫ (x : Fin n → Space), f x ^ 2
    · refine integral_nonneg_of_ae ?_
      --> ⊢ 0 ≤ᵐ[volume] fun x => ∑ i, ∑ d, 1 / 2 * PD i d f x ^ 2 + (V x - E) * f x ^ 2
      filter_upwards [(integral_eq_zero_iff_of_nonneg (fun x => sq_nonneg (f x)) (s.sq.int qw_int)).1 z.symm] with x (e : f x ^ 2 = 0)
      --> x : Fin n → Space;  e : f x ^ 2 = 0  ⊢ 0 x ≤ ∑ i, ∑ d, 1 / 2 * PD i d f x ^ 2 + (V x - E) * f x ^ 2
      rw [e, mul_zero]; /-> ⊢ 0 x ≤ ∑ i, ∑ d, 1 / 2 * PD i d f x ^ 2 + 0 -/ exact add_nonneg (by positivity) le_rfl
    --> z : 0 < ∫ (x : Fin n → Space), f x ^ 2
    obtain ⟨c, hc⟩ : ∃ c : ℝ, c ^ 2 = (∫ x, f x ^ 2)⁻¹ := ⟨_, Real.sq_sqrt (inv_pos.2 z).le⟩
    have t : Sm fun x => c * f x := ⟨contDiff_const.mul s.cd, s.cs.mul_left⟩
    have := h _ t (fun i j a b x => by simp only [P i j a b x]; ring) (by simp only [mul_pow, integral_const_mul, hc]; /-> ⊢ (∫ (x : Fin n → Space), f x ^ 2)⁻¹ * ∫ (a : Fin n → Space), f a ^ 2 = 1 -/ exact inv_mul_cancel₀ z.ne')
    --> this : E ≤ ∫ (x : Fin n → Space), kinetic (fun x => 1) (fun x => c * f x) x + V x * (c * f x) ^ 2
    have I : Integrable fun x => kinetic (fun _ => 1) (fun x => c * f x) x + V x * (c * f x) ^ 2 := by
      simp only [kin_eq (t.cd.differentiable (by simp))]; /-> ⊢ Integrable (fun x => ∑ i, KI (fun x => c * f x) i x + V x * (c * f x) ^ 2) volume -/ exact ((Dm.sum _ fun i _ => t.kd i).int qw_int).add (hV _ t.sq)
    --> I : Integrable (fun x => kinetic (fun x => 1) (fun x => c * f x) x + V x * (c * f x) ^ 2) volume
    refine le_of_le_of_eq ?_ ((((HI.of I).smul (∫ x, f x ^ 2)).sub ((HI.of (s.sq.int qw_int)).smul E)).cg (fun x => ?_) rfl).2.symm
    --> ⊢ 0 ≤ ((∫ (x : Fin n → Space), f x ^ 2) * ∫ (x : Fin n → Space), kinetic (fun x => 1) (fun x => c * f x) x + V x * (c * f x) ^ 2) - E * ∫ (x : Fin n → Space), f x ^ 2
    · nlinarith
    --> x : Fin n → Space
    --> ⊢ … = (∫ (x : Fin n → Space), f x ^ 2) * (kinetic (fun x => 1) (fun x => c * f x) x + V x * (c * f x) ^ 2) - E * f x ^ 2
    simp only [kinetic, fderiv_const_mul (s.cd.differentiable (by simp) x), ContinuousLinearMap.smul_apply, smul_eq_mul, mul_pow, hc, PD, ev, ← sum_div, ← mul_sum]; field_simp; /-> ⊢ ∑ x_1, ∑ x_2, (fderiv ℝ f x) (Pi.single x_1 (EuclideanSpace.single x_2 1)) ^ 2 + 2 * (V x - E) * f x ^ 2 = ∑ x_1, ∑ x_2, (fderiv ℝ f x) (Pi.single x_1 (EuclideanSpace.single x_2 1)) ^ 2 + 2 * V x * f x ^ 2 - 2 * E * f x ^ 2 -/ ring
  let β : ContDiffBump (0 : Space) := ⟨1, 2, one_pos, one_lt_two⟩
  obtain ⟨B, s, one, sy⟩ : ∃ B : (Fin n → Space) → ℝ, Sm B ∧ B 0 = 1 ∧ ∀ (p : Equiv.Perm (Fin n)) x, B (x ∘ p) = B x := by
    refine ⟨fun x => ∏ i, β (x i), ⟨contDiff_prod fun i _ => β.contDiff.comp (contDiff_apply ℝ _ i), ?_⟩, prod_eq_one fun i _ => β.one_of_mem_closedBall (by simp [β]), fun p x => Equiv.prod_comp p fun i => β (x i)⟩
    --> ⊢ HasCompactSupport fun x => ∏ i, ↑β (x i)
    refine .intro (isCompact_univ_pi fun _ => β.hasCompactSupport) fun x k => ?_
    --> x : Fin n → Space;  k : x ∉ Set.univ.pi fun x => tsupport ↑β  ⊢ ∏ i, ↑β (x i) = 0
    obtain ⟨i, k⟩ := not_forall.1 (mt Set.mem_univ_pi.2 k)
    --> i : Fin n;  k : x i ∉ tsupport ↑β
    exact prod_eq_zero (mem_univ i) (image_eq_zero_of_notMem_tsupport k)
  have cB := s.cd.continuous
  --> cB : Continuous B
  have dB (i d) : Continuous (PD i d B) := (s.cd.continuous_fderiv (by simp)).clm_apply continuous_const
  have sB (i d) : HasCompactSupport (PD i d B) := s.cs.fderiv_apply ℝ _
  have m {u v : (Fin n → Space) → ℝ} (a : Dm qw u) (b : Dm qw v) := (a.mono qw_le).bmul b
  --> m : ∀ {u v : (Fin n → Space) → ℝ}, Dm qw u → Dm qw v → Dm qw fun x => u x * v x
  have C := ((CI.sum fun i => CI.sum fun d => ((CI.mk' ((dB i d).mul (dB i d)) (sB i d).mul_left (((m a a).smul (1 / 2)).int qw_int) 2).add (CI.mk' (cB.mul (dB i d)) (sB i d).mul_left ((m a (b i d)).int qw_int) 1)).add
    (CI.mk' (cB.mul cB) s.cs.mul_left (((m (b i d) (b i d)).smul (1 / 2)).int qw_int) 0)).add (CI.mk' (cB.mul cB) s.cs.mul_left ((hV _ (m a a)).sub (((m a a).smul E).int qw_int)) 0)).2
  --> C : Continuous fun t => ∫ (x : Fin n → Space), (fun t x => ∑ i, ∑ i_1, (t ^ 2 * ((PD i i_1 B * PD i i_1 B) (t • x) * (1 / 2 * (f x * f x))) + t ^ 1 * ((B * PD i i_1 B) (t • x) * (f x * PD i i_1 f x)) + t ^ 0 * ((B * B) (t • x) * (1 / 2 * (PD i i_1 f x * PD i i_1 f x)))) + t ^ 0 * ((B * B) (t • x) * ((fun x => V x * (f x * f x)) - fun x => E * (f x * f x)) x)) t x
  refine le_of_le_of_eq (ge_of_tendsto (x := 𝓝[≠] (0:ℝ)) ((C.tendsto 0).mono_left nhdsWithin_le_nhds) (eventually_nhdsWithin_of_forall fun t (ht : t ≠ 0) => ?_)) ?_
  --> t : ℝ;  ht : t ≠ 0
  --> ⊢ 0 ≤ ∫ (x : Fin n → Space), (fun t x => ∑ i, ∑ i_1, (t ^ 2 * ((PD i i_1 B * PD i i_1 B) (t • x) * (1 / 2 * (f x * f x))) + t ^ 1 * ((B * PD i i_1 B) (t • x) * (f x * PD i i_1 f x)) + t ^ 0 * ((B * B) (t • x) * (1 / 2 * (PD i i_1 f x * PD i i_1 f x)))) + t ^ 0 * ((B * B) (t • x) * ((fun x => V x * (f x * f x)) - fun x => E * (f x * f x)) x)) t x
  · refine le_of_le_of_eq (A (fun x => B (t • x) * f x) ⟨(s.cd.comp (contDiff_const_smul t)).mul cd, (s.cs.comp_smul ht).mul_right⟩ fun i j u v x => ?_) ?_
    --> i j : Fin n;  u : i ≠ j;  v : ↑i < up ↔ ↑j < up;  x : Fin n → Space
    --> ⊢ (fun x => B (t • x) * f x) (x ∘ ⇑(Equiv.swap i j)) = -(fun x => B (t • x) * f x) x
    · show B ((t • x) ∘ _) * _ = _; rw [sy, P i j u v]; /-> ⊢ B (t • x) * -f x = -(fun x => B (t • x) * f x) x -/ ring
    --> ⊢ ∫ (x : Fin n → Space), ∑ i, ∑ d, 1 / 2 * PD i d (fun x => B (t • x) * f x) x ^ 2 + (V x - E) * (B (t • x) * f x) ^ 2 = …
    congr 1; ext x
    --> x : Fin n → Space
    --> ⊢ ∑ i, ∑ d, 1 / 2 * PD i d (fun x => B (t • x) * f x) x ^ 2 + (V x - E) * (B (t • x) * f x) ^ 2 = (fun t x => ∑ i, ∑ i_1, (t ^ 2 * ((PD i i_1 B * PD i i_1 B) (t • x) * (1 / 2 * (f x * f x))) + t ^ 1 * ((B * PD i i_1 B) (t • x) * (f x * PD i i_1 f x)) + t ^ 0 * ((B * B) (t • x) * (1 / 2 * (PD i i_1 f x * PD i i_1 f x)))) + t ^ 0 * ((B * B) (t • x) * ((fun x => V x * (f x * f x)) - fun x => E * (f x * f x)) x)) t x
    have e (i d) : PD i d (fun x => B (t • x) * f x) x = B (t • x) * PD i d f x + f x * (t * PD i d B (t • x)) := by
      have := (((s.cd.differentiable (by simp) _).hasFDerivAt.comp x ((hasFDerivAt_id x).const_smul t)).mul (cd.differentiable (by simp) x).hasFDerivAt).fderiv
      --> this : fderiv ℝ (B ∘ (t • id) * f) x = (B ∘ (t • id)) x • fderiv ℝ f x + f x • fderiv ℝ B ((t • id) x) ∘SL (t • ContinuousLinearMap.id ℝ (Fin n → Space))
      refine (congrArg (fun T : (Fin n → Space) →L[ℝ] ℝ => T (Pi.single i (ev d))) this).trans ?_
      --> ⊢ ((B ∘ (t • id)) x • fderiv ℝ f x + f x • fderiv ℝ B ((t • id) x) ∘SL (t • ContinuousLinearMap.id ℝ (Fin n → Space))) (Pi.single i (ev d)) = …
      simp [PD]
    simp only [e, Pi.mul_apply, Pi.sub_apply]; congr 1
    --> ⊢ ∑ x_1, ∑ x_2, 1 / 2 * (B (t • x) * PD x_1 x_2 f x + f x * (t * PD x_1 x_2 B (t • x))) ^ 2 = ∑ x_1, ∑ x_2, (t ^ 2 * (PD x_1 x_2 B (t • x) * PD x_1 x_2 B (t • x) * (1 / 2 * (f x * f x))) + t ^ 1 * (B (t • x) * PD x_1 x_2 B (t • x) * (f x * PD x_1 x_2 f x)) + t ^ 0 * (B (t • x) * B (t • x) * (1 / 2 * (PD x_1 x_2 f x * PD x_1 x_2 f x))))
    · congr! 2; /-> x✝¹ : Fin n;  a✝¹ : x✝¹ ∈ univ;  x✝ : Fin 3;  a✝ : x✝ ∈ univ  ⊢ 1 / 2 * (B (t • x) * PD x✝¹ x✝ f x + f x * (t * PD x✝¹ x✝ B (t • x))) ^ 2 = t ^ 2 * (PD x✝¹ x✝ B (t • x) * PD x✝¹ x✝ B (t • x) * (1 / 2 * (f x * f x))) + t ^ 1 * (B (t • x) * PD x✝¹ x✝ B (t • x) * (f x * PD x✝¹ x✝ f x)) + t ^ 0 * (B (t • x) * B (t • x) * (1 / 2 * (PD x✝¹ x✝ f x * PD x✝¹ x✝ f x))) -/ ring
    --> ⊢ (V x - E) * (B (t • x) * f x) ^ 2 = t ^ 0 * (B (t • x) * B (t • x) * (V x * (f x * f x) - E * (f x * f x)))
    · ring
  --> ⊢ ∫ (x : Fin n → Space), (fun t x => ∑ i, ∑ i_1, (t ^ 2 * ((PD i i_1 B * PD i i_1 B) (t • x) * (1 / 2 * (f x * f x))) + t ^ 1 * ((B * PD i i_1 B) (t • x) * (f x * PD i i_1 f x)) + t ^ 0 * ((B * B) (t • x) * (1 / 2 * (PD i i_1 f x * PD i i_1 f x)))) + t ^ 0 * ((B * B) (t • x) * ((fun x => V x * (f x * f x)) - fun x => E * (f x * f x)) x)) 0 x = …
  · congr 1; ext x; simp only [Pi.mul_apply, Pi.sub_apply, zero_smul, one]; congr 1
    --> x : Fin n → Space
    --> ⊢ ∑ x_1, ∑ x_2, (0 ^ 2 * (PD x_1 x_2 B 0 * PD x_1 x_2 B 0 * (1 / 2 * (f x * f x))) + 0 ^ 1 * (1 * PD x_1 x_2 B 0 * (f x * PD x_1 x_2 f x)) + 0 ^ 0 * (1 * 1 * (1 / 2 * (PD x_1 x_2 f x * PD x_1 x_2 f x)))) = ∑ i, ∑ d, 1 / 2 * PD i d f x ^ 2
    · congr! 2; /-> x✝¹ : Fin n;  a✝¹ : x✝¹ ∈ univ;  x✝ : Fin 3;  a✝ : x✝ ∈ univ  ⊢ 0 ^ 2 * (PD x✝¹ x✝ B 0 * PD x✝¹ x✝ B 0 * (1 / 2 * (f x * f x))) + 0 ^ 1 * (1 * PD x✝¹ x✝ B 0 * (f x * PD x✝¹ x✝ f x)) + 0 ^ 0 * (1 * 1 * (1 / 2 * (PD x✝¹ x✝ f x * PD x✝¹ x✝ f x))) = 1 / 2 * PD x✝¹ x✝ f x ^ 2 -/ ring
    --> x : Fin n → Space  ⊢ 0 ^ 0 * (1 * 1 * (V x * (f x * f x) - E * (f x * f x))) = (V x - E) * f x ^ 2
    · ring
def Pr (u : Fin n → Space → ℝ) (x : Fin n → Space) : ℝ := ∏ i, u i (x i)
lemma Pr_dm {u : Fin n → Space → ℝ} (h : ∀ i, Dm wt (u i)) : Dm qw (Pr u) := by
  choose m C c b using h
  --> m : ∀ (i : Fin n), Measurable (u i);  C : Fin n → ℝ;  c : ∀ (i : Fin n), 0 ≤ C i
  --> b : ∀ (i : Fin n) (x : Space), |u i x| ≤ C i * wt x
  exact ⟨Finset.measurable_prod _ fun i _ => (m i).comp (measurable_pi_apply i), ∏ i, C i, prod_nonneg fun i _ => c i, fun x => by
    --> x : Fin n → Space  ⊢ |Pr u x| ≤ (∏ i, C i) * qw x
    rw [Pr, abs_prod, qw, ← prod_mul_distrib]; /-> ⊢ ∏ x_1, |u x_1 (x x_1)| ≤ ∏ x_1, C x_1 * wt (x x_1) -/ exact prod_le_prod (fun _ _ => abs_nonneg _) fun i _ => b i _⟩
lemma int_one (u : Fin n → Space → ℝ) (i) (g : Space → ℝ) : ∫ x : Fin n → Space, g (x i) * ∏ l ∈ univ.erase i, u l (x l) = (∫ x, g x) * ∏ l ∈ univ.erase i, ∫ x, u l x := by
  have := integral_fintype_prod_volume_eq_prod (update u i g)
  simp only [← mul_prod_erase univ _ (mem_univ i), update_self] at this
  have e (l) (h : l ∈ univ.erase i) : update u i g l = u l := update_of_ne (ne_of_mem_erase h) _ _
  simpa +contextual only [e] using this
def Cl (f g : Space → ℝ) : ℝ := ∫ y, g y * ∫ x, f x * (1 / ‖x - y‖)
lemma int_two {u : Fin (n+1) → Space → ℝ} (h : ∀ i, Dm wt (u i)) {i j} (k : j ≠ i) : ∫ x, 1 / ‖x i - x j‖ * Pr u x = Cl (u i) (u j) * ∏ l ∈ (univ.erase i).erase j, ∫ x, u l x := by
  rw [int_ins i (sing2 k (Pr_dm h))]
  --> ⊢ ∫ (z : Fin n → Space) (y : Space), 1 / ‖i.insertNth y z i - i.insertNth y z j‖ * Pr u (i.insertNth y z) = …
  obtain ⟨j, rfl⟩ := Fin.exists_succAbove_eq k
  --> j : Fin n;  k : i.succAbove j ≠ i
  --> ⊢ ∫ (z : Fin n → Space) (y : Space), 1 / ‖i.insertNth y z i - i.insertNth y z (i.succAbove j)‖ * Pr u (i.insertNth y z) = Cl (u i) (u (i.succAbove j)) * ∏ l ∈ (univ.erase i).erase (i.succAbove j), ∫ (x : Space), u l x
  have : (univ.erase i).erase (i.succAbove j) = (univ.erase j).map i.succAboveEmb := by rw [map_erase, Fin.univ_succAbove n i, erase_cons]; /-> ⊢ (Finset.map i.succAboveEmb univ).erase (i.succAbove j) = (Finset.map i.succAboveEmb univ).erase (i.succAboveEmb j) -/ rfl
  rw [this, prod_map, Cl, ← int_one]; congr 1; ext z
  --> z : Fin n → Space
  --> ⊢ ∫ (y : Space), … = (u (i.succAbove j) (z j) * ∫ (x : Space), u i x * (1 / ‖x - z j‖)) * ∏ l ∈ univ.erase j, u (i.succAboveEmb l) (z l)
  simp only [Pr, Fin.prod_univ_succAbove _ i, Fin.insertNth_apply_same, Fin.insertNth_apply_succAbove, ← mul_prod_erase univ _ (mem_univ j), ← integral_const_mul, ← integral_mul_const, Fin.coe_succAboveEmb]
  --> ⊢ ∫ (y : Space), 1 / ‖y - z j‖ * (u i y * (u (i.succAbove j) (z j) * ∏ x ∈ univ.erase j, u (i.succAbove x) (z x))) = ∫ (a : Space), u (i.succAbove j) (z j) * (u i a * (1 / ‖a - z j‖)) * ∏ x ∈ univ.erase j, u (i.succAbove x) (z x)
  congr 1; ext y; /-> y : Space  ⊢ … = u (i.succAbove j) (z j) * (u i y * (1 / ‖y - z j‖)) * … -/ ring
def h1b (Z : ℕ → ℝ) (R : ℕ → Space) (f g : Space → ℝ) : ℝ := TT f g - ∑ a ∈ range 6, Z a * ∫ x, f x * g x * (1 / ‖x - R a‖)
theorem trial {ι : Type} [Fintype ι] (C : ι → ℝ) (u : ι → Fin (n+1) → Space → ℝ) (hu : ∀ t i, Nice (u t i)) {up Z R e E}
    (h : ∀ f : (Fin (n+1) → Space) → ℝ, Sm f → Pauli up f → ∫ x, f x ^ 2 = 1 → E ≤ ∫ x, kinetic (fun _ => 1) f x + Vc Z R e x * f x ^ 2) (P : Pauli up fun x => ∑ t, C t * Pr (u t) x) :
    0 ≤ ∑ s, ∑ t, C s * C t * (∑ i, h1b Z R (u s i) (u t i) * ∏ l ∈ univ.erase i, ip (u s l) (u t l)
      + 1 / 2 * ∑ i, ∑ j ∈ univ.erase i, Cl (fun x => u s i x * u t i x) (fun x => u s j x * u t j x) * ∏ l ∈ (univ.erase i).erase j, ip (u s l) (u t l) + (e - E) * ∏ l, ip (u s l) (u t l)) := by
  have cd : ContDiff ℝ (⊤ : ℕ∞) fun x => ∑ t, C t * Pr (u t) x := ContDiff.sum fun t _ => contDiff_const.mul (contDiff_prod fun i _ => (hu t i).cd.comp (contDiff_apply ℝ _ i))
  have D (i d x) : PD i d (fun x => ∑ t, C t * Pr (u t) x) x = ∑ t, C t * (pd d (u t i) (x i) * ∏ l ∈ univ.erase i, u t l (x l)) := by
    rw [PD, ← pd_upd (cd.differentiable (by simp))]
    --> ⊢ pd d (fun y => ∑ t, C t * Pr (u t) (update x i y)) (x i) = …
    have e (t y) : C t * Pr (u t) (update x i y) = (C t * ∏ l ∈ univ.erase i, u t l (x l)) * u t i y := by
      rw [Pr, ← mul_prod_erase univ _ (mem_univ i), update_self, prod_congr rfl fun l h => by rw [update_of_ne (ne_of_mem_erase h)]]; /-> ⊢ C t * (u t i y * ∏ l ∈ univ.erase i, u t l (x l)) = (C t * ∏ l ∈ univ.erase i, u t l (x l)) * u t i y -/ ring
    simp only [e]; rw [pd, fderiv_fun_sum fun t _ => ((hu t i).smul _).df _, ContinuousLinearMap.sum_apply]
    --> ⊢ ∑ i_1, (fderiv ℝ (fun x_1 => (C i_1 * ∏ l ∈ univ.erase i, u i_1 l (x l)) * u i_1 i x_1) (x i)) (ev d) = …
    exact sum_congr rfl fun t _ => (pd_smul (hu t i).df _ d _).trans (by ring)
  have dd (t i d) : Dm qw fun x : Fin (n+1) → Space => pd d (u t i) (x i) * ∏ l ∈ univ.erase i, u t l (x l) := by
    convert Pr_dm (u := update (u t) i (pd d (u t i))) fun l => by rw [update_apply]; split_ifs; exacts [(hu t i).dd d, (hu t l).dm] using 2 with x
    --> x : Fin (n + 1) → Space
    --> ⊢ pd d (u t i) (x i) * ∏ l ∈ univ.erase i, u t l (x l) = Pr (update (u t) i (pd d (u t i))) x
    rw [Pr, ← mul_prod_erase univ _ (mem_univ i), update_self]; /-> ⊢ … = pd d (u t i) (x i) * ∏ x_1 ∈ univ.erase i, update (u t) i (pd d (u t i)) x_1 (x x_1) -/ exact congrArg _ (prod_congr rfl fun l h => by rw [update_of_ne (ne_of_mem_erase h)])
  have uu (s t l) := ((hu s l).dm.mono wt_le).bmul (hu t l).dm
  --> uu : ∀ (s t : ι) (l : Fin (n + 1)), Dm wt fun x => u s l x * u t l x
  refine (cutoff (fun F k => (Vc_hi Z R e k).1) h cd P (Dm.sum _ fun t _ => (Pr_dm fun i => (hu t i).dm).smul _) fun i d => by rw [funext (D i d)]; exact Dm.sum _ fun t _ => (dd t i d).smul _).trans (le_of_eq ?_)
  --> ⊢ ∫ (x : Fin (n + 1) → Space), ∑ i, ∑ d, 1 / 2 * PD i d (fun x => ∑ t, C t * Pr (u t) x) x ^ 2 + (Vc Z R e x - E) * (∑ t, C t * Pr (u t) x) ^ 2 = …
  have K (s t i d) : HI (fun x : Fin (n+1) → Space => (pd d (u s i) (x i) * ∏ l ∈ univ.erase i, u s l (x l)) * (pd d (u t i) (x i) * ∏ l ∈ univ.erase i, u t l (x l))) (ip (pd d (u s i)) (pd d (u t i)) * ∏ l ∈ univ.erase i, ip (u s l) (u t l)) :=
    ⟨(((dd s i d).mono qw_le).bmul (dd t i d)).int qw_int, by simp only [ip]; rw [← int_one]; /-> s t : ι;  i : Fin (n + 1);  d : Fin 3  ⊢ ∫ (x : Fin (n + 1) → Space), (pd d (u s i) (x i) * ∏ l ∈ univ.erase i, u s l (x l)) * (pd d (u t i) (x i) * ∏ l ∈ univ.erase i, u t l (x l)) = ∫ (x : Fin (n + 1) → Space), pd d (u s i) (x i) * pd d (u t i) (x i) * ∏ l ∈ univ.erase i, u s l (x l) * u t l (x l) -/ simp only [prod_mul_distrib, mul_mul_mul_comm (pd d (u s i) _) (pd d _ _)]⟩
  refine ((HI.sum univ fun s _ => HI.sum univ fun t _ => (((HI.sum univ fun i _ => HI.sum univ fun d _ => (K s t i d).smul (1 / 2)).add
    ((Vc_hi Z R e (Pr_dm (uu s t))).sub ((HI.of ((Pr_dm (uu s t)).int qw_int)).smul E))).cg (fun _ => rfl) ?_).smul (C s * C t)).cg (fun x => ?_) rfl).2
  --> s : ι;  x✝¹ : s ∈ univ;  t : ι;  x✝ : t ∈ univ  ⊢ (long)
  · have a (i a) : ∫ x, 1 / ‖x i - R a‖ * Pr (fun l x => u s l x * u t l x) x = (∫ x, u s i x * u t i x * (1 / ‖x - R a‖)) * ∏ l ∈ univ.erase i, ip (u s l) (u t l) := by
      simp only [ip]; rw [← int_one]; congr 1; ext x; rw [Pr, ← mul_prod_erase univ _ (mem_univ i)]; /-> x : Fin (n + 1) → Space  ⊢ 1 / ‖x i - R a‖ * (u s i (x i) * u t i (x i) * ∏ x_1 ∈ univ.erase i, u s x_1 (x x_1) * u t x_1 (x x_1)) = u s i (x i) * u t i (x i) * (1 / ‖x i - R a‖) * ∏ l ∈ univ.erase i, u s l (x l) * u t l (x l) -/ ring
    have b : ∫ x, Pr (fun l x => u s l x * u t l x) x = ∏ l, ip (u s l) (u t l) := integral_fintype_prod_volume_eq_prod fun l x => u s l x * u t l x
    simp only [fun i => sum_congr rfl fun j (h : j ∈ univ.erase i) => int_two (uu s t) (ne_of_mem_erase h), b]
    simp only [a, h1b, TT, ((hu _ _).tt' (hu _ _)).2, sub_mul, sum_mul, sum_sub_distrib, mul_assoc, ip]; ring
  --> x : Fin (n + 1) → Space
  --> ⊢ … = ∑ i, ∑ i_1, C i * C i_1 * (∑ i_2, ∑ i_3, 1 / 2 * ((pd i_3 (u i i_2) (x i_2) * ∏ l ∈ univ.erase i_2, u i l (x l)) * (pd i_3 (u i_1 i_2) (x i_2) * ∏ l ∈ univ.erase i_2, u i_1 l (x l))) + (Vc Z R e x * Pr (fun i_2 x => u i i_2 x * u i_1 i_2 x) x - E * Pr (fun i_2 x => u i i_2 x * u i_1 i_2 x) x))
  · simp only [D, pow_two, sum_mul_sum, mul_add, sum_add_distrib]; simp only [mul_sum, sum_comm (s := (univ : Finset (Fin _))) (t := (univ : Finset ι))]; congr 1
    --> ⊢ ∑ x_1, ∑ y, ∑ x_2, ∑ x_3, 1 / 2 * (C x_1 * (pd x_3 (u x_1 x_2) (x x_2) * ∏ l ∈ univ.erase x_2, u x_1 l (x l)) * (C y * (pd x_3 (u y x_2) (x x_2) * ∏ l ∈ univ.erase x_2, u y l (x l)))) = ∑ x_1, ∑ x_2, ∑ x_3, ∑ i, C x_1 * C x_2 * (1 / 2 * ((pd i (u x_1 x_3) (x x_3) * ∏ l ∈ univ.erase x_3, u x_1 l (x l)) * (pd i (u x_2 x_3) (x x_3) * ∏ l ∈ univ.erase x_3, u x_2 l (x l))))
    · congr! 4; ring
    --> ⊢ ∑ x_1, ∑ i, (Vc Z R e x - E) * (C x_1 * Pr (u x_1) x * (C i * Pr (u i) x)) = ∑ x_1, ∑ x_2, C x_1 * C x_2 * (Vc Z R e x * Pr (fun i x => u x_1 i x * u x_2 i x) x - E * Pr (fun i x => u x_1 i x * u x_2 i x) x)
    · congr! 2; simp only [Pr, prod_mul_distrib]; /-> x✝¹ : ι;  a✝¹ : x✝¹ ∈ univ;  x✝ : ι;  a✝ : x✝ ∈ univ  ⊢ (Vc Z R e x - E) * ((C x✝¹ * ∏ i, u x✝¹ i (x i)) * (C x✝ * ∏ i, u x✝ i (x i))) = C x✝¹ * C x✝ * (Vc Z R e x * ((∏ i, u x✝¹ i (x i)) * ∏ i, u x✝ i (x i)) - E * ((∏ i, u x✝¹ i (x i)) * ∏ i, u x✝ i (x i))) -/ ring
end

instance (priority := 2000) permF : Fintype (Equiv.Perm (Fin 6)) := Fintype.ofFinite _
lemma perm_two {p q : Equiv.Perm (Fin 6)} {a b} (h : ∀ c, c ≠ a → c ≠ b → p c = q c) : q = p ∨ q = p * Equiv.swap a b := by
  obtain ⟨r, rfl⟩ : ∃ r, q = p * r := ⟨p⁻¹ * q, by simp⟩
  --> ⊢ p * r = p ∨ p * r = p * Equiv.swap a b
  simp only [Equiv.Perm.mul_apply, p.injective.eq_iff] at h
  --> h : ∀ (c : Fin 6), c ≠ a → c ≠ b → c = r c
  have i (x y) : r x = r y → x = y := fun h => r.injective h
  have u := h (r a); have v := h (r b)
  --> u : r a ≠ a → r a ≠ b → r a = r (r a);  v : r b ≠ a → r b ≠ b → r b = r (r b)
  by_cases e : r a = a
  --> e : r a = a
  · left; /-> ⊢ p * r = p -/ rw [show r = 1 from Equiv.ext fun c => by simp only [Equiv.Perm.one_apply]; grind, mul_one]
  --> e : ¬r a = a
  · right; congr 1; /-> ⊢ r = Equiv.swap a b -/ exact Equiv.ext fun c => by rw [Equiv.swap_apply_def]; /-> c : Fin 6  ⊢ r c = if c = a then b else if c = b then a else c -/ grind
section
variable {K : ℕ} (c : Fin 6 → Fin K → ℝ)
abbrev Pa := Fin 2 × Fin 6
abbrev Pm2 := Fin 2 → Equiv.Perm (Fin 6)
def cf (p : Pm2) (k : Fin 6 → Fin K) : ℝ := (∏ s, sg (p s)) * ∏ a, c a (k a)
def lb (p : Pm2) (k : Fin 6 → Fin K) (i : Pa) : Fin 6 × Fin K := (p i.1 i.2, k (p i.1 i.2))
def res (M : Fin 6 × Fin K → Fin 6 × Fin K → Fin 6 × Fin K → Fin 6 × Fin K → ℝ) (i j : Pa) : ℝ :=
  if i.2 = j.2 then (if i.1 = j.1 then 0 else ∑ m, ∑ n, c i.2 m * c i.2 n * M (i.2, m) (i.2, m) (i.2, n) (i.2, n))
  else ∑ m, ∑ n, c i.2 m ^ 2 * c j.2 n ^ 2 * (M (i.2, m) (j.2, n) (i.2, m) (j.2, n) - if i.1 = j.1 then M (i.2, m) (j.2, n) (j.2, n) (i.2, m) else 0)
def sw2 (s : Fin 2) (a b : Fin 6) : Pm2 := fun t => if t = s then Equiv.swap a b else 1
lemma cf_sw (p : Pm2) (s) {a b} (h : a ≠ b) (k) : cf c (p * sw2 s a b) k = -cf c p k := by
  have : sg (1 : Equiv.Perm (Fin 6)) = 1 := by simp [sg]
  simp only [cf, Pi.mul_apply, sg_mul, prod_mul_distrib, sw2, apply_ite sg, sg_swap h, this]; /-> ⊢ ((∏ x, sg (p x)) * ∏ x, if x = s then -1 else 1) * ∏ a, c a (k a) = -((∏ x, sg (p x)) * ∏ a, c a (k a)) -/ simp
lemma comb (hc : ∀ a, ∑ m, c a m ^ 2 = 1) (M) (p : Pm2) {i j : Pa} (ne : j ≠ i) :
    ∑ k, ∑ q, ∑ l, cf c p k * cf c q l * (M (lb p k i) (lb p k j) (lb q l i) (lb q l j) * if ∀ x, x ≠ i → x ≠ j → lb p k x = lb q l x then 1 else 0) = res c M (i.1, p i.1 i.2) (j.1, p j.1 j.2) := by
  obtain ⟨s, a⟩ := i; obtain ⟨t, b⟩ := j
  --> s : Fin 2;  a : Fin 6;  t : Fin 2;  b : Fin 6;  ne : (t, b) ≠ (s, a)
  --> ⊢ ∑ k, ∑ q, ∑ l, cf c p k * cf c q l * (M (lb p k (s, a)) (lb p k (t, b)) (lb q l (s, a)) (lb q l (t, b)) * if ∀ (x : Pa), x ≠ (s, a) → x ≠ (t, b) → lb p k x = lb q l x then 1 else 0) = res c M ((s, a).1, (p (s, a).1) (s, a).2) ((t, b).1, (p (t, b).1) (t, b).2)
  have cc (k l) : cf c p k * cf c p l = ∏ a, c a (k a) * c a (l a) := by
    rw [cf, cf, mul_mul_mul_comm, ← prod_mul_distrib, ← prod_mul_distrib]; simp only [← pow_two, sg_sq]; /-> ⊢ (∏ x, 1) * ∏ x, c x (k x) * c x (l x) = ∏ a, c a (k a) * c a (l a) -/ simp
  have E {A B} (h : A ≠ B) (F : Fin K → Fin K → ℝ) : ∑ k, cf c p k * cf c p k * F (k A) (k B) = ∑ m, ∑ n, c A m ^ 2 * c B n ^ 2 * F m n := by
    have this (m n) : c A m ^ 2 * c B n ^ 2 = ∑ k : Fin 6 → Fin K, ∏ a, c a (k a) * c a (k a) * ((if a = A then (if k a = m then 1 else 0) else 1) * (if a = B then (if k a = n then 1 else 0) else 1)) := by
      rw [← Fintype.prod_sum fun a x => c a x * c a x * ((if a = A then (if x = m then (1:ℝ) else 0) else 1) * (if a = B then (if x = n then 1 else 0) else 1)), Fintype.prod_eq_mul A B h]
      --> ⊢ c A m ^ 2 * c B n ^ 2 = (∑ j, c A j * c A j * ((if A = A then if j = m then 1 else 0 else 1) * if A = B then if j = n then 1 else 0 else 1)) * ∑ j, c B j * c B j * ((if B = A then if j = m then 1 else 0 else 1) * if B = B then if j = n then 1 else 0 else 1)
      · simp [h, h.symm, pow_two]
      --> ⊢ ∀ (x : Fin 6), x ≠ A ∧ x ≠ B → ∑ j, c x j * c x j * ((if x = A then if j = m then 1 else 0 else 1) * if x = B then if j = n then 1 else 0 else 1) = 1
      · intro x k; /-> x : Fin 6;  k : x ≠ A ∧ x ≠ B -/ simp [k.1, k.2, ← pow_two, hc]
    simp only [this, sum_mul, sum_comm (s := (univ : Finset (Fin K))) (t := (univ : Finset (Fin 6 → Fin K)))]
    --> ⊢ … = ∑ y, ∑ x, ∑ x_1, (∏ a, c a (y a) * c a (y a) * ((if a = A then if y a = x then 1 else 0 else 1) * if a = B then if y a = x_1 then 1 else 0 else 1)) * F x x_1
    refine sum_congr rfl fun k _ => ?_
    --> k : Fin 6 → Fin K;  x✝ : k ∈ univ
    --> ⊢ cf c p k * cf c p k * F (k A) (k B) = ∑ x, ∑ x_1, (∏ a, c a (k a) * c a (k a) * ((if a = A then if k a = x then 1 else 0 else 1) * if a = B then if k a = x_1 then 1 else 0 else 1)) * F x x_1
    simp only [cc, prod_mul_distrib, prod_ite_eq', mem_univ, if_true]; /-> ⊢ ((∏ x, c x (k x)) * ∏ x, c x (k x)) * F (k A) (k B) = ∑ x, ∑ x_1, ((∏ x, c x (k x)) * ∏ x, c x (k x)) * ((if k A = x then 1 else 0) * if k B = x_1 then 1 else 0) * F x x_1 -/ simp
  by_cases st : s = t
  --> st : s = t
  · subst st
    --> ne : (s, b) ≠ (s, a)
    --> ⊢ ∑ k, ∑ q, ∑ l, cf c p k * cf c q l * (M (lb p k (s, a)) (lb p k (s, b)) (lb q l (s, a)) (lb q l (s, b)) * if ∀ (x : Pa), x ≠ (s, a) → x ≠ (s, b) → lb p k x = lb q l x then 1 else 0) = res c M ((s, a).1, (p (s, a).1) (s, a).2) ((s, b).1, (p (s, b).1) (s, b).2)
    have ab : a ≠ b := fun h => ne (by rw [h])
    have pq : p * sw2 s a b ≠ p := fun h => ab.symm (by simpa [sw2] using congrArg (· s a) h)
    have I (k q) (l : Fin 6 → Fin K) : (if ∀ x, x ≠ (s, a) → x ≠ (s, b) → lb p k x = lb q l x then (1:ℝ) else 0) = (if l = k then (if q = p then 1 else 0) + (if q = p * sw2 s a b then 1 else 0) else 0) := by
      have : (∀ x, x ≠ (s, a) → x ≠ (s, b) → lb p k x = lb q l x) ↔ l = k ∧ (q = p ∨ q = p * sw2 s a b) := by
        simp only [Prod.forall, lb, Prod.mk.injEq, ne_eq]; constructor
        --> ⊢ (∀ (a_1 : Fin 2) (b_1 : Fin 6), ¬(a_1 = s ∧ b_1 = a) → ¬(a_1 = s ∧ b_1 = b) → (p a_1) b_1 = (q a_1) b_1 ∧ k ((p a_1) b_1) = l ((q a_1) b_1)) → l = k ∧ (q = p ∨ q = p * sw2 s a b)
        · intro h
          --> h : ∀ (a_1 : Fin 2) (b_1 : Fin 6), ¬(a_1 = s ∧ b_1 = a) → ¬(a_1 = s ∧ b_1 = b) → (p a_1) b_1 = (q a_1) b_1 ∧ k ((p a_1) b_1) = l ((q a_1) b_1)
          have o (t) (e : t ≠ s) : q t = p t := Equiv.ext fun x => (h t x (by tauto) (by tauto)).1.symm
          obtain ⟨t, e⟩ := exists_ne s
          --> e : t ≠ s
          refine ⟨funext fun x => by simpa [o t e] using (h t ((p t).symm x) (by tauto) (by tauto)).2.symm, ?_⟩
          --> ⊢ q = p ∨ q = p * sw2 s a b
          refine (perm_two (a := a) (b := b) fun x u v => (h s x (by tauto) (by tauto)).1).imp (fun h => funext fun t => ?_) fun h => funext fun t => ?_ <;> by_cases e : t = s <;> simp [e, h, o, sw2]
        --> ⊢ l = k ∧ (q = p ∨ q = p * sw2 s a b) → ∀ (a_2 : Fin 2) (b_1 : Fin 6), ¬(a_2 = s ∧ b_1 = a) → ¬(a_2 = s ∧ b_1 = b) → (p a_2) b_1 = (q a_2) b_1 ∧ k ((p a_2) b_1) = l ((q a_2) b_1)
        · rintro ⟨rfl, rfl | rfl⟩ t x u v
          --> cc : ∀ (k l : Fin 6 → Fin K), cf c q k * cf c q l = ∏ a, c a (k a) * c a (l a)
          --> E : ∀ {A B : Fin 6}, A ≠ B → ∀ (F : Fin K → Fin K → ℝ), ∑ k, cf c q k * cf c q k * F (k A) (k B) = …
          --> pq : q * sw2 s a b ≠ q;  x : Fin 6;  u : ¬(t = s ∧ x = a);  v : ¬(t = s ∧ x = b)
          --> ⊢ (q t) x = (q t) x ∧ l ((q t) x) = l ((q t) x)
          · simp
          --> x : Fin 6;  u : ¬(t = s ∧ x = a);  v : ¬(t = s ∧ x = b)
          --> ⊢ (p t) x = ((p * sw2 s a b) t) x ∧ l ((p t) x) = l (((p * sw2 s a b) t) x)
          · by_cases e : t = s
            --> e : t = s
            · simp [sw2, e, Equiv.swap_apply_of_ne_of_ne (show x ≠ a by tauto) (show x ≠ b by tauto)]
            --> e : ¬t = s
            · simp [sw2, e]
      rw [if_congr this rfl rfl]; /-> ⊢ (if l = k ∧ (q = p ∨ q = p * sw2 s a b) then 1 else 0) = … -/ by_cases u : l = k <;> by_cases v : q = p <;> simp only [u, v, pq.symm] <;> simp
    simp only [I, mul_ite, mul_zero, sum_ite_eq', mem_univ, if_true, mul_add, sum_add_distrib, cf_sw c p s ab, mul_one]
    --> ⊢ ∑ x, cf c p x * cf c p x * M (lb p x (s, a)) (lb p x (s, b)) (lb p x (s, a)) (lb p x (s, b)) + ∑ x, cf c p x * -cf c p x * M (lb p x (s, a)) (lb p x (s, b)) (lb (p * sw2 s a b) x (s, a)) (lb (p * sw2 s a b) x (s, b)) = res c M (s, (p s) a) (s, (p s) b)
    rw [res, if_neg ((p s).injective.ne ab), ← E ((p s).injective.ne ab), ← sum_add_distrib]
    --> ⊢ ∑ x, (… + …) = ∑ k, cf c p k * cf c p k * (M ((s, (p s) a).2, k ((p s) a)) ((s, (p s) b).2, k ((p s) b)) ((s, (p s) a).2, k ((p s) a)) ((s, (p s) b).2, k ((p s) b)) - if (s, (p s) a).1 = (s, (p s) b).1 then M ((s, (p s) a).2, k ((p s) a)) ((s, (p s) b).2, k ((p s) b)) ((s, (p s) b).2, k ((p s) b)) ((s, (p s) a).2, k ((p s) a)) else 0)
    refine sum_congr rfl fun k _ => ?_; simp [lb, sw2]; /-> k : Fin 6 → Fin K;  x✝ : k ∈ univ  ⊢ (long) -/ ring
  --> st : ¬s = t
  have I (k q) (l : Fin 6 → Fin K) : (∀ x, x ≠ (s, a) → x ≠ (t, b) → lb p k x = lb q l x) ↔ q = p ∧ ∀ x, ¬(x = p s a ∧ x = p t b) → k x = l x := by
    simp only [Prod.forall, lb, Prod.mk.injEq, ne_eq]; constructor
    --> ⊢ (∀ (a_1 : Fin 2) (b_1 : Fin 6), ¬(a_1 = s ∧ b_1 = a) → ¬(a_1 = t ∧ b_1 = b) → (p a_1) b_1 = (q a_1) b_1 ∧ k ((p a_1) b_1) = l ((q a_1) b_1)) → …
    · intro h
      --> h : ∀ (a_1 : Fin 2) (b_1 : Fin 6), ¬(a_1 = s ∧ b_1 = a) → ¬(a_1 = t ∧ b_1 = b) → (p a_1) b_1 = (q a_1) b_1 ∧ k ((p a_1) b_1) = l ((q a_1) b_1)
      have : q = p := funext fun u => by
        --> u : Fin 2  ⊢ q u = p u
        by_cases e : u = s
        --> e : u = s
        · simpa [← Equiv.Perm.one_def] using perm_two (a := a) (b := a) fun x v _ => (h u x (by tauto) (by rw [e]; tauto)).1
        --> e : ¬u = s
        · simpa [← Equiv.Perm.one_def] using perm_two (a := b) (b := b) fun x v _ => (h u x (by tauto) (by tauto)).1
      subst this; refine ⟨rfl, fun x e => ?_⟩
      --> cc : ∀ (k l : Fin 6 → Fin K), cf c q k * cf c q l = ∏ a, c a (k a) * c a (l a)
      --> E : ∀ {A B : Fin 6}, A ≠ B → ∀ (F : Fin K → Fin K → ℝ), ∑ k, cf c q k * cf c q k * F (k A) (k B) = …
      --> h : ∀ (a_1 : Fin 2) (b_1 : Fin 6), ¬(a_1 = s ∧ b_1 = a) → ¬(a_1 = t ∧ b_1 = b) → (q a_1) b_1 = (q a_1) b_1 ∧ k ((q a_1) b_1) = l ((q a_1) b_1)
      --> x : Fin 6;  e : ¬(x = (q s) a ∧ x = (q t) b)
      rcases not_and_or.1 e with e | e
      --> e : ¬x = (q s) a
      · simpa using (h s ((q s).symm x) (by simpa [Equiv.symm_apply_eq]) (by tauto)).2
      --> e : ¬x = (q t) b
      · simpa using (h t ((q t).symm x) (by tauto) (by simpa [Equiv.symm_apply_eq])).2
    --> ⊢ (q = p ∧ …) → ∀ (a_2 : Fin 2) (b_1 : Fin 6), ¬(a_2 = s ∧ b_1 = a) → ¬(a_2 = t ∧ b_1 = b) → (p a_2) b_1 = (q a_2) b_1 ∧ k ((p a_2) b_1) = l ((q a_2) b_1)
    · rintro ⟨rfl, h⟩ u x v w
      --> cc : ∀ (k l : Fin 6 → Fin K), cf c q k * cf c q l = ∏ a, c a (k a) * c a (l a)
      --> E : ∀ {A B : Fin 6}, A ≠ B → ∀ (F : Fin K → Fin K → ℝ), ∑ k, cf c q k * cf c q k * F (k A) (k B) = …
      --> h : ∀ (x : Fin 6), ¬(x = (q s) a ∧ x = (q t) b) → k x = l x;  u : Fin 2;  x : Fin 6
      --> v : ¬(u = s ∧ x = a);  w : ¬(u = t ∧ x = b)  ⊢ (q u) x = (q u) x ∧ k ((q u) x) = l ((q u) x)
      refine ⟨rfl, h _ fun e => ?_⟩
      --> e : (q u) x = (q s) a ∧ (q u) x = (q t) b  ⊢ False
      rcases (by omega : u = s ∨ u = t) with rfl | rfl
      --> ne : (t, b) ≠ (u, a);  st : ¬u = t;  h : ∀ (x : Fin 6), ¬(x = (q u) a ∧ x = (q t) b) → k x = l x
      --> v : ¬(u = u ∧ x = a);  e : (q u) x = (q u) a ∧ (q u) x = (q t) b
      · exact v ⟨rfl, (q u).injective e.1⟩
      --> ne : (u, b) ≠ (s, a);  st : ¬s = u;  h : ∀ (x : Fin 6), ¬(x = (q s) a ∧ x = (q u) b) → k x = l x
      --> w : ¬(u = u ∧ x = b);  e : (q u) x = (q s) a ∧ (q u) x = (q u) b
      · exact w ⟨rfl, (q u).injective e.2⟩
  simp only [I, ite_and, mul_ite, mul_zero, sum_ite_irrel, sum_const_zero, sum_ite_eq', mem_univ, if_true, res, if_neg st, mul_one, sub_zero]; simp only [lb]
  generalize p s a = A; generalize p t b = B
  --> A B : Fin 6
  --> ⊢ (∑ x, ∑ x_1, if ∀ (x_2 : Fin 6), ¬(x_2 = A ∧ x_2 = B) → x x_2 = x_1 x_2 then cf c p x * cf c p x_1 * M (A, x A) (B, x B) (A, x_1 A) (B, x_1 B) else 0) = if A = B then ∑ x, ∑ x_1, c A x * c A x_1 * M (A, x) (A, x) (A, x_1) (A, x_1) else ∑ x, ∑ x_1, c A x ^ 2 * c B x_1 ^ 2 * M (A, x) (B, x_1) (A, x) (B, x_1)
  split_ifs with h
  --> h : A = B
  --> ⊢ (∑ x, ∑ x_1, if ∀ (x_2 : Fin 6), ¬(x_2 = A ∧ x_2 = B) → x x_2 = x_1 x_2 then cf c p x * cf c p x_1 * M (A, x A) (B, x B) (A, x_1 A) (B, x_1 B) else 0) = ∑ x, ∑ x_1, c A x * c A x_1 * M (A, x) (A, x) (A, x_1) (A, x_1)
  · subst h
    --> ⊢ (∑ x, ∑ x_1, if ∀ (x_2 : Fin 6), ¬(x_2 = A ∧ x_2 = A) → x x_2 = x_1 x_2 then cf c p x * cf c p x_1 * M (A, x A) (A, x A) (A, x_1 A) (A, x_1 A) else 0) = …
    have := Fintype.prod_eq_single (f := fun a => ∑ m, ∑ n, c a m * c a n * ((if a = A then M (A, m) (A, m) (A, n) (A, n) else 1) * (if ¬a = A → m = n then 1 else 0))) A fun x k => by simp [k, ← pow_two, hc]
    --> this : ∏ x, ∑ m, ∑ n, c x m * c x n * ((if x = A then M (A, m) (A, m) (A, n) (A, n) else 1) * if ¬x = A → m = n then 1 else 0) = ∑ m, ∑ n, c A m * c A n * ((if A = A then M (A, m) (A, m) (A, n) (A, n) else 1) * if ¬A = A → m = n then 1 else 0)
    refine Eq.trans ?_ (this.trans (by simp))
    --> ⊢ … = ∏ x, ∑ m, ∑ n, c x m * c x n * ((if x = A then M (A, m) (A, m) (A, n) (A, n) else 1) * if ¬x = A → m = n then 1 else 0)
    simp only [Fintype.prod_sum]; refine sum_congr rfl fun k _ => sum_congr rfl fun l _ => ?_
    --> k : Fin 6 → Fin K;  x✝¹ : k ∈ univ;  l : Fin 6 → Fin K;  x✝ : l ∈ univ
    --> ⊢ (if ∀ (x : Fin 6), ¬(x = A ∧ x = A) → k x = l x then cf c p k * cf c p l * M (A, k A) (A, k A) (A, l A) (A, l A) else 0) = ∏ i, c i (k i) * c i (l i) * ((if i = A then M (A, k i) (A, k i) (A, l i) (A, l i) else 1) * if ¬i = A → k i = l i then 1 else 0)
    simp only [cc, prod_mul_distrib, prod_ite_eq', prod_boole]; /-> ⊢ (if … then ((∏ x, c x (k x)) * ∏ x, c x (l x)) * … else 0) = ((∏ x, c x (k x)) * ∏ x, c x (l x)) * ((if A ∈ univ then M (A, k A) (A, k A) (A, l A) (A, l A) else 1) * if ∀ i ∈ univ, ¬i = A → k i = l i then 1 else 0) -/ simp
  --> h : ¬A = B
  --> ⊢ (∑ x, ∑ x_1, if ∀ (x_2 : Fin 6), ¬(x_2 = A ∧ x_2 = B) → x x_2 = x_1 x_2 then cf c p x * cf c p x_1 * M (A, x A) (B, x B) (A, x_1 A) (B, x_1 B) else 0) = ∑ x, ∑ x_1, c A x ^ 2 * c B x_1 ^ 2 * M (A, x) (B, x_1) (A, x) (B, x_1)
  · rw [← E h]; refine sum_congr rfl fun k _ => ?_
    --> k : Fin 6 → Fin K;  x✝ : k ∈ univ
    --> ⊢ (∑ x, if ∀ (x_1 : Fin 6), ¬(x_1 = A ∧ x_1 = B) → k x_1 = x x_1 then cf c p k * cf c p x * M (A, k A) (B, k B) (A, x A) (B, x B) else 0) = cf c p k * cf c p k * M (A, k A) (B, k B) (A, k A) (B, k B)
    have this (x) : ¬(x = A ∧ x = B) := by omega
    simp only [this, not_false_eq_true, true_imp_iff]; /-> ⊢ (∑ x, if ∀ (x_1 : Fin 6), k x_1 = x x_1 then … else 0) = … -/ simp only [← funext_iff, sum_ite_eq, mem_univ, if_true]
def pe : Fin 12 ≃ Pa := (finProdFinEquiv (m := 2) (n := 6)).symm
theorem apsg (hc : ∀ a, ∑ m, c a m ^ 2 = 1) (u : Fin 6 × Fin K → Space → ℝ) (hu : ∀ p, Nice (u p)) (o : ∀ p q, ip (u p) (u q) = if p = q then 1 else 0) {Z R e E}
    (h : ∀ f : (Fin 12 → Space) → ℝ, Sm f → Pauli 6 f → ∫ x, f x ^ 2 = 1 → E ≤ ∫ x, kinetic (fun _ => 1) f x + Vc Z R e x * f x ^ 2) :
    E ≤ e + 2 * ∑ a, ∑ m, c a m ^ 2 * h1b Z R (u (a, m)) (u (a, m)) + 1 / 2 * ∑ i, ∑ j, res c (fun p q r s => Cl (fun x => u p x * u r x) fun x => u q x * u s x) i j := by
  have T := trial (n := 11) (fun t : Pm2 × (Fin 6 → Fin K) => cf c t.1 t.2) (fun t i => u (lb t.1 t.2 (pe i))) (fun _ _ => hu _) h fun i j ne sp x => by
    --> i j : Fin (11 + 1);  ne : i ≠ j;  sp : ↑i < 6 ↔ ↑j < 6;  x : Fin (11 + 1) → Space
    --> ⊢ (fun x => ∑ t, cf c t.1 t.2 * Pr (fun i => u (lb t.1 t.2 (pe i))) x) (x ∘ ⇑(Equiv.swap i j)) = -(fun x => ∑ t, cf c t.1 t.2 * Pr (fun i => u (lb t.1 t.2 (pe i))) x) x
    have s : (pe j).1 = (pe i).1 := by revert i j; /-> ⊢ ∀ (i j : Fin (11 + 1)), i ≠ j → (↑i < 6 ↔ ↑j < 6) → (pe j).1 = (pe i).1 -/ decide
    have ab : (pe i).2 ≠ (pe j).2 := fun k => ne (pe.injective (Prod.ext s.symm k))
    simp only [Fintype.sum_prod_type, ← sum_neg_distrib]
    --> ⊢ ∑ x_1, ∑ x_2, cf c x_1 x_2 * Pr (fun i => u (lb x_1 x_2 (pe i))) (x ∘ ⇑(Equiv.swap i j)) = ∑ x_1, ∑ x_2, -(cf c x_1 x_2 * Pr (fun i => u (lb x_1 x_2 (pe i))) x)
    rw [← Equiv.sum_comp (Equiv.mulRight (sw2 (pe i).1 (pe i).2 (pe j).2))]
    --> ⊢ ∑ i_1, ∑ x_1, cf c ((Equiv.mulRight (sw2 (pe i).1 (pe i).2 (pe j).2)) i_1) x_1 * Pr (fun i_2 => u (lb ((Equiv.mulRight (sw2 (pe i).1 (pe i).2 (pe j).2)) i_1) x_1 (pe i_2))) (x ∘ ⇑(Equiv.swap i j)) = …
    refine sum_congr rfl fun p _ => sum_congr rfl fun k _ => ?_
    --> p : Pm2;  x✝¹ : p ∈ univ;  k : Fin 6 → Fin K;  x✝ : k ∈ univ
    --> ⊢ cf c (… p) k * Pr (fun i_1 => u (lb (… p) k (pe i_1))) (x ∘ ⇑(Equiv.swap i j)) = -(cf c p k * Pr (fun i => u (lb p k (pe i))) x)
    rw [Equiv.coe_mulRight, cf_sw c p _ ab, neg_mul, Pr, Pr, ← Equiv.prod_comp (Equiv.swap i j)]
    --> ⊢ -(cf c p k * ∏ i_1, u (lb ((fun x => x * sw2 (pe i).1 (pe i).2 (pe j).2) p) k (pe ((Equiv.swap i j) i_1))) ((x ∘ ⇑(Equiv.swap i j)) ((Equiv.swap i j) i_1))) = -(cf c p k * ∏ i, u (lb p k (pe i)) (x i))
    refine congrArg _ (congrArg _ (prod_congr rfl fun l _ => ?_))
    --> l : Fin (11 + 1);  x✝ : l ∈ univ
    --> ⊢ u (lb … k (pe ((Equiv.swap i j) l))) ((x ∘ ⇑(Equiv.swap i j)) ((Equiv.swap i j) l)) = u (lb p k (pe l)) (x l)
    simp only [comp, Equiv.swap_apply_self]; congr 1
    --> ⊢ lb (p * sw2 (pe i).1 (pe i).2 (pe j).2) k (pe ((Equiv.swap i j) l)) = lb p k (pe l)
    rw [Equiv.swap_apply_def]; split_ifs with a b
    --> a : l = i  ⊢ lb (p * sw2 (pe i).1 (pe i).2 (pe j).2) k (pe j) = lb p k (pe l)
    · simp [lb, sw2, a, s]
    --> a : ¬l = i;  b : l = j  ⊢ lb (p * sw2 (pe i).1 (pe i).2 (pe j).2) k (pe i) = lb p k (pe l)
    · simp [lb, sw2, b, s]
    --> a : ¬l = i;  b : ¬l = j  ⊢ lb (p * sw2 (pe i).1 (pe i).2 (pe j).2) k (pe l) = lb p k (pe l)
    by_cases z : (pe l).1 = (pe i).1
    --> z : (pe l).1 = (pe i).1
    · simp [lb, sw2, z, Equiv.swap_apply_of_ne_of_ne (fun k => a (pe.injective (Prod.ext z k))) (fun k => b (pe.injective (Prod.ext (z.trans s.symm) k)))]
    --> z : ¬(pe l).1 = (pe i).1
    · simp [lb, sw2, z]
  simp only [o, Fintype.sum_prod_type] at T
  obtain ⟨p, -, T⟩ := exists_le_of_sum_le (f := fun _ => (0:ℝ)) univ_nonempty (sum_const_zero.trans_le T)
  --> p : Pm2
  have two (M) {i j : Fin 12} (ne : j ≠ i) : ∑ k, ∑ q, ∑ l, cf c p k * cf c q l * (M (lb p k (pe i)) (lb p k (pe j)) (lb q l (pe i)) (lb q l (pe j)) * ∏ x ∈ (univ.erase i).erase j, if lb p k (pe x) = lb q l (pe x) then 1 else 0)
      = res c M (pe.trans (.prodCongrRight p) i) (pe.trans (.prodCongrRight p) j) := by
    refine Eq.trans (sum_congr rfl fun k _ => sum_congr rfl fun q _ => sum_congr rfl fun l _ => ?_) (comb c hc M p (pe.injective.ne ne))
    --> k : Fin 6 → Fin K;  x✝² : k ∈ univ;  q : Pm2;  x✝¹ : q ∈ univ;  l : Fin 6 → Fin K;  x✝ : l ∈ univ
    --> ⊢ … = cf c p k * cf c q l * (M (lb p k (pe i)) (lb p k (pe j)) (lb q l (pe i)) (lb q l (pe j)) * if ∀ (x : Pa), x ≠ pe i → x ≠ pe j → lb p k x = lb q l x then 1 else 0)
    have : (∀ x, x ≠ pe i → x ≠ pe j → lb p k x = lb q l x) ↔ ∀ x ∈ (univ.erase i).erase j, lb p k (pe x) = lb q l (pe x) := by
      rw [← pe.forall_congr_right]; simp only [mem_erase, mem_univ, and_true, pe.injective.ne_iff]; /-> ⊢ (∀ (a : Fin 12), a ≠ i → a ≠ j → lb p k (pe a) = lb q l (pe a)) ↔ ∀ (x : Fin 12), x ≠ j ∧ x ≠ i → lb p k (pe x) = lb q l (pe x) -/ exact forall_congr' fun _ => by tauto
    simp only [prod_boole, this]; /-> ⊢ cf c p k * cf c q l * (… * if ∀ i_1 ∈ (univ.erase i).erase j, lb p k (pe i_1) = lb q l (pe i_1) then 1 else 0) = cf c p k * cf c q l * (… * if ∀ i_1 ∈ (univ.erase i).erase j, lb p k (pe i_1) = lb q l (pe i_1) then 1 else 0) -/ congr
  generalize pe.trans (.prodCongrRight p) = w at two
  --> w : Fin 12 ≃ Fin 2 × Fin 6;  two : ∀ (M : …) {i j : Fin 12}, j ≠ i → … = res c M (w i) (w j)
  have one (M : _ → _ → ℝ) (i : Fin 12) : ∑ k, ∑ q, ∑ l, cf c p k * cf c q l * (M (lb p k (pe i)) (lb q l (pe i)) * ∏ x ∈ univ.erase i, if lb p k (pe x) = lb q l (pe x) then 1 else 0) = ∑ m, c (w i).2 m ^ 2 * M ((w i).2, m) ((w i).2, m) := by
    obtain ⟨t, e⟩ := exists_ne (w i).1
    --> h : ∀ (f : (Fin 12 → Space) → ℝ), Sm f → Pauli 6 f → ∫ (x : Fin 12 → Space), f x ^ 2 = 1 → E ≤ ∫ (x : Fin 12 → Space), kinetic (fun x => 1) f x + Vc Z R e✝ x * f x ^ 2
    --> t : Fin 2;  e : t ≠ (w i).1
    have ne : w.symm (t, (w i).2) ≠ i := fun h => e (by simpa using congrArg (fun i => (w i).1) h)
    refine Eq.trans ?_ ((two (fun p q r s => M p r * if q = s then 1 else 0) ne).trans (by simp [res, e.symm, pow_two]))
    --> ⊢ … = ∑ k, ∑ q, ∑ l, cf c p k * cf c q l * ((M (lb p k (pe i)) (lb q l (pe i)) * if lb p k (pe (w.symm (t, (w i).2))) = lb q l (pe (w.symm (t, (w i).2))) then 1 else 0) * ∏ x ∈ (univ.erase i).erase (w.symm (t, (w i).2)), if lb p k (pe x) = lb q l (pe x) then 1 else 0)
    simp only [← mul_prod_erase (univ.erase i) _ (mem_erase.2 ⟨ne, mem_univ _⟩), mul_assoc]
  have N := one (fun p q => if p = q then 1 else 0) 0
  --> N : ∑ k, ∑ q, ∑ l, cf c p k * cf c q l * ((if lb p k (pe 0) = lb q l (pe 0) then 1 else 0) * ∏ x ∈ univ.erase 0, if lb p k (pe x) = lb q l (pe x) then 1 else 0) = ∑ m, c (w 0).2 m ^ 2 * if ((w 0).2, m) = ((w 0).2, m) then 1 else 0
  simp only [fun k q l => mul_prod_erase univ (fun x => if lb (K := K) p k (pe x) = lb q l (pe x) then (1:ℝ) else 0) (mem_univ 0), if_true, mul_one, hc] at N
  --> N : (∑ x, ∑ x_1, ∑ x_2, cf c p x * cf c x_1 x_2 * ∏ x_3, if lb p x (pe x_3) = lb x_1 x_2 (pe x_3) then 1 else 0) = 1
  have sc {α : Type} [Fintype α] (S : Finset (Fin 12)) (f : α → Fin 12 → ℝ) : ∑ a, ∑ i ∈ S, f a i = ∑ i ∈ S, ∑ a, f a i := sum_comm
  simp only [mul_add, sum_add_distrib, mul_left_comm _ (1 / 2 : ℝ), mul_left_comm _ (e - E), ← mul_sum _ _ (1 / 2 : ℝ), ← mul_sum _ _ (e - E)] at T
  simp only [mul_sum _ _ (cf c _ _ * _), sc (α := Pm2), sc (α := Fin 6 → Fin K)] at T
  rw [sum_congr rfl fun i _ => one (fun p q => h1b Z R (u p) (u q)) i, sum_congr rfl fun i _ => (sum_congr rfl fun j h => two (fun p q r s => Cl (fun x => u p x * u r x) fun x => u q x * u s x) (ne_of_mem_erase h)).trans
    ((sum_erase univ (a := i) (by simp [res])).trans (w.sum_comp _)), w.sum_comp (fun i => ∑ j, res c _ i j), w.sum_comp (fun i => ∑ m, c i.2 m ^ 2 * h1b Z R (u (i.2, m)) (u (i.2, m))), Fintype.sum_prod_type, Fin.sum_univ_two] at T
  --> T : 0 ≤ ∑ y, ∑ m, c (0, y).2 m ^ 2 * h1b Z R (u ((0, y).2, m)) (u ((0, y).2, m)) + ∑ y, ∑ m, c (1, y).2 m ^ 2 * h1b Z R (u ((1, y).2, m)) (u ((1, y).2, m)) + 1 / 2 * ∑ i, ∑ j, res c (fun p q r s => Cl (fun x => u p x * u r x) fun x => u q x * u s x) i j + (e - E) * ∑ i, ∑ i_1, ∑ i_2, cf c p i * cf c i_1 i_2 * ∏ x, if lb p i (pe x) = lb i_1 i_2 (pe x) then 1 else 0
  erw [N] at T
  --> T : 0 ≤ … + (e - E) * 1
  linarith
end
end Q
end

noncomputable section
namespace Q
open MeasureTheory Finset Numerics

lemma coul_eq {s r : ℝ} (h : 0 < s) (k : 0 ≤ r) : coul s r = Cs s r := by
  simp only [coul]; split_ifs with c
  --> c : r / s < 1e-10  ⊢ 2 / √(Real.pi * s) * boys 0 (r / s) = Cs s r
  · rw [Cs_boys h k]
  --> c : ¬r / s < 1e-10  ⊢ erf √(r / s) / √r = Cs s r
  · rw [Cs_erf h (k.lt_of_ne' fun z => c (by rw [z]; /-> z : r = 0  ⊢ 0 / s < 1e-10 -/ norm_num))]
lemma pD_eq (m n) (f : ℕ → ℝ) : pD m n (f 0) (f 1) (f 2) = d2 (pt (pX m n)) (pt f) := (d2_pt _ _).symm
lemma vv_w (u v : ℕ → ℝ) {w : Space → ℝ} {A : ℕ → ℕ → ℝ} (h : ∀ m n, HI (fun x => H (pS m n) (pt (pX m n)) x * w x) (A m n)) :
    ∫ x, cmb oV nV u x * cmb oV nV v x * w x = ∑ m ∈ range nV, ∑ n ∈ range nV, u m * v n * ov (oV + m) (oV + n) * A (oV + m) (oV + n) :=
  ((HI.sum _ fun m _ => HI.sum _ fun n _ => (h _ _).smul _).cg (fun x => by
    --> ⊢ cmb oV nV u x * cmb oV nV v x * w x = ∑ i ∈ range nV, ∑ i_1 ∈ range nV, u i * v i_1 * ov (oV + i) (oV + i_1) * (H (pS (oV + i) (oV + i_1)) (pt (pX (oV + i) (oV + i_1))) x * w x)
    simp only [cmb, lin]; rw [sum_mul_sum]; simp only [sum_mul]; exact scg fun m _ => scg fun n _ => by linear_combination u m * v n * w x * ga_mul (oV + m) (oV + n) x) rfl).2
lemma eri_eq (m n k l) : eri m n k l = ov m n * ov k l * Cs (pS k l + pS m n) (d2 (pt (pX k l)) (pt (pX m n))) := by
  rw [eri, pD_eq, coul_eq (add_pos (pS_pos _ _) (pS_pos _ _)) (d2_nn _ _)]
lemma Cl_eq (a b c d : ℕ → ℝ) : Cl (fun x => cmb oV nV a x * cmb oV nV b x) (fun x => cmb oV nV c x * cmb oV nV d x) = S4 nV fun m n k l => a m * b n * c k * d l * eri (oV + m) (oV + n) (oV + k) (oV + l) := by
  simp only [Cl, fun y => vv_w a b fun m n => H_coul (pS_pos m n) _ y]
  --> ⊢ ∫ (y : Space), cmb oV nV c y * cmb oV nV d y * ∑ m ∈ range nV, ∑ n ∈ range nV, a m * b n * ov (oV + m) (oV + n) * Cs (pS (oV + m) (oV + n)) (d2 (pt (pX (oV + m) (oV + n))) y) = …
  rw [vv_w c d fun k l => (HI.sum (range nV) fun m _ => HI.sum (range nV) fun n _ => (H_Cs (pS_pos k l) (pS_pos (oV + m) (oV + n)).le (pt (pX k l)) (pt (pX (oV + m) (oV + n)))).smul (a m * b n * ov (oV + m) (oV + n))).cg
    (fun x => by simp only [mul_sum, d2_comm x]; congr! 2; ring) rfl, S4_23, S4_12, S4_34, S4_23]
  --> ⊢ ∑ m ∈ range nV, ∑ n ∈ range nV, c m * d n * ov (oV + m) (oV + n) * ∑ i ∈ range nV, ∑ i_1 ∈ range nV, a i * b i_1 * ov (oV + i) (oV + i_1) * Cs (pS (oV + m) (oV + n) + pS (oV + i) (oV + i_1)) (d2 (pt (pX (oV + m) (oV + n))) (pt (pX (oV + i) (oV + i_1)))) = S4 nV fun p q r s => a r * b s * c p * d q * eri (oV + r) (oV + s) (oV + p) (oV + q)
  simp only [S4, mul_sum, eri_eq]; congr! 4; /-> x✝³ : ℕ;  a✝³ : x✝³ ∈ range nV;  x✝² : ℕ;  a✝² : x✝² ∈ range nV;  x✝¹ : ℕ;  a✝¹ : x✝¹ ∈ range nV;  x✝ : ℕ;  a✝ : x✝ ∈ range nV  ⊢ (long) -/ ring
lemma h1b_eq (a : ℕ → ℝ) : h1b nZ RN (cmb oV nV a) (cmb oV nV a) = ∑ m ∈ range nV, ∑ n ∈ range nV, a m * a n * vH (oV + m) (oV + n) := by
  simp only [h1b, vH, mul_sub, sum_sub_distrib]; congr 1
  --> ⊢ TT (cmb oV nV a) (cmb oV nV a) = ∑ x ∈ range nV, ∑ x_1 ∈ range nV, a x * a x_1 * kinA (oV + x) (oV + x_1)
  · refine (TT_sum _ _ (fun _ => ga_nice _) (cmb_nice _ _ _)).trans (scg fun m _ => ?_)
    --> m : ℕ;  x✝ : m < nV
    --> ⊢ a m * TT (ga (oV + m)) (cmb oV nV a) = ∑ x ∈ range nV, a m * a x * kinA (oV + m) (oV + x)
    rw [show TT (ga (oV + m)) _ = ip (tg (oV + m)) _ from TT_H (gS_pos _) _ (cmb_nice _ _ _), cmb, ip_lin' (fun _ => (ga_nice _).dm) (tg_dm _).bi]
    --> ⊢ a m * ∑ m_1 ∈ range nV, a m_1 * ip (tg (oV + m)) (ga (oV + m_1)) = …
    simp only [ip, (kinA_hi _ _).2, mul_sum, mul_assoc]
  --> ⊢ ∑ a_1 ∈ range 6, nZ a_1 * ∫ (x : Space), cmb oV nV a x * cmb oV nV a x * (1 / ‖x - RN a_1‖) = ∑ x ∈ range nV, ∑ x_1 ∈ range nV, a x * a x_1 * ∑ a ∈ range 6, nZ a * (ov (oV + x) (oV + x_1) * coul (pS (oV + x) (oV + x_1)) (pD (oV + x) (oV + x_1) (nX a 0) (nX a 1) (nX a 2)))
  · simp only [fun y => vv_w a a fun m n => H_coul (pS_pos m n) _ y, pD_eq, coul_eq (pS_pos _ _) (d2_nn _ _), mul_sum, sum_comm (s := range 6), RN]; congr! 3; /-> x✝² : ℕ;  a✝² : x✝² ∈ range nV;  x✝¹ : ℕ;  a✝¹ : x✝¹ ∈ range nV;  x✝ : ℕ;  a✝ : x✝ ∈ range 6  ⊢ nZ x✝ * (a x✝² * a x✝¹ * ov (oV + x✝²) (oV + x✝¹) * Cs (pS (oV + x✝²) (oV + x✝¹)) (d2 (pt (pX (oV + x✝²) (oV + x✝¹))) (pt (nX x✝)))) = a x✝² * a x✝¹ * (nZ x✝ * (ov (oV + x✝²) (oV + x✝¹) * Cs (pS (oV + x✝²) (oV + x✝¹)) (d2 (pt (pX (oV + x✝²) (oV + x✝¹))) (pt (nX x✝))))) -/ ring
lemma gs (F : FUp) {p q} (a : p < 6 * nO) (b : q < 6 * nO) : ip (cmb oV nV (vC p)) (cmb oV nV (vC q)) = if p = q then 1 else 0 := by
  let B (u v : ℕ → ℝ) := ip (cmb oV nV u) (cmb oV nV v)
  have sy (u v) : B u v = B v u := ip_comm _ _
  have l (u v) : B u v = ∑ m ∈ range nV, u m * ip (ga (oV + m)) (cmb oV nV v) := ip_lin (fun _ => (ga_nice _).dm) (cmb_nice _ _ _).dm.bi
  have st (k p v) : B (vR (k + 1) p) v = B (vR k p) v - vG k p k / vG k k k * B (vR k k) v := by
    simp only [l, mul_sum, ← sum_sub_distrib]; refine scg fun m _ => ?_
    --> m : ℕ;  x✝ : m < nV
    --> ⊢ vR (k + 1) p m * ip (ga (oV + m)) (cmb oV nV v) = vR k p m * ip (ga (oV + m)) (cmb oV nV v) - vG k p k / vG k k k * (vR k k m * ip (ga (oV + m)) (cmb oV nV v))
    rw [vR]; simp only [Nat.add_one_ne_zero, if_false, Nat.add_sub_cancel]; /-> ⊢ (vR k p m - vG k p k / vG k k k * vR k k m) * ip (ga (oV + m)) (cmb oV nV v) = … -/ ring
  have G (k) (h : k < 6 * nO) : (∀ p q, B (vR k p) (vR k q) = vG k p q) ∧ ∀ p, ∀ j < k, B (vR k p) (vR j j) = 0 := by
    induction k with
    | zero =>
      --> h : 0 < 6 * nO
      --> ⊢ (∀ (p q : ℕ), B (vR 0 p) (vR 0 q) = vG 0 p q) ∧ ∀ (p j : ℕ), j < 0 → B (vR 0 p) (vR j j) = 0
      refine ⟨fun p q => ?_, by simp⟩
      --> a : p✝ < 6 * nO;  b : q✝ < 6 * nO  ⊢ B (vR 0 p) (vR 0 q) = vG 0 p q
      have z (p m) : vR 0 p m = vC0 p m := by rw [vR, if_pos rfl]
      rw [vG, if_pos rfl, l]; /-> ⊢ ∑ m ∈ range nV, vR 0 p m * ip (ga (oV + m)) (cmb oV nV (vR 0 q)) = ∑ m ∈ range nV, vC0 p m * vS1 q m -/ simp only [cmb, ip_lin' (fun _ => (ga_nice _).dm) (ga_nice _).dm.bi, z, ga_ip, vS1]
    | succ k ih =>
      --> ih : k < 6 * nO → (∀ (p q : ℕ), B (vR k p) (vR k q) = vG k p q) ∧ ∀ (p j : ℕ), j < k → B (vR k p) (vR j j) = 0
      --> h : k + 1 < 6 * nO
      --> ⊢ (∀ (p q : ℕ), B (vR (k + 1) p) (vR (k + 1) q) = vG (k + 1) p q) ∧ ∀ (p j : ℕ), j < k + 1 → B (vR (k + 1) p) (vR j j) = 0
      obtain ⟨u, v⟩ := ih (by omega)
      --> u : ∀ (p q : ℕ), B (vR k p) (vR k q) = vG k p q;  v : ∀ (p j : ℕ), j < k → B (vR k p) (vR j j) = 0
      have z (p) : B (vR (k + 1) p) (vR k k) = 0 := by rw [st, u, u, div_mul_cancel₀ _ (F.2.1 k (by omega)).ne', sub_self]
      refine ⟨fun p q => ?_, fun p j c => ?_⟩
      --> a : p✝ < 6 * nO;  b : q✝ < 6 * nO  ⊢ B (vR (k + 1) p) (vR (k + 1) q) = vG (k + 1) p q
      · rw [sy, st, sy _ (vR (k + 1) p), sy _ (vR (k + 1) p), z, st, u, u]; conv_rhs => rw [vG]
        --> ⊢ vG k p q - vG k p k / vG k k k * vG k k q - vG k q k / vG k k k * 0 = if k + 1 = 0 then ∑ m ∈ range nV, vC0 p m * vS1 q m else vG (k + 1 - 1) p q - vG (k + 1 - 1) p (k + 1 - 1) / vG (k + 1 - 1) (k + 1 - 1) (k + 1 - 1) * vG (k + 1 - 1) (k + 1 - 1) q
        simp
      --> a : p✝ < 6 * nO;  j : ℕ;  c : j < k + 1
      rcases (Nat.lt_succ_iff.1 c).eq_or_lt with rfl | c
      --> ih : j < 6 * nO → (∀ (p q : ℕ), B (vR j p) (vR j q) = vG j p q) ∧ ∀ (p j_1 : ℕ), j_1 < j → B (vR j p) (vR j_1 j_1) = 0
      --> h : j + 1 < 6 * nO;  u : ∀ (p q : ℕ), B (vR j p) (vR j q) = vG j p q
      --> v : ∀ (p j_1 : ℕ), j_1 < j → B (vR j p) (vR j_1 j_1) = 0
      --> z : ∀ (p : ℕ), B (vR (j + 1) p) (vR j j) = 0;  c : j < j + 1  ⊢ B (vR (j + 1) p) (vR j j) = 0
      · exact z p
      --> c : j < k
      · rw [st, v _ _ c, v _ _ c]; /-> ⊢ 0 - vG k p k / vG k k k * 0 = 0 -/ ring
  have n (p v) : B (vC p) v = B (vR p p) v / √(vG p p p) := by simp only [l, vC, sum_div, div_mul_eq_mul_div]
  show B _ _ = _
  --> ⊢ B (vC p) (vC q) = if p = q then 1 else 0
  rw [n, sy, n]
  --> ⊢ B (vR q q) (vR p p) / √(vG q q q) / √(vG p p p) = if p = q then 1 else 0
  rcases lt_trichotomy p q with c | rfl | c
  --> c : p < q
  · simp [(G q b).2 _ _ c, c.ne]
  --> b : p < 6 * nO  ⊢ B (vR p p) (vR p p) / √(vG p p p) / √(vG p p p) = if p = p then 1 else 0
  · rw [(G p a).1, div_div, Real.mul_self_sqrt (F.2.1 p a).le, if_pos rfl, div_self (F.2.1 p a).ne']
  --> c : q < p
  · rw [sy]; /-> ⊢ B (vR p p) (vR q q) / √(vG q q q) / √(vG p p p) = if p = q then 1 else 0 -/ simp [(G p a).2 _ _ c, c.ne']
lemma screen (F : FUp) : S4 nV (fun m n k l => vGam m n k l * eri (oV + m) (oV + n) (oV + k) (oV + l)) ≤ ∑ m ∈ range nV, ∑ k ∈ range (m + 1), tri m k * vRow m k + 2 * vErr := by
  let t (m n k l) := if vK m n = 0 ∨ vK k l = 0 then 0 else vGam m n k l * eri (oV + m) (oV + n) (oV + k) (oV + l)
  have k (m n) : vK m n = vK n m := by simp only [vK, max_comm m, min_comm m]
  have T (m n a) : vT m n a = vT n m a := by simp only [vT, mul_comm (vC _ m)]
  have D (m n a) : vD m n a = vD n m a := by simp only [vD, mul_comm (vC _ m)]
  have E (m n a) : vE m n a = vE n m a := by simp only [vE, vDD, D m n]
  have s1 (m n p q) : t m n p q = t n m p q := by
    have a : vGam m n p q = vGam n m p q := by
      simp only [vGam, D m n, vE, vDD, sum_range_succ, sum_range_zero]; ring
    have b (m n p q) : eri m n p q = eri n m p q := by
      rw [eri_eq, eri_eq, ← ga_ip m n, ip_comm, ga_ip, show pS m n = pS n m by unfold pS; ring, show pX m n = pX n m by ext; unfold pX; /-> ⊢ (gS n * gX m x✝ + gS m * gX n x✝) / (gS m + gS n) = (gS m * gX n x✝ + gS n * gX m x✝) / (gS n + gS m) -/ ring]
    simp only [t, k m n, a, b (oV + m) (oV + n)]
  have s2 (m n p q) : t m n p q = t p q m n := by
    have a : vGam m n p q = vGam p q m n := by
      simp only [vGam, vE, vDD, T p m, T p n, T q m, T q n, D p m, D p n, D q m, D q n, sum_range_succ, sum_range_zero]; ring
    have b (m n p q) : eri m n p q = eri p q m n := by rw [eri_eq, eri_eq, d2_comm, add_comm, mul_comm (ov m n)]
    simp only [t, or_comm (a := vK m n = 0), a, b (oV + m) (oV + n)]
  have R : S4 nV t = ∑ m ∈ range nV, ∑ k ∈ range (m + 1), tri m k * vRow m k := by
    rw [S4, sum_tri nV (f := fun m n => ∑ p ∈ range nV, ∑ q ∈ range nV, t m n p q) fun m _ n _ => scg fun _ _ => scg fun _ _ => s1 _ _ _ _]
    --> ⊢ ∑ i ∈ range nV, ∑ j ∈ range (i + 1), tri i j * ∑ p ∈ range nV, ∑ q ∈ range nV, t i j p q = …
    simp only [fun m n => sum_tri nV (f := t m n) fun p _ q _ => by rw [s2, s1, s2], mul_sum (range nV), sum_comm (s := range (_ + 1)) (t := range nV)]
    --> ⊢ ∑ x ∈ range nV, ∑ y ∈ range nV, ∑ x_1 ∈ range (x + 1), tri x x_1 * ∑ j ∈ range (y + 1), tri y j * t x x_1 y j = …
    rw [sum_tri _ fun m _ p _ => by simp only [mul_sum]; /-> m : ℕ;  x✝¹ : m < nV;  p : ℕ;  x✝ : p < nV  ⊢ ∑ x ∈ range (m + 1), ∑ i ∈ range (p + 1), tri m x * (tri p i * t m x p i) = ∑ x ∈ range (p + 1), ∑ i ∈ range (m + 1), tri p x * (tri m i * t p x m i) -/ exact sum_comm.trans (scg fun _ _ => scg fun _ _ => by rw [s2]; /-> x✝² : x✝³ < p + 1;  x✝ : x✝¹ < m + 1  ⊢ tri m x✝¹ * (tri p x✝³ * t p x✝³ m x✝¹) = tri p x✝³ * (tri m x✝¹ * t p x✝³ m x✝¹) -/ ring)]
    --> ⊢ ∑ i ∈ range nV, ∑ j ∈ range (i + 1), tri i j * ∑ x ∈ range (i + 1), tri i x * ∑ j_1 ∈ range (j + 1), tri j j_1 * t i x j j_1 = …
    exact scg fun m _ => scg fun p h => by rw [vRow, if_pos h]
  have c0 : 0 < vMin := pos_pos _
  have op (m n) : 0 < ov m n := hk_pos (add_pos (gS_pos _) (gS_pos _)) _
  have Z : 2 * vErr = S4 nV fun m n p q => 96 / √(Real.pi * vMin) * ((if vK m n = 0 then vZ m n else 0) * vZ p q + vZ m n * if vK p q = 0 then vZ p q else 0) := by
    rw [S4_smul, S4_add]; simp only [S4, ← mul_sum, ← sum_mul, vErr]; /-> ⊢ 2 * ((96 / √(Real.pi * vMin) * ∑ m ∈ range nV, ∑ n ∈ range nV, if vK m n = 0 then vZ m n else 0) * ∑ m ∈ range nV, ∑ n ∈ range nV, vZ m n) = 96 / √(Real.pi * vMin) * ((∑ i ∈ range nV, ∑ i_1 ∈ range nV, if vK i i_1 = 0 then vZ i i_1 else 0) * ∑ i ∈ range nV, ∑ i_1 ∈ range nV, vZ i i_1 + (∑ i ∈ range nV, ∑ i_1 ∈ range nV, vZ i i_1) * ∑ i ∈ range nV, ∑ i_1 ∈ range nV, if vK i i_1 = 0 then vZ i i_1 else 0) -/ ring
  rw [← R, Z, ← S4_add]; refine sle fun m hm => sle fun n hn => sle fun p hp => sle fun q hq => ?_
  --> m : ℕ;  hm : m < nV;  n : ℕ;  hn : n < nV;  p : ℕ;  hp : p < nV;  q : ℕ;  hq : q < nV
  --> ⊢ (fun m n k l => …) m n p q ≤ (fun p q r s => t p q r s + 96 / √(Real.pi * vMin) * ((if vK p q = 0 then vZ p q else 0) * vZ r s + vZ p q * if vK r s = 0 then vZ r s else 0)) m n p q
  have B {m n a} (hm : m < nV) (hn : n < nV) (h : a < 6) := (F.2.2.1 m hm n hn).2 a h
  --> B : ∀ {m n a : ℕ}, m < nV → n < nV → a < 6 → |vT m n a| ≤ vB m * vB n ∧ |vD m n a| ≤ vB m * vB n ∧ |vE m n a| ≤ vB m * vB n
  have b1 := (abs_nonneg _).trans (B hm hn (a := 0) (by omega)).1
  --> b1 : 0 ≤ vB m * vB n
  have b2 := (abs_nonneg _).trans (B hp hq (a := 0) (by omega)).1
  --> b2 : 0 ≤ vB p * vB q
  have z1 : 0 ≤ vZ m n := mul_nonneg b1 (op _ _).le
  have z2 : 0 ≤ vZ p q := mul_nonneg b2 (op _ _).le
  have ml {x y u v : ℝ} (a : |x| ≤ u) (b : |y| ≤ v) := abs_le.1 ((abs_mul x y).le.trans (mul_le_mul a b (abs_nonneg _) ((abs_nonneg _).trans a)))
  --> ml : ∀ {x y u v : ℝ}, |x| ≤ u → |y| ≤ v → -(u * v) ≤ x * y ∧ x * y ≤ u * v
  have g : vGam m n p q ≤ 48 * (vB m * vB n * (vB p * vB q)) := by
    rw [vGam, mul_sum, ← sum_add_distrib]; refine (sle (g := fun _ => 8 * (vB m * vB n * (vB p * vB q))) fun a h => ?_).trans (le_of_eq (by simp; /-> ⊢ 6 * (8 * (vB m * vB n * (vB p * vB q))) = 48 * (vB m * vB n * (vB p * vB q)) -/ ring))
    --> a : ℕ;  h : a < 6
    --> ⊢ 4 * (vD m n a * vE p q a) + (vT m p a * vT n q a + vT m q a * vT n p a - vD m p a * vE n q a - vD m q a * vE n p a) ≤ 8 * (vB m * vB n * (vB p * vB q))
    linarith [(ml (B hm hn h).2.1 (B hp hq h).2.2).2, (ml (B hm hp h).1 (B hn hq h).1).2, (ml (B hm hq h).1 (B hn hp h).1).2, (ml (B hm hp h).2.1 (B hn hq h).2.2).1, (ml (B hm hq h).2.1 (B hn hp h).2.2).1]
  have cs {s r} (a : vMin ≤ s) (b : 0 ≤ r) : 0 ≤ Cs s r ∧ Cs s r ≤ 2 / √(Real.pi * vMin) := by
    have s0 := c0.trans_le a
    --> s0 : 0 < s
    have u : 0 ≤ boys 0 (r / s) := intervalIntegral.integral_nonneg zero_le_one fun _ _ => by simp only [mul_zero, pow_zero]; /-> x✝ : x✝¹ ∈ Set.Icc 0 1  ⊢ 0 ≤ 1 * Real.exp (-(r / s) * x✝¹ ^ 2) -/ positivity
    have v := intervalIntegral.norm_integral_le_of_norm_le_const (a := 0) (b := 1) (C := 1) (f := fun t : ℝ => t ^ (2 * 0) * Real.exp (-(r / s) * t ^ 2)) fun x _ => by simp; /-> x : ℝ;  x✝ : x ∈ Set.uIoc 0 1  ⊢ 0 ≤ r / s * x ^ 2 -/ positivity
    have v : boys 0 (r / s) ≤ 1 := (le_abs_self _).trans (v.trans (by simp))
    rw [Cs_boys s0 b]; /-> ⊢ 0 ≤ 2 / √(Real.pi * s) * boys 0 (r / s) ∧ 2 / √(Real.pi * s) * boys 0 (r / s) ≤ 2 / √(Real.pi * vMin) -/ exact ⟨by positivity, (mul_le_of_le_one_right (by positivity) v).trans (by gcongr)⟩
  obtain ⟨u, v⟩ := cs (le_add_of_nonneg_of_le (pS_pos (oV + p) (oV + q)).le (F.2.2.1 m hm n hn).1) (d2_nn (pt (pX (oV + p) (oV + q))) (pt (pX (oV + m) (oV + n))))
  --> u : 0 ≤ Cs (pS (oV + p) (oV + q) + pS (oV + m) (oV + n)) (d2 (pt (pX (oV + p) (oV + q))) (pt (pX (oV + m) (oV + n))))
  --> v : Cs (pS (oV + p) (oV + q) + pS (oV + m) (oV + n)) (d2 (pt (pX (oV + p) (oV + q))) (pt (pX (oV + m) (oV + n)))) ≤ 2 / √(Real.pi * vMin)
  have o := (mul_pos (op (oV + m) (oV + n)) (op (oV + p) (oV + q))).le
  --> o : 0 ≤ ov (oV + m) (oV + n) * ov (oV + p) (oV + q)
  have w : vGam m n p q * eri (oV + m) (oV + n) (oV + p) (oV + q) ≤ 96 / √(Real.pi * vMin) * (vZ m n * vZ p q) := by
    rw [eri_eq]; /-> ⊢ vGam m n p q * (ov (oV + m) (oV + n) * ov (oV + p) (oV + q) * Cs (pS (oV + p) (oV + q) + pS (oV + m) (oV + n)) (d2 (pt (pX (oV + p) (oV + q))) (pt (pX (oV + m) (oV + n))))) ≤ … -/ exact (mul_le_mul g (mul_le_mul_of_nonneg_left v o) (mul_nonneg o u) (by positivity)).trans (le_of_eq (by unfold vZ; /-> ⊢ 48 * (vB m * vB n * (vB p * vB q)) * (… * (2 / √(Real.pi * vMin))) = 96 / √(Real.pi * vMin) * (vB m * vB n * ov (oV + m) (oV + n) * (vB p * vB q * ov (oV + p) (oV + q))) -/ ring))
  have : 0 ≤ 96 / √(Real.pi * vMin) * (vZ m n * vZ p q) := by positivity
  by_cases a : vK m n = 0 <;> by_cases b : vK p q = 0 <;> simp only [t, a, b, or_self, or_true, true_or, if_true, if_false] <;> linarith
theorem upper (F : FUp) {E} (h : ∀ f, (molecule 12 6 nuclei).IsState f → E ≤ (molecule 12 6 nuclei).energy f) : E ≤ Eup := by
  let u (a : Fin 6) (k : Fin nO) := cmb oV nV (vC (6 * k + a))
  have A := apsg (fun a (k : Fin nO) => vW a k) (fun a => by
      --> a : Fin 6  ⊢ ∑ m, vW ↑a ↑m ^ 2 = 1
      simp only [vW, div_pow, Real.sq_sqrt (F.1 a a.2).le, ← sum_div]; rw [div_eq_one_iff_eq (F.1 a a.2).ne', vN, sum_range]) (fun p => u p.1 p.2) (fun _ => cmb_nice _ _ _)
    (fun p q => (gs F (by omega) (by omega)).trans (if_congr (by rw [Prod.ext_iff]; omega) rfl rfl)) (Z := nZ) (R := RN) (e := Enuc) (E := E)
    fun f s p n => (h f ⟨s.cd, s.cs, p, n⟩).trans (le_of_eq (by simp only [Particles.energy, pot_eq]; /-> f : (Fin 12 → Space) → ℝ;  s : Sm f;  p : Pauli 6 f;  n : ∫ (x : Fin 12 → Space), f x ^ 2 = 1  ⊢ ∫ (x : Fin 12 → Space), kinetic (molecule 12 6 nuclei).mass f x + Vc nZ RN Enuc x * f x ^ 2 = ∫ (x : Fin 12 → Space), kinetic (fun x => 1) f x + Vc nZ RN Enuc x * f x ^ 2 -/ rfl))
  --> A : E ≤ Enuc + 2 * ∑ a, ∑ m, vW ↑a ↑m ^ 2 * h1b nZ RN (u (a, m).1 (a, m).2) (u (a, m).1 (a, m).2) + 1 / 2 * ∑ i, ∑ j, res (fun a k => vW ↑a ↑k) (fun p q r s => Cl (fun x => u p.1 p.2 x * u r.1 r.2 x) fun x => u q.1 q.2 x * u s.1 s.2 x) i j
  have e1 : ∑ a : Fin 6, ∑ m : Fin nO, vW a m ^ 2 * h1b nZ RN (u a m) (u a m) = ∑ m ∈ range nV, ∑ n ∈ range nV, vDD m n * vH (oV + m) (oV + n) := by
    simp only [u, h1b_eq, vDD, vD, sum_range (n := 6), sum_range (n := nO), mul_sum, sum_mul, sum_comm (s := (univ : Finset (Fin _))) (t := range nV), mul_assoc]
  have K (f g : Fin nO → ℝ) (a b c d : Fin nO → Fin nO → ℕ → ℝ) (G : ℕ → ℕ → ℕ → ℕ → ℝ) (e : ∀ m n k l, G m n k l = ∑ x, ∑ y, f x * g y * (a x y m * b x y n * c x y k * d x y l)) :
      ∑ x, ∑ y, f x * g y * Cl (fun z => cmb oV nV (a x y) z * cmb oV nV (b x y) z) (fun z => cmb oV nV (c x y) z * cmb oV nV (d x y) z) = S4 nV fun m n k l => G m n k l * eri (oV + m) (oV + n) (oV + k) (oV + l) := by
    simp only [Cl_eq, e, sum_mul, S4_sum, ← S4_smul, mul_assoc]
  have sw (f g : Space → ℝ) (k) : Cl k (fun z => f z * g z) = Cl k fun z => g z * f z := by simp only [mul_comm]
  have e2 : ∑ i, ∑ j, res (fun a (k : Fin nO) => vW a k) (fun p q r s => Cl (fun x => u p.1 p.2 x * u r.1 r.2 x) fun x => u q.1 q.2 x * u s.1 s.2 x) i j
      = S4 nV fun m n k l => vGam m n k l * eri (oV + m) (oV + n) (oV + k) (oV + l) := by
    refine Eq.trans (b := ∑ i : Pa, ∑ j : Pa, S4 nV fun m n k l => (if i.2 = j.2 then (if i.1 = j.1 then 0 else if i.1 = 0 then vT m k i.2 * vT n l i.2 else vT m l i.2 * vT n k i.2)
      else vD m n i.2 * vD k l j.2 - if i.1 = j.1 then (if i.1 = 0 then vD m l i.2 * vD n k j.2 else vD m k i.2 * vD n l j.2) else 0) * eri (oV + m) (oV + n) (oV + k) (oV + l)) (sum_congr rfl fun i _ => sum_congr rfl fun j _ => ?_) ?_
    --> i : Pa;  x✝¹ : i ∈ univ;  j : Pa;  x✝ : j ∈ univ
    --> ⊢ … = S4 nV fun m n k l => (if i.2 = j.2 then if i.1 = j.1 then 0 else if i.1 = 0 then vT m k ↑i.2 * vT n l ↑i.2 else vT m l ↑i.2 * vT n k ↑i.2 else vD m n ↑i.2 * vD k l ↑j.2 - if i.1 = j.1 then if i.1 = 0 then vD m l ↑i.2 * vD n k ↑j.2 else vD m k ↑i.2 * vD n l ↑j.2 else 0) * …
    · have J := K (fun x => vW i.2 x ^ 2) (fun x => vW j.2 x ^ 2) (fun x _ => vC (6 * x + i.2)) (fun x _ => vC (6 * x + i.2)) (fun _ x => vC (6 * x + j.2)) (fun _ x => vC (6 * x + j.2)) (fun m n k l => vD m n i.2 * vD k l j.2)
        fun _ _ _ _ => by simp only [vD, sum_range, sum_mul_sum]; congr! 2; /-> x✝⁵ x✝⁴ x✝³ x✝² : ℕ;  x✝¹ : Fin nO;  a✝¹ : x✝¹ ∈ univ;  x✝ : Fin nO;  a✝ : x✝ ∈ univ  ⊢ vW ↑i.2 ↑x✝¹ ^ 2 * (vC (6 * ↑x✝¹ + ↑i.2) x✝⁵ * vC (6 * ↑x✝¹ + ↑i.2) x✝⁴) * (vW ↑j.2 ↑x✝ ^ 2 * (vC (6 * ↑x✝ + ↑j.2) x✝³ * vC (6 * ↑x✝ + ↑j.2) x✝²)) = vW ↑i.2 ↑x✝¹ ^ 2 * vW ↑j.2 ↑x✝ ^ 2 * (vC (6 * ↑x✝¹ + ↑i.2) x✝⁵ * vC (6 * ↑x✝¹ + ↑i.2) x✝⁴ * vC (6 * ↑x✝ + ↑j.2) x✝³ * vC (6 * ↑x✝ + ↑j.2) x✝²) -/ ring
      --> J : (∑ x, ∑ y, vW ↑i.2 ↑x ^ 2 * vW ↑j.2 ↑y ^ 2 * Cl (fun z => cmb oV nV (vC (6 * ↑x + ↑i.2)) z * cmb oV nV (vC (6 * ↑x + ↑i.2)) z) fun z => cmb oV nV (vC (6 * ↑y + ↑j.2)) z * cmb oV nV (vC (6 * ↑y + ↑j.2)) z) = S4 nV fun m n k l => vD m n ↑i.2 * vD k l ↑j.2 * eri (oV + m) (oV + n) (oV + k) (oV + l)
      unfold res; split_ifs
      --> h✝¹ : i.2 = j.2;  h✝ : i.1 = j.1
      --> ⊢ 0 = S4 nV fun m n k l => 0 * eri (oV + m) (oV + n) (oV + k) (oV + l)
      · simp [S4]
      --> h✝² : i.2 = j.2;  h✝¹ : ¬i.1 = j.1;  h✝ : i.1 = 0
      --> ⊢ ∑ m, ∑ n, (fun a k => vW ↑a ↑k) i.2 m * (fun a k => vW ↑a ↑k) i.2 n * … (i.2, m) (i.2, m) (i.2, n) (i.2, n) = S4 nV fun m n k l => vT m k ↑i.2 * vT n l ↑i.2 * …
      · exact K _ _ _ _ _ _ _ fun _ _ _ _ => by simp only [vT, sum_range, sum_mul_sum]; congr! 2; /-> x✝⁵ x✝⁴ x✝³ x✝² : ℕ;  x✝¹ : Fin nO;  a✝¹ : x✝¹ ∈ univ;  x✝ : Fin nO;  a✝ : x✝ ∈ univ  ⊢ vW ↑i.2 ↑x✝¹ * (vC (6 * ↑x✝¹ + ↑i.2) x✝⁵ * vC (6 * ↑x✝¹ + ↑i.2) x✝³) * (vW ↑i.2 ↑x✝ * (vC (6 * ↑x✝ + ↑i.2) x✝⁴ * vC (6 * ↑x✝ + ↑i.2) x✝²)) = vW ↑i.2 ↑x✝¹ * vW ↑i.2 ↑x✝ * (vC (6 * ↑x✝¹ + ↑i.2) x✝⁵ * vC (6 * ↑x✝ + ↑i.2) x✝⁴ * vC (6 * ↑x✝¹ + ↑i.2) x✝³ * vC (6 * ↑x✝ + ↑i.2) x✝²) -/ ring
      --> h✝² : i.2 = j.2;  h✝¹ : ¬i.1 = j.1;  h✝ : ¬i.1 = 0
      --> ⊢ ∑ m, ∑ n, (fun a k => vW ↑a ↑k) i.2 m * (fun a k => vW ↑a ↑k) i.2 n * … (i.2, m) (i.2, m) (i.2, n) (i.2, n) = S4 nV fun m n k l => vT m l ↑i.2 * vT n k ↑i.2 * …
      · exact (sum_congr rfl fun _ _ => sum_congr rfl fun _ _ => congrArg _ (sw _ _ _)).trans (K _ _ _ _ _ _ _ fun _ _ _ _ => by simp only [vT, sum_range, sum_mul_sum]; congr! 2; /-> x✝⁵ x✝⁴ x✝³ x✝² : ℕ;  x✝¹ : Fin nO;  a✝¹ : x✝¹ ∈ univ;  x✝ : Fin nO;  a✝ : x✝ ∈ univ  ⊢ vW ↑i.2 ↑x✝¹ * (vC (6 * ↑x✝¹ + ↑i.2) x✝⁵ * vC (6 * ↑x✝¹ + ↑i.2) x✝²) * (vW ↑i.2 ↑x✝ * (vC (6 * ↑x✝ + ↑i.2) x✝⁴ * vC (6 * ↑x✝ + ↑i.2) x✝³)) = vW ↑i.2 ↑x✝¹ * vW ↑i.2 ↑x✝ * (vC (6 * ↑x✝¹ + ↑i.2) x✝⁵ * vC (6 * ↑x✝ + ↑i.2) x✝⁴ * vC (6 * ↑x✝ + ↑i.2) x✝³ * vC (6 * ↑x✝¹ + ↑i.2) x✝²) -/ ring)
      --> h✝² : ¬i.2 = j.2;  h✝¹ : i.1 = j.1;  h✝ : i.1 = 0
      --> ⊢ ∑ x, ∑ x_1, (fun a k => vW ↑a ↑k) i.2 x ^ 2 * (fun a k => vW ↑a ↑k) j.2 x_1 ^ 2 * (… (i.2, x) (j.2, x_1) (i.2, x) (j.2, x_1) - (fun p q r s => Cl (fun x => u p.1 p.2 x * u r.1 r.2 x) fun x => u q.1 q.2 x * u s.1 s.2 x) (i.2, x) (j.2, x_1) (j.2, x_1) (i.2, x)) = S4 nV fun m n k l => (vD m n ↑i.2 * vD k l ↑j.2 - vD m l ↑i.2 * vD n k ↑j.2) * …
      · simp only [mul_sub, sub_mul, sum_sub_distrib, S4_sub]
        exact congrArg₂ _ J (K _ _ _ _ _ _ _ fun _ _ _ _ => by simp only [vD, sum_range, sum_mul_sum]; congr! 2; /-> x✝⁵ x✝⁴ x✝³ x✝² : ℕ;  x✝¹ : Fin nO;  a✝¹ : x✝¹ ∈ univ;  x✝ : Fin nO;  a✝ : x✝ ∈ univ  ⊢ vW ↑i.2 ↑x✝¹ ^ 2 * (vC (6 * ↑x✝¹ + ↑i.2) x✝⁵ * vC (6 * ↑x✝¹ + ↑i.2) x✝²) * (vW ↑j.2 ↑x✝ ^ 2 * (vC (6 * ↑x✝ + ↑j.2) x✝⁴ * vC (6 * ↑x✝ + ↑j.2) x✝³)) = vW ↑i.2 ↑x✝¹ ^ 2 * vW ↑j.2 ↑x✝ ^ 2 * (vC (6 * ↑x✝¹ + ↑i.2) x✝⁵ * vC (6 * ↑x✝ + ↑j.2) x✝⁴ * vC (6 * ↑x✝ + ↑j.2) x✝³ * vC (6 * ↑x✝¹ + ↑i.2) x✝²) -/ ring)
      --> h✝² : ¬i.2 = j.2;  h✝¹ : i.1 = j.1;  h✝ : ¬i.1 = 0
      --> ⊢ ∑ x, ∑ x_1, (fun a k => vW ↑a ↑k) i.2 x ^ 2 * (fun a k => vW ↑a ↑k) j.2 x_1 ^ 2 * (… (i.2, x) (j.2, x_1) (i.2, x) (j.2, x_1) - (fun p q r s => Cl (fun x => u p.1 p.2 x * u r.1 r.2 x) fun x => u q.1 q.2 x * u s.1 s.2 x) (i.2, x) (j.2, x_1) (j.2, x_1) (i.2, x)) = S4 nV fun m n k l => (vD m n ↑i.2 * vD k l ↑j.2 - vD m k ↑i.2 * vD n l ↑j.2) * …
      · simp only [mul_sub, sub_mul, sum_sub_distrib, S4_sub]
        exact congrArg₂ _ J ((sum_congr rfl fun _ _ => sum_congr rfl fun _ _ => congrArg _ (sw _ _ _)).trans (K _ _ _ _ _ _ _ fun _ _ _ _ => by simp only [vD, sum_range, sum_mul_sum]; congr! 2; /-> x✝⁵ x✝⁴ x✝³ x✝² : ℕ;  x✝¹ : Fin nO;  a✝¹ : x✝¹ ∈ univ;  x✝ : Fin nO;  a✝ : x✝ ∈ univ  ⊢ vW ↑i.2 ↑x✝¹ ^ 2 * (vC (6 * ↑x✝¹ + ↑i.2) x✝⁵ * vC (6 * ↑x✝¹ + ↑i.2) x✝³) * (vW ↑j.2 ↑x✝ ^ 2 * (vC (6 * ↑x✝ + ↑j.2) x✝⁴ * vC (6 * ↑x✝ + ↑j.2) x✝²)) = vW ↑i.2 ↑x✝¹ ^ 2 * vW ↑j.2 ↑x✝ ^ 2 * (vC (6 * ↑x✝¹ + ↑i.2) x✝⁵ * vC (6 * ↑x✝ + ↑j.2) x✝⁴ * vC (6 * ↑x✝¹ + ↑i.2) x✝³ * vC (6 * ↑x✝ + ↑j.2) x✝²) -/ ring))
      --> h✝¹ : ¬i.2 = j.2;  h✝ : ¬i.1 = j.1
      --> ⊢ ∑ x, ∑ x_1, (fun a k => vW ↑a ↑k) i.2 x ^ 2 * (fun a k => vW ↑a ↑k) j.2 x_1 ^ 2 * (… (i.2, x) (j.2, x_1) (i.2, x) (j.2, x_1) - 0) = S4 nV fun m n k l => (vD m n ↑i.2 * vD k l ↑j.2 - 0) * …
      · simp only [sub_zero]; /-> ⊢ (∑ x, ∑ x_1, vW ↑i.2 ↑x ^ 2 * vW ↑j.2 ↑x_1 ^ 2 * Cl (fun x_2 => u i.2 x x_2 * u i.2 x x_2) fun x => u j.2 x_1 x * u j.2 x_1 x) = S4 nV fun m n k l => vD m n ↑i.2 * vD k l ↑j.2 * … -/ exact J
    --> ⊢ (∑ i, ∑ j, S4 nV fun m n k l => (if i.2 = j.2 then if i.1 = j.1 then 0 else if i.1 = 0 then vT m k ↑i.2 * vT n l ↑i.2 else vT m l ↑i.2 * vT n k ↑i.2 else vD m n ↑i.2 * vD k l ↑j.2 - if i.1 = j.1 then if i.1 = 0 then vD m l ↑i.2 * vD n k ↑j.2 else vD m k ↑i.2 * vD n l ↑j.2 else 0) * …) = S4 nV fun m n k l => vGam m n k l * eri (oV + m) (oV + n) (oV + k) (oV + l)
    simp only [← S4_sum, ← sum_mul]; refine S4_cg fun m _ n _ k _ l _ => congrArg (· * _) ?_
    --> m : ℕ;  x✝³ : m < nV;  n : ℕ;  x✝² : n < nV;  k : ℕ;  x✝¹ : k < nV;  l : ℕ;  x✝ : l < nV
    --> ⊢ (∑ i, ∑ i_1, if i.2 = i_1.2 then if i.1 = i_1.1 then 0 else … else vD m n ↑i.2 * vD k l ↑i_1.2 - if i.1 = i_1.1 then if i.1 = 0 then vD m l ↑i.2 * vD n k ↑i_1.2 else vD m k ↑i.2 * vD n l ↑i_1.2 else 0) = vGam m n k l
    simp [Fintype.sum_prod_type, Fin.sum_univ_six, vGam, vE, vDD, sum_range_succ]; ring
  rw [e1, e2] at A
  --> A : E ≤ Enuc + 2 * ∑ m ∈ range nV, ∑ n ∈ range nV, vDD m n * vH (oV + m) (oV + n) + 1 / 2 * S4 nV fun m n k l => vGam m n k l * eri (oV + m) (oV + n) (oV + k) (oV + l)
  rw [Eup]; /-> ⊢ E ≤ Enuc + 2 * ∑ m ∈ range nV, ∑ n ∈ range nV, vDD m n * vH (oV + m) (oV + n) + (∑ m ∈ range nV, ∑ k ∈ range (m + 1), tri m k * vRow m k) / 2 + vErr -/ linarith [screen F]
end Q
end

theorem main : Facts → Claim (-31.151883) ∧ ¬Claim (-30.773874) := by
  rintro ⟨R, M, O, F, L, T, G, P, lo, B, U, -⟩
  --> M : 6 ≤ Numerics.nM ∧ Numerics.nM ≤ Numerics.nF
  --> O : Numerics.npr ≤ Numerics.nR ∧ (∀ k < Numerics.nJ, Numerics.jU k < Numerics.nM ∧ Numerics.jV k < Numerics.nM) ∧ Numerics.kP + Numerics.kG + ∑ c ∈ Finset.range (Numerics.nJ + 1), Numerics.dT c ≤ Numerics.k0
  --> L : (Numerics.psd Numerics.nM fun a b => Numerics.dl a b - ∑ c ∈ Finset.range Numerics.nM, Numerics.xL a c * Numerics.Lag (Numerics.nC + c) b) ∧ Numerics.psd Numerics.nM fun a b => 100 * Numerics.OX a b - Numerics.dl a b
  --> T : (∀ i < 6, ∀ j < 6, Numerics.loc i + Numerics.sz i j ≤ Numerics.nF ∧ ∀ k < Numerics.nPc, Numerics.gN k i j ≤ Numerics.sz i j) ∧ Numerics.psd Numerics.nF fun m n => Numerics.Gm m n
  --> lo : -31.151883 ≤ Numerics.Elow
  --> B : Numerics.psd (Numerics.nC + (Numerics.nF + Numerics.nM)) fun i j => Numerics.bigA i j - Numerics.bigB i j
  --> U : (∀ a < 6, 0 < Numerics.vN a) ∧ (∀ p < 6 * Numerics.nO, 0 < Numerics.vG p p p) ∧ (∀ m < Numerics.nV, ∀ n < Numerics.nV, Numerics.vMin ≤ Numerics.pS (Numerics.oV + m) (Numerics.oV + n) ∧ ∀ a < 6, |Numerics.vT m n a| ≤ Numerics.vB m * Numerics.vB n ∧ |Numerics.vD m n a| ≤ Numerics.vB m * Numerics.vB n ∧ |Numerics.vE m n a| ≤ Numerics.vB m * Numerics.vB n) ∧ Numerics.Eup < -30.773874
  have lb : ∀ e ∈ (molecule 12 6 nuclei).energy '' {ψ | (molecule 12 6 nuclei).IsState ψ}, Numerics.Elow ≤ e := by
    rintro _ ⟨f, h, rfl⟩; /-> f : (Fin 12 → Space) → ℝ;  h : f ∈ {ψ | (molecule 12 6 nuclei).IsState ψ}  ⊢ Numerics.Elow ≤ (molecule 12 6 nuclei).energy f -/ exact Q.lower R M O F L T G P B h
  have ne : ∃ f, (molecule 12 6 nuclei).IsState f := by
    by_contra h
    --> h : ¬∃ f, (molecule 12 6 nuclei).IsState f  ⊢ False
    linarith [Q.upper U (E := Numerics.Eup + 1) fun f k => (h ⟨f, k⟩).elim]
  exact ⟨le_trans lo (le_csInf (Set.Nonempty.image _ ne) lb), not_le.2 (lt_of_le_of_lt (Q.upper U fun f k => csInf_le ⟨_, lb⟩ ⟨f, k, rfl⟩) U.2.2.2)⟩
```
